# Ground-state energy of the random-field Ising model on the square lattice: bounds proved in Lean

## Problem

Each site x of an L by L piece of the square lattice has a spin σ(x) = ±1 and a field h(x), which is +12/5 or −12/5, independently and with equal probability. Take the maximum over the spins of Σ σ(x) σ(y) + Σ h(x) σ(x), where the first sum is over pairs of neighbours and the second over sites. The number is the limit of its expectation divided by L².

## Result

The exact value is between 2.61263357829509402690 and 2.61263357829713972028. The bounds differ by 7.8e-13 of the upper one. This result is probabilistic: some of the numerical facts use random numbers, and the proof shows that the chance of a false bound passing is at most 10⁻⁹.

## The claim in Lean 4

```lean
import Mathlib

namespace Problem

noncomputable section

abbrev Site (L : ℕ) := Fin L × Fin L

/-- The pairs of neighbouring sites, each pair once. -/
def bonds (L : ℕ) : Finset (Site L × Site L) :=
  Finset.univ.filter fun e =>
    (e.1.1.val + 1 = e.2.1.val ∧ e.1.2 = e.2.2) ∨ (e.1.1 = e.2.1 ∧ e.1.2.val + 1 = e.2.2.val)

def sign (b : Bool) : ℝ := if b then 1 else -1

def gain {L : ℕ} (h σ : Site L → Bool) : ℝ :=
  (∑ e ∈ bonds L, sign (σ e.1) * sign (σ e.2)) + 12 / 5 * ∑ x, sign (h x) * sign (σ x)

def best {L : ℕ} (h : Site L → Bool) : ℝ := Finset.univ.sup' Finset.univ_nonempty (gain h)

def meanBest (L : ℕ) : ℝ := (∑ h : Site L → Bool, best h) / Fintype.card (Site L → Bool)

end

end Problem

noncomputable def value : ℝ :=
  Filter.limsup (fun L : ℕ => Problem.meanBest L / (L : ℝ) ^ 2) Filter.atTop

def Lower (b : ℝ) : Prop := b ≤ value

def Upper (b : ℝ) : Prop := value ≤ b
```

## Numerical facts for the lower bound

The proof assumes some finite numerical facts, as the proposition `Facts`, with their definitions in the namespace `Numerics`. They were checked in ball arithmetic by a generated program, which isn't shown.

Some assertions are random. `Passes d` says that those hold for a draw `d` of independent uniform numbers, whose law is `Chance.law`. Of them, `Facts` says only that they hold with probability above 10⁻⁹.

## Proof for the lower bound

Comments that start with `-->` or `/->` are Lean's own output: what is new in the first goal and its hypotheses before the next tactic, apart from very long entries. In them, … is a subterm that hasn't changed since that goal or hypothesis was last shown.

```lean
-- Left out here: 130 repetitive declarations (vk, vk_zero, zero_vk, …, solve).
section
namespace R
open Finset
noncomputable section

/-- Lane `i` is a combination of earlier lanes, each perhaps times a parameter, over `div i`. -/
structure Circuit where
  (blocks pars : ℕ)
  div : ℕ → ℕ
  terms : ℕ → Option ℕ × ℕ →₀ ℤ

-- Left out here: 11 repetitive declarations (ceil32, total, rule, …, leafFactor).
variable [Cfg]

@[irreducible] def digest (op a b : ℕ) : ℕ := ((a % 4000000007 + op) * (b % 4000000007 + 123456789) + a % 4000000007) % 4000000007

def arith (op a b : ℕ) : ℕ :=
  if op < 2 ∨ 7 < op then digest op a b else if op = 2 then a + b else if op = 3 then a - b else if op = 4 then a * b else if op = 5 then a / b
  else if op = 6 then a % b else Cfg.lookup a

inductive Raw
  | lit (n : ℕ)
  | node (op : ℕ) (a b : Raw)

/-- A positive semidefinite quadratic form, as far as lines can tell. -/
def IsQ {E : Type} [AddCommGroup E] [Module ℝ E] (Q : E → ℝ) : Prop :=
  (∀ x, 0 ≤ Q x) ∧ ∀ x v, ∃ b, ∀ t : ℝ, Q (x + t • v) = Q x + 2 * b * t + Q v * t ^ 2

def rowOf (n r : ℕ) (y : ℕ → ℝ) : ℕ → ℝ := cut n fun i => y (r * n + i)

def squares (n : ℕ) (y : ℕ → ℝ) : ℝ := ∑ i ∈ range n, y i ^ 2

/-- Weights for the residuals of an orbit that shrinks by `q` in each step, and for its vectors from `b` on. -/
def Weights (w u : ℕ → ℕ) (q : ℝ) (b K C U : ℕ) : Prop := C * ∑ s ∈ range K, ((if s = 0 then 4 else 1) / (q ^ s * w s) : ℝ) ^ 2 ≤ 1 ∧
  ∀ s < K, 0 < w s ∧ ∀ t < K, t < b ∨ s + t ≤ 2 * b ∨ (if s = 0 then 4 else 1) * U ≤ (w s * u t : ℝ)

-- Left out here: 10 repetitive declarations (op, fst, snd, …, real).
namespace Raw

def count (r : Raw) (i : ℕ) : ℕ := (r.arg i).nat

/-- Some of the parameters are a selection from `y`. The arguments: the selection, its start, its blocks, and the length of `y`. -/
def Gathers (g : Raw) (y π : ℕ → ℝ) : Prop := ∀ m < 32 * g.count 2, π (g.count 1 + m) = cut (g.count 3) y (Cfg.pick (g.count 0) m)

/-- What a stage of a sketch does to `Q`, at least, if it has one exact row and some random rows, or else the `K` rows of `y`. -/
def mean (e : Raw) (π : ℕ → ℝ) (Q : (ℕ → ℝ) → ℝ) : ℝ := Q ((2 ^ 29 : ℝ) • e.row π 0) + 2 ^ 46 * ∑ i ∈ range e.rows, Q (e.row π i)
def applied (e : Raw) (K : ℕ) (y π : ℕ → ℝ) (Q : (ℕ → ℝ) → ℝ) : ℝ := ∑ r ∈ range K, Q (∑ i ∈ range e.rows, y (r * e.rows + i) • e.row π i)

/-- A sketch is a game against whoever sets the parameters. This says which results can be secured after an output. -/
abbrev Game := (ℕ → ℝ) → ℝ → Prop

def Step (e : Raw) (K : ℕ) (ok : (ℕ → ℝ) → Prop) (mean : (ℕ → ℝ) → ((ℕ → ℝ) → ℝ) → ℝ) (next : Game) (c : ℝ) : Prop :=
  ∃ Q, ∃ b ≥ 0, IsQ Q ∧ (∀ y, next y (b + ∑ r ∈ range K, Q (rowOf e.cols r y))) ∧ ∀ π, ok π → c ≤ b + mean π Q

/-- A side has a first stage, another stage, and its selection. -/
def Start (s : Raw) (K : ℕ) : Game → ℝ → Prop := (s.arg 0).Step K ⊤ (s.arg 0).mean
def Move (s : Raw) (K : ℕ) (next : Game) : Game := fun y => (s.arg 1).Step K ((s.arg 2).Gathers y) (s.arg 1).mean next

/-! The arguments of a sketch: 0 rows, 1 weights of letters, 2 and 3 sides, 4 the last stage, 5 its selection, 6 to 8 lengths, 9 and 10 weights. -/

def Meet (s : Raw) (y : ℕ → ℝ) (next : Game) : Game := fun z => (s.arg 4).Step (s.count 0) ((s.arg 5).Gathers y) ((s.arg 4).applied (s.count 0) z) next
def score (s : Raw) (i : ℕ) (y : ℕ → ℝ) : ℝ := s.count i * squares (s.count 0 * (s.arg 4).cols) y

def Wins (s : Raw) : ℝ → Prop :=
  (s.arg 3).Start (s.count 0) <| ((s.arg 3).Move (s.count 0))^[s.count 6] fun y => (s.arg 2).Start (s.count 0) (((s.arg 2).Move (s.count 0))^[s.count 7] fun z =>
    ((s.arg 2).Move (s.count 0))^[s.count 8] (s.Meet y fun a => s.Meet y (fun b c => c ≤ s.score 10 a + s.score 9 b) z) z)

/-- A word has a sum of gaps, and a product of weights for each sketch. The arguments: four sketches, the number of letters, and the gaps. -/
inductive Word (s : Raw) : ℝ → (ℕ → ℝ) → Prop
  | nil : Word s 0 1
  | cons {D τ p} : p < s.count 4 → Word s D τ → Word s (datum (s.count 5) p + D) fun j => datum ((s.arg j).count 1) p / 65536 * τ j

def Sketch (s : Raw) (x : ℝ) : Prop := ∀ (ι : Type) [Fintype ι] (μ D : ι → ℝ) (τ : ι → ℕ → ℝ), (∀ i, 0 ≤ μ i ∧ s.Word (D i) (τ i)) →
  (∀ j < 4, (s.arg j).Wins (∑ i, μ i * τ i j ^ 2)) → ∑ i, μ i / D i ≤ x

/-- What a test shows, if its result is `x`. -/
def Test (op : ℕ) (e : Raw) (x : ℝ) : Prop :=
  if op = 40 then ∀ env, e.val env 0 0 = 0
  else if op = 41 then ∑ i ∈ range e.rows, squares e.cols (e.row 0 i) ≤ x
  else if op = 42 then Eig (.of fun i j : Fin e.rows => e.row 0 i j) x
  else e.Sketch x

def Holds : Raw → Prop
  | lit _ => True
  | node op a b => if op < 40 then True else if op < 44 then Test op a (Cfg.bound (node op a b).nat)
    else if op = 44 then a.real Cfg.bound < 1 else if op = 45 then
      let v := a.count; Weights (datum (v 0)) (datum (v 1)) (v 2 / v 3) (v 4) (v 5) (v 6) (v 7)
    else a.Holds ∧ b.Holds

end Raw

end
end R

end

section -- R.Code



/-! The code of the machine, without what is there only to steer the C++ compiler. -/
namespace R
open Finset Numerics Chance
noncomputable section

/-- `rfl`, left to the kernel to check. -/
elab "kernel_rfl" : tactic => Lean.Elab.Tactic.liftMetaFinishingTactic fun g => do
  g.assign (← Lean.Meta.mkEqRefl (← g.getType').appArg!)

/-- Supplies the unused arguments of `f`. -/
elab:max "bare% " f:ident : term => do
  let c ← Lean.getConstInfo (`Numerics ++ f.getId)
  return Lean.mkAppN (.const c.name []) (.replicate (c.type.getForallBinderNames.countP (·.toString.drop 1 |>.isNat)) (.const ``o []))

def wsub (a b : ℕ) : ℕ := bare% minus a b
def less (w x : ℕ) : ℕ := bare% lessHalves w x
def halfOf (w m : ℕ) : ℕ := bare% half w m
def heft (w : ℕ) : ℕ := bare% magnitude w
def join (a b : ℕ) : ℕ := bare% pack a b
def withTerm (c v x : ℕ) : ℕ := bare% addTerm c v x
def withTimes (v f x : ℕ) : ℕ := bare% addTimes v f x
def correct (a b x : ℕ) : ℕ := bare% corrected a b x
def shrink (p v : ℕ) : ℕ := bare% reduced v p (2 ^ 62 % p)
def dither (d : Draw) (j z q v : ℕ) : ℕ := bare% rounded d j z q v

abbrev chain (n : ℕ) (f : ℕ → ℕ → ℕ) (x : ℕ) : ℕ := Nat.rec (motive := fun _ => ℕ → ℕ) (fun x => x) (fun i g x => g (f i x)) n x
abbrev upTo (n count : ℕ) (f : ℕ → ℕ → ℕ) (x : ℕ) : ℕ := chain n (fun i v => if count = i then x else f i v) x

def home (k r s : ℕ) : ℕ := address (recBase k) (recCount k) r s
def blockAt (k r i : ℕ) : ℕ := home k r (place (cellOf (recCircuit k) i))

namespace Code
variable (d : Draw) (p n : ℕ) (X : ℕ → ℕ) (k r y : ℕ)

def residue (i v : ℕ) : ℕ :=
  let inv i := if p = 0 then 0 else powMod (p - 2) (divisor (if i < 64 then i else 64 * (i - 64)) % p) p
  let x := inv (i % 64) * inv (i / 64 + 64) % p
  if v < 2 ^ 63 ∧ divisor i % p * x % p = 1 then v % p * x % p + 2 ^ 30 - 2 ^ 62 % p * x % p else 2 ^ 31

def static (x w size : ℕ) : ℕ :=
  let f e := chain 16 fun i => less (X (x - (17 * e + i + 1)) + W (w - (16 * e + i + 1)))
  upTo 8 size f (upTo 8 (size - 8) (fun e => f (e + 8)) (wsub (wsub (2 ^ 62) (wsub (X x) (X (x - 17 * size)))) (wsub (sumW (w / 16)) (sumW (w / 16 - size)))))

def dynamic (x w size : ℕ) : ℕ := upTo 6 size (fun e v => correct (wsub (X (x - 17 * e)) (X (x - 17 * (e + 1)))) (wsub (X (w - 17 * e)) (X (w - 17 * (e + 1))))
  (chain 16 (fun i => less (X (x - (17 * e + i + 1)) + X (w - (17 * e + i + 1)))) v)) (2 ^ 62)

def group (f : ℕ → ℕ) (g l : ℕ) : ℕ :=
  if kindOf y = 1 then f (static X (17 * home k r (sourceOf g)) (weightsOf g l) (lengthOf g))
  else if kindOf y = 0 then f (halfOf (X (17 * blockAt k r (laneOf g l / 32) + laneOf g l % 32 / 2 + 1)) (laneOf g l) + (2 ^ 62 - 2 ^ 30))
  else f (dynamic X (17 * home k r (sourceOf g)) (17 * (recFrom k + weightsOf g l / 16)) (lengthOf g))

def plain (w h : ℕ) : ℕ := upTo 32 (termCount y) (fun u => withTerm (coefficient (lastTerm y - u)) (halfOf
  (X (bare% below (17 * (home k r (anchor y) % 2 ^ 32) + w % 16 + 1 + termOffset (lastTerm y - u) * (17 * stride (recCount k) (anchor y))) (n - 1))) h)) (2 ^ 60 * ((termCount y + 4) % 16))

def collect (count start : ℕ) (f : ℕ → ℕ) : ℕ :=
  if count = 0 then start else if start < 2 ^ 63 then wsub (∑ e ∈ range count, f e + start) (count * (2 ^ 63 / count)) else start

def total (w h : ℕ) : ℕ := collect (groupCount y) (plain n X k r y w h) fun e =>
  group X k r y (fun v => withTimes (shrink p v) (factorOf (groupAt y e) (2 * w + h) % (2 * p)) (shareOf y)) (groupAt y e) (2 * w + h)

def quotient (j z i v : ℕ) : ℕ := if i = 0 then wsub (shrink p v) (2 ^ 62 - 2 ^ 30) else if p = 0 then dither d j z (divisor i) v else residue p i v

def node (w : ℕ) : ℕ :=
  let z := if p = 0 ∧ (divisorOf y 0 ≠ 0 ∨ divisorOf y 1 ≠ 0) then randint d (3 * n) (2 ^ 62) else 0
  let low := quotient d p (3 * n + 1) (z % 2 ^ 31) (divisorOf y 0) (total p n X k r y w 0)
  join low (quotient d p (3 * n + 2) (z / 2 ^ 31 % 2 ^ 31) (divisorOf y 1)
    (if double y = 0 then total p n X k r y w 1 else if p = 0 then remainder (total p n X k r y w 0) (divisor (divisorOf y 0)) low else 2 ^ 62))

def get (m : ℕ) : ℕ := halfOf (X (wordOf m)) m

def source (amp l z : ℕ) : ℕ :=
  let m := if recX k = 0 then l else pick (recX k) l
  let v := if m < 32 * recSize k then get X (32 * recFrom k + m) else 2 ^ 30
  if amp = 0 then v + if l = 0 then recOp k else 0 else wsub (v + amp * noise z) (amp * 32)

def sources (l : ℕ) : ℕ :=
  let amp := if l < 32 * recRows k then 0 else recY k
  let z := if amp = 0 then 0 else randint d (3 * n) (2 ^ 62)
  join (source X k amp l (z / 128 % 2 ^ 24)) (source X k amp (l + 1) (z / 2 ^ 38))

def leaf (m : ℕ) : ℕ :=
  let x m := get X m + wsub (32 * p) (2 ^ 30)
  let term u e := x (32 * recFrom k + m / recCols k * recRows k + u) * if recOp k < 13 then 1 else modFactor d (recOp k) (recX k) (recY k) e p
  let u := Numerics.leafIndex (recOp k) (recRows k) (recX k) (recY k) (m % recCols k)
  2 ^ 30 + if n < 17 then 1 else if recCount k ≤ m / recCols k then 0 else ((if recAcc k = 0 then 0 else x (32 * recAcc k + m)) +
    if 15 ≤ recOp k then ∑ u ∈ range (recRows k), term u (u * recCols k + m % recCols k) % p else if u < recRows k then term u (m % recCols k) else 0) % p

def word (j : ℕ) : ℕ :=
  let k := recordAt j (n / 17); let l := 32 * since k (n / 17) + 2 * (n % 17 - 1)
  if n % 17 = 0 then if n / 17 < 2 then 0 else chain 16 (fun i => less (X (n - 1 - i) + 2 ^ 30 * (2 ^ 32 + 1))) (X (n - 1 - 16))
  else if recCircuit k ≠ 3 then node d p n X k (copyAt k (n / 17)) (cellOf (recCircuit k) (localAt k (n / 17))) (n % 17 - 1)
  else if p = 0 then sources d n X k l else join (leaf d p n X k l) (leaf d p n X k (l + 1))

end Code

def memory (d : Draw) (j p : ℕ) : ℕ → ℕ := execute.X d j p (2 ^ 62 % p) (wsub (32 * p) (2 ^ 30)) (Code.residue p)

theorem memory_eq (d j p n) : memory d j p n = Code.word d p n (fun a => if a < n then memory d j p a else failed) j := by
  refine (execute.X.eq_def ..).trans ?_
  kernel_rfl

theorem execute_eq (d t j p) : execute d t j p = if ∀ b < blocks t, chain 17 (fun u v => (if memory d j p (17 * b + 16 - u) ≤ 2 ^ 64 - 1 then 0 else 1) + v)
      (if guarded j b = 0 then 0 else chain 16 (fun u v => heft (memory d j p (17 * b + 16 - u)) + v) 0 / 2 ^ 33) = 0
    then ∑ i ∈ range 2, outWeight t i * ∑ m ∈ range (32 * outSize t i), square (halfOf (memory d j p (wordOf (32 * outStart t i + m))) m) else 2 ^ 63 := by kernel_rfl

theorem placed_eq (j b n) : placed j b n = if ∀ u < n, recordAt j (b + u) = recordAt j b then 0 else 1 := by kernel_rfl

theorem sumW_eq (b) : sumW b = if b = 0 then 0 else wsub (chain 16 (fun i => less (W (16 * (b - 1) + (15 - i)) + 2 ^ 30 * (2 ^ 32 + 1))) 0) (wsub 0 (sumW (b - 1))) := by
  refine (sumW.eq_def _).trans ?_
  --> ⊢ (if b = 0 then 0 else plus o o o o o o o o o o o o o o o o o o o o (sumW (b - 1)) (blockW (b - 1))) = …
  kernel_rfl

-- Left out here: 7 repetitive declarations (heat, heat_pos, theta_le, …, taylor).
end
end R
namespace R
open Finset Real
noncomputable section
namespace Bell
variable {p : ℕ → ℝ} (b : Bell p) {s : ℝ}
include b

theorem table (hs : 163 / 310 ≤ s) (a) : ∑ v ∈ range 65, p v * exp (-((a + (v - 32)) ^ 2 / s)) ≤
    exp (-(0.4895 * log (1 + 32.6 / s) + a ^ 2 / (s + 32.1))) := by
  have s0 : 0 < s := by positivity
  have h : a ^ 2 / (s + 32.1) ≤ a ^ 2 / (s + 32) := by gcongr; /-> ⊢ 32 ≤ 32.1 -/ norm_num
  have e (n : ℕ) (x : ℝ) (h : n ≤ x) : exp (-x) ≤ 0.368 ^ n := by
    grw [← h, ← mul_neg_one, exp_nat_mul, exp_neg_one_lt_d9]
    --> ⊢ 0.3678794412 ^ n ≤ 0.368 ^ n
    gcongr; /-> ⊢ 0.3678794412 ≤ 0.368 -/ norm_num
  obtain c | c := le_total s 1.6
  --> c : s ≤ 1.6
  · have : log (1 + 32.6 / s) ≤ (32.6 / 32 - 1) + log (1 + 32 / s) := by
      grw [← log_le_sub_one_of_pos, ← log_mul, ← show 1 + 32.6 / s ≤ 32.6 / 32 * (1 + 32 / s) by field_simp; linarith] <;> positivity
    have : 3 ≤ log (1 + 32 / s) := by
      grw [le_log_iff_exp_le (by positivity), c, ← Nat.cast_ofNat, ← exp_one_pow, exp_one_lt_d9]; /-> ⊢ 2.7182818286 ^ 3 ≤ 1 + 32 / 1.6 -/ norm_num
    grw [b.gauss a (r := 163 / 310) (q := 0.368 ^ 5) (by simp) hs (by apply e; norm_num) (by norm_num), exp_le_exp]
    --> ⊢ 2e-6 + 2 * 0.368 ^ 5 / (1 - 0.368 ^ 5) - log (1 + 32 / s) / 2 - a ^ 2 / (s + 32) ≤ -…
    linarith
  --> c : 1.6 ≤ s
  have g := b.gauss a (r := 1.6) (q := 0.368 ^ 15) (by norm_num) c (by apply e; norm_num) (by norm_num)
  --> g : ∑ v ∈ range 65, p v * rexp (-((a + (↑v - 32)) ^ 2 / s)) ≤ rexp (2e-6 + 2 * 0.368 ^ 15 / (1 - 0.368 ^ 15) - log (1 + 32 / s) / 2 - a ^ 2 / (s + 32))
  have l0 : 0 ≤ log (1 + 32 / s) := log_nonneg (by simp; /-> ⊢ 0 ≤ 32 / s -/ positivity)
  have l : log (1 + 32.6 / s) ≤ 32.6 / 32 * log (1 + 32 / s) := by
    grw [← log_rpow, ← one_add_mul_self_le_rpow_one_add (le_trans (b := 0) (by simp) (by positivity)) (by norm_num)]
    --> ⊢ log (1 + 32.6 / s) ≤ log (1 + 32.6 / 32 * (32 / s))
    · exact (congrArg log (by field)).le
    --> ⊢ 0 < 1 + 32 / s
    all_goals positivity
  obtain c | c := le_total s 15000
  --> c : s ≤ 15000
  · have : 1 / 470 ≤ log (1 + 32 / s) := by grw [c, ← one_sub_inv_le_log_of_pos] <;> norm_num
    grw [g, exp_le_exp]
    --> ⊢ 2e-6 + 2 * 0.368 ^ 15 / (1 - 0.368 ^ 15) - log (1 + 32 / s) / 2 - a ^ 2 / (s + 32) ≤ -…
    linarith
  --> c : 15000 ≤ s
  obtain d | d := le_total (1 / 35000) ((a / s) ^ 2)
  --> d : 1 / 35000 ≤ (a / s) ^ 2
  · have : 1 / 360000 + a ^ 2 / (s + 32.1) ≤ a ^ 2 / (s + 32) := by
      field_simp at d ⊢
      --> d : s ^ 2 ≤ 35000 * a ^ 2  ⊢ (s + 32.1 + a ^ 2 * 360000) * (s + 32) ≤ a ^ 2 * 360000 * (s + 32.1)
      nlinarith only [c, d]
    grw [g, exp_le_exp]
    --> ⊢ 2e-6 + 2 * 0.368 ^ 15 / (1 - 0.368 ^ 15) - log (1 + 32 / s) / 2 - a ^ 2 / (s + 32) ≤ -…
    linarith
  --> d : (a / s) ^ 2 ≤ 1 / 35000
  have k (z) : -((a + z) ^ 2 / s) = -(2 * (a / s) * z + 1 / s * z ^ 2) + -(a ^ 2 / s) := by ring
  simp only [k, exp_add, ← mul_assoc, ← sum_mul]
  --> ⊢ (∑ i ∈ range 65, p i * rexp (-(2 * (a / s) * (↑i - 32) + 1 / s * (↑i - 32) ^ 2))) * rexp (-(a ^ 2 / s)) ≤ …
  grw [b.taylor d (by positivity) (by gcongr), ← exp_add, exp_le_exp, log_le_sub_one_of_pos (by positivity)]
  --> ⊢ 32.03 * (a / s) ^ 2 - 15.96 * (1 / s) + -(a ^ 2 / s) ≤ -(0.4895 * (1 + 32.6 / s - 1) + a ^ 2 / (s + 32.1))
  field_simp
  --> ⊢ (32.03 * a ^ 2 - s * 15.96 + -(a ^ 2 * s)) * (s + 32.1) ≤ -(s * (0.4895 * (s + 32.6 - s) * (s + 32.1) + a ^ 2 * s))
  nlinarith only [c, sq_nonneg a]

theorem scalar (hs : 163 / 310 ≤ s) {θ : ℝ} (t0 : 0 ≤ θ) (t1 : θ ≤ 1) (a) :
    (1 - θ) * ∑ v ∈ range 65, p v * heat s ((a + -θ + (v - 32)) ^ 2) +
      θ * ∑ v ∈ range 65, p v * heat s ((a + (1 - θ) + (v - 32)) ^ 2) ≤ heat (s + 32.6) (a ^ 2) := by
  have s0 : 0 < s := by positivity
  have l : log (s + 32.6) - log s = log (1 + 32.6 / s) := by rw [← log_div, same_add_div] <;> positivity
  have k (u) : ∑ v ∈ range 65, p v * heat s ((a + u + (v - 32)) ^ 2) ≤
      exp (-2 * a / (s + 32.6) * u) * (heat (s + 32.6) (a ^ 2) / exp ((-2 * a / (s + 32.6)) ^ 2 / 8)) := by
    conv_lhs => simp only [heat, neg_add_rev, exp_add, ← mul_assoc, ← sum_mul]
    --> ⊢ (∑ i ∈ range 65, p i * rexp (-((a + u + (↑i - 32)) ^ 2 / s))) * rexp (-(0.4895 * log s)) ≤ …
    grw [b.table hs, heat, ← exp_sub, ← exp_add, ← exp_add, exp_le_exp]
    --> ⊢ -(0.4895 * log (1 + 32.6 / s) + (a + u) ^ 2 / (s + 32.1)) + -(0.4895 * log s) ≤ -2 * a / (s + 32.6) * u + (-(0.4895 * log (s + 32.6) + a ^ 2 / (s + 32.6)) - (-2 * a / (s + 32.6)) ^ 2 / 8)
    have : a ^ 2 / (s + 32.6) + (-2 * a / (s + 32.6)) ^ 2 / 8 ≤ -2 * a / (s + 32.6) * u + (a + u) ^ 2 / (s + 32.1) := by
      field_simp
      --> ⊢ a ^ 2 * ((s + 32.6) * 8 + 2 ^ 2) * (s + 32.1) ≤ (s + 32.6) * 8 * (-(a * 2 * u * (s + 32.1)) + (s + 32.6) * (a + u) ^ 2)
      linarith [sq_nonneg (u * (s + 32.6) + a / 2)]
    linarith
  have := sub_nonneg.2 t1
  --> this : 0 ≤ 1 - θ
  grw [k, k, ← mul_assoc, ← mul_assoc, ← add_mul, mul_le_mul_of_nonneg_right (coin_le t0 t1 _) (by unfold heat; /-> ⊢ 0 ≤ rexp (-(0.4895 * log (s + 32.6) + a ^ 2 / (s + 32.6))) / rexp ((-2 * a / (s + 32.6)) ^ 2 / 8) -/ positivity),
    mul_div_cancel₀ _ (exp_pos _).ne']

-- Left out here: 20 repetitive declarations (Spreads, zero, smul, …, law_ints).
end Bell
end
end R
namespace R
open Finset Function MeasureTheory Chance
noncomputable section

/-- The mean of `g` is at most `c`. -/
def Below (g : Draw → ℝ) (c : ℝ) : Prop := 0 ≤ c ∧ ∃ G, Measurable G ∧ (∀ d, .ofReal (g d) ≤ G d) ∧ ∫⁻ d, G d ∂law ≤ .ofReal c

namespace Below
variable {g h : Draw → ℝ} {a b : ℝ} {f : ℕ → Draw → ℝ} {c : ℕ → ℝ}

theorem mono (p : Below g a) (l : ∀ d, 0 < h d → h d ≤ g d) (k : a ≤ b) : Below h b :=
  ⟨p.1.trans k, p.2.imp fun _ p => ⟨p.1, fun d => (p.2.1 d).trans' (by grind [ENNReal.ofReal_le_ofReal_iff']), by grw [p.2.2, k]⟩⟩

theorem sum (p : ∀ i, Below (f i) (c i)) (s) : Below (∑ i ∈ s, f i ·) (∑ i ∈ s, c i) := by
  choose p G m l k using p
  --> p : ∀ (i : ℕ), 0 ≤ c i;  G : ℕ → Draw → ENNReal;  m : ∀ (i : ℕ), Measurable (G i)
  --> l : ∀ (i : ℕ) (d : Draw), ENNReal.ofReal (f i d) ≤ G i d
  --> k : ∀ (i : ℕ), ∫⁻ (d : Draw), G i d ∂law ≤ ENNReal.ofReal (c i)
  refine ⟨sum_nonneg (by simp [p]), (∑ i ∈ s, G i ·), by fun_prop, fun d => ?_, ?_⟩
  --> d : Draw  ⊢ ENNReal.ofReal ((fun x => ∑ i ∈ s, f i x) d) ≤ (fun x => ∑ i ∈ s, G i x) d
  · grw [le_sum_of_subadditive _ ENNReal.ofReal_zero.le fun _ _ => ENNReal.ofReal_add_le, l]
  --> ⊢ ∫⁻ (d : Draw), (fun x => ∑ i ∈ s, G i x) d ∂law ≤ ENNReal.ofReal (∑ i ∈ s, c i)
  · grw [lintegral_finsetSum _ (by simp [m]), k, ENNReal.ofReal_sum_of_nonneg (by simp [p])]

theorem prod (p : ∀ i, Below (f i) (c i)) (f0 : ∀ i d, 0 ≤ f i d) (a0 : 0 < a) (s) : law.real {d | a ≤ ∏ i ∈ s, f i (part d i)} ≤ (∏ i ∈ s, c i) / a := by
  choose p G m l k using p
  --> p : ∀ (i : ℕ), 0 ≤ c i;  G : ℕ → Draw → ENNReal;  m : ∀ (i : ℕ), Measurable (G i)
  --> l : ∀ (i : ℕ) (d : Draw), ENNReal.ofReal (f i d) ≤ G i d
  --> k : ∀ (i : ℕ), ∫⁻ (d : Draw), G i d ∂law ≤ ENNReal.ofReal (c i)
  refine ENNReal.toReal_le_of_le_ofReal (div_nonneg (prod_nonneg (by simp [p])) a0.le) ?_
  --> ⊢ law {d | a ≤ ∏ i ∈ s, f i (part d i)} ≤ ENNReal.ofReal ((∏ i ∈ s, c i) / a)
  grw [ENNReal.ofReal_div_of_pos a0, ENNReal.ofReal_prod_of_nonneg (by simp [p]), ← k, ← prod_congr rfl fun i _ => (law_part i).lintegral_comp (m i),
    ← ProbabilityTheory.lintegral_prod_eq_prod_lintegral_of_indepFun s (fun i d => G i (part d i)) (indep_part.comp G m) (by fun_prop),
    ← meas_ge_le_lintegral_div (by fun_prop) (by simpa) (by simp)]
  --> ⊢ law {d | a ≤ ∏ i ∈ s, f i (part d i)} ≤ law {x | ENNReal.ofReal a ≤ ∏ i ∈ s, G i (part x i)}
  refine measure_mono fun d (h : a ≤ _) => ?_
  --> d : Draw;  h : a ≤ ∏ i ∈ s, f i (part d i)  ⊢ d ∈ {x | ENNReal.ofReal a ≤ ∏ i ∈ s, G i (part x i)}
  grw [Set.mem_ofPred, h, ENNReal.ofReal_prod_of_nonneg (by simp [f0]), l]

theorem event (S : Set Draw) (a0 : 0 ≤ a) : Below (S.indicator fun _ => a) (a * law.real S) := by
  refine ⟨by positivity, (toMeasurable law S).indicator fun _ => .ofReal a, .indicator (by simp) (by simp), fun d => ?_, by simp [ENNReal.ofReal_mul a0]⟩
  --> d : Draw
  --> ⊢ ENNReal.ofReal (S.indicator (fun x => a) d) ≤ (toMeasurable law S).indicator (fun x => ENNReal.ofReal a) d
  grw [← subset_toMeasurable]; /-> ⊢ ENNReal.ofReal (S.indicator (fun x => a) d) ≤ S.indicator (fun x => ENNReal.ofReal a) d -/ by_cases m : d ∈ S <;> simp [m]

theorem atom {N : ℕ → ℕ} {S : Set Draw} {n} (p : ∀ l, 0 < N l) (h : ∀ d ∈ S, ∀ e ∈ S, ∀ l < n, randint e l (N l) = randint d l (N l)) (a0 : 0 ≤ a) :
    Below (S.indicator fun _ => a) (a / ∏ l ∈ range n, N l) := by
  refine (event S a0).mono (fun _ _ => le_rfl) (mul_le_mul_of_nonneg_left ?_ a0)
  --> ⊢ law.real S ≤ (↑(∏ l ∈ range n, N l))⁻¹
  obtain rfl | ⟨d, m⟩ := S.eq_empty_or_nonempty
  --> h : ∀ d ∈ ∅, ∀ e ∈ ∅, ∀ l < n, randint e l (N l) = randint d l (N l)
  --> ⊢ law.real ∅ ≤ (↑(∏ l ∈ range n, N l))⁻¹
  · simp; /-> ⊢ 0 ≤ ∏ i ∈ range n, ↑(N i) -/ positivity
  --> d : Draw;  m : d ∈ S
  exact ((law_ints (Fin.val_injective (n := n)) _ _ fun l => randint_lt d l (p l)).trans_le (by simp [prod_range])).trans' (measureReal_mono fun e k l => h d m e k _ l.2)

-- Left out here: 14 repetitive declarations (Process, Known, mono, …, ex_integral).
end Below
namespace Process
variable (M : Process)
variable {M} {a b c : ℕ} {F G : (ℕ → ℤ) → ℝ} {x : ℕ → ℤ}

theorem below {g : Draw → ℝ} {seed : Draw → ℕ → ℕ} {N : ℕ → ℕ} {m n} (F0 : ∀ x, 0 ≤ F x) (p : ∀ l, 0 < N l) (lt : ∀ d l, seed d l < M.N l)
    (card : ∏ l ∈ range m, N l = ∏ l ∈ range n, M.N l) (inj : ∀ d e, (∀ l < n, seed d l = seed e l) → ∀ l < m, randint d l (N l) = randint e l (N l))
    (run : ∀ d, 0 < g d → ∃ x, (∀ l < n, x l = M.f l (cut l x) (seed d l)) ∧ g d ≤ F (cut n x)) : Below g (M.ex 0 n F 0) := by
  choose! x run le using run
  --> x : Draw → ℕ → ℤ;  run : ∀ (d : Draw), 0 < g d → ∀ l < n, x d l = M.f l (cut l (x d)) (seed d l)
  --> le : ∀ (d : Draw), 0 < g d → g d ≤ F (cut n (x d))
  suffices ∀ a ≤ n, ∀ y (z : ℕ → ℕ), Below ({d | 0 < g d ∧ cut a (x d) = y ∧ ∀ l < a, seed d l = z l}.indicator g) (M.ex a n F y / ∏ l ∈ range a, M.N l) from
    (this 0 n.zero_le 0 0).mono (by simp +contextual) (by simp)
  intro a h y z
  --> a : ℕ;  h : a ≤ n;  y : ℕ → ℤ;  z : ℕ → ℕ
  induction h using Nat.decreasingInduction generalizing y z with
  | self =>
    --> ⊢ Below ({d | 0 < g d ∧ cut n (x d) = y ∧ ∀ l < n, seed d l = z l}.indicator g) (M.ex n n F y / ↑(∏ l ∈ range n, M.N l))
    refine (Below.atom (S := {d | ∀ l < n, seed d l = z l}) p (fun d a e b => inj e d fun l h => (b l h).trans (a l h).symm) (F0 y)).mono (fun d h => ?_) (by rw [card, ex_self])
    --> d : Draw;  h : 0 < {d | 0 < g d ∧ cut n (x d) = y ∧ ∀ l < n, seed d l = z l}.indicator g d
    --> ⊢ … g d ≤ {d | ∀ l < n, seed d l = z l}.indicator (fun x => F y) d
    obtain ⟨a, rfl, b⟩ := Set.mem_of_indicator_ne_zero h.ne'
    --> a : 0 < g d;  b : ∀ l < n, seed d l = z l
    --> h : 0 < {d_1 | 0 < g d_1 ∧ cut n (x d_1) = cut n (x d) ∧ ∀ l < n, seed d_1 l = z l}.indicator g d
    --> ⊢ {d_1 | 0 < g d_1 ∧ cut n (x d_1) = cut n (x d) ∧ ∀ l < n, seed d_1 l = z l}.indicator g d ≤ … (fun x_1 => F (cut n (x d))) d
    simpa [eq_true b, a] using le d a
  | of_succ a h ih =>
    --> h : a < n
    --> ih : ∀ (y : ℕ → ℤ) (z : ℕ → ℕ), Below ({d | 0 < g d ∧ cut (a + 1) (x d) = y ∧ ∀ l < a + 1, seed d l = z l}.indicator g) (M.ex (a + 1) n F y / ↑(∏ l ∈ range (a + 1), M.N l))
    refine (Below.sum (fun u => ih (update y a (M.f a (cut a y) u)) (update z a u)) (range (M.N a))).mono (fun d k => ?_) ?_
    --> d : Draw;  k : 0 < {d | 0 < g d ∧ cut a (x d) = y ∧ ∀ l < a, seed d l = z l}.indicator g d
    --> ⊢ … g d ≤ ∑ i ∈ range (M.N a), {d | 0 < g d ∧ cut (a + 1) (x d) = update y a (M.f a (cut a y) i) ∧ ∀ l < a + 1, seed d l = update z a i l}.indicator g d
    · obtain ⟨p, rfl, b⟩ := Set.mem_of_indicator_ne_zero k.ne'
      --> p : 0 < g d;  b : ∀ l < a, seed d l = z l
      --> k : 0 < {d_1 | 0 < g d_1 ∧ cut a (x d_1) = cut a (x d) ∧ ∀ l < a, seed d_1 l = z l}.indicator g d
      --> ⊢ {d_1 | 0 < g d_1 ∧ cut a (x d_1) = cut a (x d) ∧ ∀ l < a, seed d_1 l = z l}.indicator g d ≤ ∑ i ∈ range (M.N a), {d_1 | 0 < g d_1 ∧ cut (a + 1) (x d_1) = update (cut a (x d)) a (M.f a (cut a (cut a (x d))) i) ∧ ∀ l < a + 1, seed d_1 l = update z a i l}.indicator g d
      grw [← single_le_sum (fun _ _ => Set.indicator_nonneg (fun _ h => h.1.le) _) (mem_range.2 (lt d a)), Set.indicator_of_mem (by exact ⟨p, rfl, b⟩), Set.indicator_of_mem]
      --> ⊢ d ∈ {d_1 | 0 < g d_1 ∧ cut (a + 1) (x d_1) = update (cut a (x d)) a (M.f a (cut a (cut a (x d))) (seed d a)) ∧ ∀ l < a + 1, seed d_1 l = update z a (seed d a) l}
      refine ⟨p, ?_, by clear * - b; /-> ⊢ ∀ l < a + 1, seed d l = update z a (seed d a) l -/ grind⟩
      --> ⊢ cut (a + 1) (x d) = update (cut a (x d)) a (M.f a (cut a (cut a (x d))) (seed d a))
      rw [cut_cut le_rfl, ← run d p a h]
      --> ⊢ cut (a + 1) (x d) = update (cut a (x d)) a (x d a)
      clear * -
      ext; /-> ⊢ cut (a + 1) (x d) x✝ = update (cut a (x d)) a (x d a) x✝ -/ grind [cut]
    --> ⊢ ∑ i ∈ range (M.N a), M.ex (a + 1) n F (update y a (M.f a (cut a y) i)) / ↑(∏ l ∈ range (a + 1), M.N l) ≤ M.ex a n F y / ↑(∏ l ∈ range a, M.N l)
    · rw [← sum_div, ex_step h, prod_range_succ, div_div, mul_comm, Nat.cast_mul]

/-- Row `r` is computed at the times `T r j`. Its entries start as `u r`, and each is replaced by a noisy one. -/
theorem rows {K n} {T : ℕ → ℕ → ℕ} {Q : ℕ → (ℕ → ℝ) → ℝ} {u w : ℕ → ℕ → ℝ} {s : ℕ → ℝ} (h : a ≤ b) (q : ∀ j, IsQ (Q j))
    (mono : ∀ r < K, ∀ j < n, ∀ i < j, T r i < T r j) (mem : ∀ r < K, ∀ j < n, a ≤ T r j ∧ T r j < b)
    (inj : ∀ r < K, ∀ j < n, ∀ r' < K, ∀ j' < n, T r j = T r' j' → r = r') (w0 : ∀ r j, 0 ≤ w r j)
    (step : ∀ r < K, ∀ j < n, ∀ y, cut a y = cut a x → ∀ v : ℕ → ℝ, (∀ i, v i = if i < j then (y (T r i) : ℝ) else u r i) →
      ∃ m, Q j v = Q (j + 1) (update v j m) ∧ Spreads (M.N (T r j)) (M.f (T r j) (cut (T r j) y) · - m) (w r j))
    (hs : ∀ r, 0 < s r ∧ 163 / 310 * ∑ j ∈ range n, w r j * Q (j + 1) (Pi.single j 1) ≤ s r) :
    M.ex a b (fun y => ∏ r ∈ range K, heat (s r) (Q n fun i => if i < n then y (T r i) else u r i)) x ≤
      ∏ r ∈ range K, heat (s r + 32.6 * ∑ j ∈ range n, w r j * Q (j + 1) (Pi.single j 1)) (Q 0 (u r)) := …  -- left out, as it's much like another proof

end Process

end
end R

end

section -- R.Arith



/-! Arithmetic on words. -/
namespace R
open Finset Numerics Chance
noncomputable section
variable {a b n p u v w : ℕ} {S T : ℤ} {f : ℕ → ℕ → ℕ}

theorem chain_succ : chain (n + 1) f u = chain n f (f n u) := rfl

theorem upTo_eq : upTo n a f u = chain (min n a) f u := by
  suffices ∀ v, chain n (fun i v => if a = i then u else f i v) v = if n ≤ a then chain n f v else chain a f u by rw [upTo, this, min_def, apply_ite (chain · f u)]
  induction n with
  --> ⊢ ∀ (v : ℕ), chain 0 (fun i v => if a = i then u else f i v) v = if 0 ≤ a then chain 0 f v else chain a f u
  | zero => exact fun _ => (if_pos a.zero_le).symm
  | succ n ih =>
    --> ih : ∀ (v : ℕ), chain n (fun i v => if a = i then u else f i v) v = if n ≤ a then chain n f v else chain a f u
    --> ⊢ ∀ (v : ℕ), chain (n + 1) … v = if n + 1 ≤ a then chain (n + 1) f v else chain a f u
    simp only [chain_succ, ih]
    --> ⊢ ∀ (v : ℕ), (if n ≤ a then chain n f (if a = n then u else f n v) else chain a f u) = if n + 1 ≤ a then chain n f (f n v) else chain a f u
    intro v
    --> v : ℕ
    split_ifs <;> first | rfl | omega | simp only [*]

theorem chain_add : chain a f (chain b (fun i => f (i + a)) u) = chain (a + b) f u := by
  induction b generalizing u with
  --> ⊢ chain a f (chain 0 (fun i => f (i + a)) u) = chain (a + 0) f u
  | zero => rfl
  --> ih : ∀ {u : ℕ}, chain a f (chain b (fun i => f (i + a)) u) = chain (a + b) f u
  --> ⊢ chain a f (chain (b + 1) (fun i => f (i + a)) u) = chain (a + (b + 1)) f u
  | succ b ih => rw [chain_succ, ih, add_comm b]; /-> ⊢ chain (a + b) f (f (a + b) u) = chain (a + (b + 1)) f u -/ rfl

theorem chain_rel (P : ℕ → ℤ → Prop) {g : ℕ → ℤ} (h : P u T) (k : ∀ i < n, ∀ v T, P v T → P (f i v) (T + g i)) : P (chain n f u) (T + ∑ i ∈ range n, g i) := by
  induction n generalizing u T with
  --> k : ∀ i < 0, ∀ (v : ℕ) (T : ℤ), P v T → P (f i v) (T + g i)
  --> ⊢ P (chain 0 f u) (T + ∑ i ∈ range 0, g i)
  | zero => simpa
  --> ih : ∀ {u : ℕ} {T : ℤ}, P u T → (∀ i < n, ∀ (v : ℕ) (T : ℤ), P v T → P (f i v) (T + g i)) → P (chain n f u) (T + ∑ i ∈ range n, g i)
  --> k : ∀ i < n + 1, ∀ (v : ℕ) (T : ℤ), P v T → P (f i v) (T + g i)
  --> ⊢ P (chain (n + 1) f u) (T + ∑ i ∈ range (n + 1), g i)
  | succ n ih => rw [sum_range_succ_comm, ← add_assoc]; /-> ⊢ P (chain (n + 1) f u) (T + g n + ∑ x ∈ range n, g x) -/ exact ih (k n n.lt_add_one _ _ h) fun i l => k i (by omega)

theorem chain_sum (g : ℕ → ℕ) : chain n (fun i v => g i + v) u = u + ∑ i ∈ range n, g i := by
  zify; /-> ⊢ ↑(chain n (fun i v => g i + v) u) = ↑u + ∑ x ∈ range n, ↑(g x) -/ exact chain_rel (fun v T => v = T) rfl (by grind)

attribute [local irreducible] W

def Wrap (v : ℕ) (T : ℤ) : Prop := v = T % 2 ^ 64
def Total (v : ℕ) (T : ℤ) : Prop := v < 2 ^ 63 → v = 2 ^ 62 + T

theorem wsub_eq (a b) : wsub a b = if a < b then 2 ^ 64 - 1 - (b - a - 1) else a - b := rfl
theorem Wrap.sub (h : Wrap a S) (k : Wrap b T) : Wrap (wsub a b) (S - T) := by unfold Wrap at *; rw [wsub_eq]; /-> h : ↑a = S % 2 ^ 64;  k : ↑b = T % 2 ^ 64  ⊢ ↑(if a < b then 2 ^ 64 - 1 - (b - a - 1) else a - b) = (S - T) % 2 ^ 64 -/ split <;> omega
theorem Wrap.self (h : a < 2 ^ 64) : Wrap a a := by unfold Wrap; omega
theorem Wrap.lt (h : Wrap a S) : a < 2 ^ 64 := by unfold Wrap at h; omega
theorem Wrap.total (h : Wrap v S) (l : |T| < 3 * 2 ^ 62) (e : S % 2 ^ 64 = (2 ^ 62 + T) % 2 ^ 64) : Total v T := by rw [abs_lt] at l; unfold Wrap Total at *; /-> h : ↑v = S % 2 ^ 64;  l : -(3 * 2 ^ 62) < T ∧ T < 3 * 2 ^ 62  ⊢ v < 2 ^ 63 → ↑v = 2 ^ 62 + T -/ omega

def Pair (v : ℕ) (x : ℕ → ℤ) : Prop := ∃ a b : ℕ, a < 2 ^ 31 ∧ b < 2 ^ 31 ∧ v = a + 2 ^ 32 * b ∧ x 0 = a - 2 ^ 30 ∧ x 1 = b - 2 ^ 30

namespace Pair
variable {x y : ℕ → ℤ}

theorem half (h : Pair v x) (m) : halfOf v m = 2 ^ 30 + x (m % 2) ∧ |x (m % 2)| ≤ 2 ^ 30 := by
  obtain ⟨a, b, _⟩ := h
  --> a b : ℕ;  h✝ : a < 2 ^ 31 ∧ b < 2 ^ 31 ∧ v = a + 2 ^ 32 * b ∧ x 0 = ↑a - 2 ^ 30 ∧ x 1 = ↑b - 2 ^ 30
  obtain e | e := m.mod_two_eq_zero_or_one <;> simp only [halfOf, Numerics.half, e, abs_le, one_ne_zero, if_true, if_false] <;> omega

theorem heft (h : Pair v x) : heft v = |x 0| + |x 1| := by
  obtain ⟨a, b, _⟩ := h
  --> a b : ℕ;  h✝ : a < 2 ^ 31 ∧ b < 2 ^ 31 ∧ v = a + 2 ^ 32 * b ∧ x 0 = ↑a - 2 ^ 30 ∧ x 1 = ↑b - 2 ^ 30
  simp only [R.heft, magnitude, minus, abs]
  split <;> omega

theorem less : Pair v x → Pair w y → ∃ c < 2 ^ 64, (c : ℕ) = (x 0 + y 0 + 2 ^ 31) * (x 1 + y 1 + 2 ^ 31) ∧ less (v + w) = (wsub · c)
  | ⟨a, b, _, _, _, e⟩, ⟨c, d, _, _, _, k⟩ => ⟨(b + d) * (a + c), Nat.mul_lt_mul'' (c := 2 ^ 32) (d := 2 ^ 32) (by omega) (by omega), by push_cast [e, k]; /-> ⊢ (↑b + ↑d) * (↑a + ↑c) = (↑a - 1073741824 + (↑c - 1073741824) + 2147483648) * (↑b - 1073741824 + (↑d - 1073741824) + 2147483648) -/ ring,
    funext fun u => congrArg (wsub u) (congrArg₂ (· * ·) (by omega) (by omega))⟩

end Pair

/-- The words of a block, from the last to the first, and their lanes. -/
def Block (A : ℕ → ℕ) (x : ℕ → ℕ → ℤ) : Prop := ∀ i < 16, Pair (A i) (x i)

def cross (x y : ℕ → ℕ → ℤ) : ℤ := ∑ i ∈ range 16, -((x i 0 + y i 0 + 2 ^ 31) * (x i 1 + y i 1 + 2 ^ 31))
def dot (x y : ℕ → ℕ → ℤ) : ℤ := ∑ i ∈ range 16, ∑ h ∈ range 2, -y i (1 - h) * x i h

namespace Block
variable {A B : ℕ → ℕ} {x y : ℕ → ℕ → ℤ}

theorem zero : Block (fun _ => 2 ^ 30 * (2 ^ 32 + 1)) 0 := fun _ _ => ⟨2 ^ 30, 2 ^ 30, by simp⟩

variable (h : Block A x) (k : Block B y)
include h k

theorem sub (e : Wrap u T) : Wrap (chain 16 (fun i => less (A i + B i)) u) (T + cross x y) := chain_rel Wrap e fun i l v T e => by
  --> ⊢ Wrap (less (A i + B i) v) (T + -((x i 0 + y i 0 + 2 ^ 31) * (x i 1 + y i 1 + 2 ^ 31)))
  obtain ⟨c, l, a, b⟩ := (h i l).less (k i l)
  --> c : ℕ;  l : c < 2 ^ 64;  a : ↑c = (x i 0 + y i 0 + 2 ^ 31) * (x i 1 + y i 1 + 2 ^ 31)
  --> b : less (A i + B i) = fun x => wsub x c
  rw [b, ← a]
  --> ⊢ Wrap ((fun x => wsub x c) v) (T + -↑c)
  exact e.sub (.self l)

theorem winograd (e : Wrap u T) : Wrap (chain 16 (fun i => less (A i + B i)) u) (T + (cross x 0 + cross y 0 + dot x y)) := by
  have : cross x y = cross x 0 + cross y 0 + dot x y + ∑ i ∈ range 16, 2 ^ 62 := by
    simp only [cross, dot, ← sum_add_distrib]
    --> ⊢ ∑ i ∈ range 16, -((x i 0 + y i 0 + 2 ^ 31) * (x i 1 + y i 1 + 2 ^ 31)) = ∑ x_1 ∈ range 16, (-((x x_1 0 + 0 x_1 0 + 2 ^ 31) * (x x_1 1 + 0 x_1 1 + 2 ^ 31)) + -((y x_1 0 + 0 x_1 0 + 2 ^ 31) * (y x_1 1 + 0 x_1 1 + 2 ^ 31)) + ∑ h ∈ range 2, -y x_1 (1 - h) * x x_1 h + 2 ^ 62)
    exact sum_congr rfl fun _ _ => by simp [sum_range_succ]; /-> x✝ : x✝¹ ∈ range 16  ⊢ -((x x✝¹ 0 + y x✝¹ 0 + 2147483648) * (x x✝¹ 1 + y x✝¹ 1 + 2147483648)) = -((x x✝¹ 0 + 2147483648) * (x x✝¹ 1 + 2147483648)) + -((y x✝¹ 0 + 2147483648) * (y x✝¹ 1 + 2147483648)) + (-(y x✝¹ 0 * x x✝¹ 1) + -(y x✝¹ 1 * x x✝¹ 0)) + 4611686018427387904 -/ ring
  rw [sum_const, card_range, nsmul_eq_mul] at this
  --> this : cross x y = cross x 0 + cross y 0 + dot x y + ↑16 * 2 ^ 62
  exact Eq.trans (h.sub k e) (by omega)

theorem huge (e : u = 2 ^ 126) : 2 ^ 100 ≤ chain 16 (fun i => less (A i + B i)) u := by
  have := chain_rel (n := 16) (f := fun i => less (A i + B i)) (g := fun _ => -2 ^ 64) (fun v T => T ≤ v) (le_refl (u : ℤ)) fun i l v T e => by
    --> i : ℕ;  l : i < 16;  v : ℕ;  T : ℤ;  e : T ≤ ↑v  ⊢ T + -2 ^ 64 ≤ ↑(less (A i + B i) v)
    obtain ⟨c, l, -, b⟩ := (h i l).less (k i l)
    --> c : ℕ;  l : c < 2 ^ 64;  b : less (A i + B i) = fun x => wsub x c
    simp only [b, wsub_eq]; /-> ⊢ T + -2 ^ 64 ≤ ↑(if v < c then 2 ^ 64 - 1 - (c - v - 1) else v - c) -/ split <;> omega
  --> this : ↑u + ∑ i ∈ range 16, -2 ^ 64 ≤ ↑(chain 16 (fun i => less (A i + B i)) u)
  rw [sum_const, card_range, nsmul_eq_mul] at this
  --> this : ↑u + ↑16 * -2 ^ 64 ≤ ↑(chain 16 (fun i => less (A i + B i)) u)
  omega

theorem le : |dot x y| ≤ 2 ^ 30 * (∑ i ∈ range 16, heft (B i) : ℕ) := by
  grw [dot, abs_sum_le_sum_abs, Nat.cast_sum, mul_sum]
  --> ⊢ ∑ i ∈ range 16, |∑ h ∈ range 2, -y i (1 - h) * x i h| ≤ ∑ i ∈ range 16, 2 ^ 30 * ↑(heft (B i))
  gcongr with i l
  --> i : ℕ;  l : i ∈ range 16  ⊢ |∑ h ∈ range 2, -y i (1 - h) * x i h| ≤ 2 ^ 30 * ↑(heft (B i))
  rw [mem_range] at l
  --> l : i < 16
  grw [(k i l).heft, sum_range_succ, sum_range_one, abs_add_le, abs_mul, abs_mul, ((h i l).half 0).2, ((h i l).half 1).2]
  --> ⊢ |(-y i (1 - 0))| * 2 ^ 30 + |(-y i (1 - 1))| * 2 ^ 30 ≤ 2 ^ 30 * (|y i 0| + |y i 1|)
  simp; /-> ⊢ |y i 1| * 1073741824 + |y i 0| * 1073741824 ≤ 1073741824 * (|y i 0| + |y i 1|) -/ omega

end Block

theorem Block.running {x} (h : Block (fun i => W (16 * b + (15 - i))) x) (e : Wrap (sumW b) T) : Wrap (sumW (b + 1)) (T + cross x 0) := by
  rw [sumW_eq, if_neg b.add_one_ne_zero, Nat.add_sub_cancel, show T + cross x 0 = (0 : ℕ) + cross x 0 - ((0 : ℕ) - T) by omega]
  --> ⊢ Wrap (wsub (chain 16 (fun i => less (W (16 * b + (15 - i)) + 2 ^ 30 * (2 ^ 32 + 1))) 0) (wsub 0 (sumW b))) (↑0 + cross x 0 - (↑0 - T))
  exact (h.sub .zero (.self (by simp))).sub (.sub (.self (by simp)) e)

/-- `n` blocks, from the last to the first, between the running sums `S`. -/
def Strand (S : ℕ → ℕ) (A : ℕ → ℕ → ℕ) (x : ℕ → ℕ → ℕ → ℤ) (n : ℕ) : Prop :=
  ∃ T : ℤ, (∀ e ≤ n, Wrap (S e) (T - ∑ i ∈ range e, cross (x i) 0)) ∧ ∀ e < n, Block (A e) (x e)

theorem Strand.of {S A : ℕ → ℕ} {x : ℕ → ℕ → ℕ → ℤ} (l : a + n ≤ b) (k : S a < 2 ^ 64) {g : ℕ → ℕ → ℕ} (h : ∀ c < b, a ≤ c → Block (g c) (x c) ∧
    ∀ T, Wrap (S c) T → Wrap (S (c + 1)) (T + cross (x c) 0)) (p : ∀ e ≤ n, A e = S (b - e)) (q : ∀ e < n, ∀ i < 16, f e i = g (b - (e + 1)) i) :
    Strand A f (fun e => x (b - (e + 1))) n := by
  replace k (c) (l : a ≤ c) : c ≤ b → Wrap (S c) (S a + ∑ i ∈ Ico a c, cross (x i) 0) := by
    induction c, l using Nat.le_induction with
    --> l : a + n ≤ b  ⊢ a ≤ b → Wrap (S a) (↑(S a) + ∑ i ∈ Ico a a, cross (x i) 0)
    | base => simp [Wrap.self k]
    --> ih : c ≤ b → Wrap (S c) (↑(S a) + ∑ i ∈ Ico a c, cross (x i) 0)
    --> ⊢ c + 1 ≤ b → Wrap (S (c + 1)) (↑(S a) + ∑ i ∈ Ico a (c + 1), cross (x i) 0)
    | succ c l ih => rw [sum_Ico_succ_top l, ← add_assoc]; /-> ⊢ c + 1 ≤ b → Wrap (S (c + 1)) (↑(S a) + ∑ k ∈ Ico a c, cross (x k) 0 + cross (x c) 0) -/ exact fun k => (h c k l).2 _ (ih (by omega))
  refine ⟨S a + ∑ i ∈ Ico a b, cross (x i) 0, fun e l => ?_, fun e l i k => q e l i k ▸ (h _ (by omega) (by omega)).1 i k⟩
  --> e : ℕ;  l : e ≤ n
  --> ⊢ Wrap (A e) (↑(S a) + ∑ i ∈ Ico a b, cross (x i) 0 - ∑ i ∈ range e, cross ((fun e => x (b - (e + 1))) i) 0)
  rw [p e l, ← sum_Ico_consecutive _ (show a ≤ b - e by omega) (by omega), sum_Ico_eq_sum_range _ (b - e), Nat.sub_sub_self (by omega), ← sum_range_reflect, ← add_assoc,
    sum_congr (s₁ := range e) rfl fun i m => by rw [show b - e + _ = b - (i + 1) by rw [mem_range] at m; omega], add_sub_cancel_right]
  --> ⊢ Wrap (S (b - e)) (↑(S a) + ∑ i ∈ Ico a (b - e), cross (x i) 0)
  exact k _ (by omega) (by omega)

abbrev Ends17 (X : ℕ → ℕ) (a : ℕ) := Strand (fun e => X (a - 17 * e)) fun e i => X (a - (17 * e + i + 1))

variable {X : ℕ → ℕ} {x y : ℕ → ℕ → ℕ → ℤ}

theorem static_total : Ends17 X a x n → Strand (fun e => sumW (w / 16 - e)) (fun e i => W (w - (16 * e + i + 1))) y n → n ≤ 16 →
    ∑ e ∈ range n, ∑ i ∈ range 16, heft (W (w - (16 * e + i + 1))) < 3 * 2 ^ 32 → Total (Code.static X a w n) (∑ e ∈ range n, dot (x e) (y e)) := by
  rintro ⟨S, s, h⟩ ⟨T, t, k⟩ l m
  --> S : ℤ;  s : ∀ e ≤ n, Wrap ((fun e => X (a - 17 * e)) e) (S - ∑ i ∈ range e, cross (x i) 0)
  --> h : ∀ e < n, Block ((fun e i => X (a - (17 * e + i + 1))) e) (x e);  T : ℤ
  --> t : ∀ e ≤ n, Wrap ((fun e => sumW (w / 16 - e)) e) (T - ∑ i ∈ range e, cross (y i) 0)
  --> k : ∀ e < n, Block ((fun e i => W (w - (16 * e + i + 1))) e) (y e);  l : n ≤ 16
  --> m : ∑ e ∈ range n, ∑ i ∈ range 16, heft (W (w - (16 * e + i + 1))) < 3 * 2 ^ 32
  have e (f u) : upTo 8 n f (upTo 8 (n - 8) (fun e => f (e + 8)) u) = chain n f u := by
    rw [upTo_eq, upTo_eq]
    --> ⊢ chain (min 8 n) f (chain (min 8 (n - 8)) (fun e => f (e + 8)) u) = chain n f u
    obtain h | h := le_total n 8
    --> h : n ≤ 8
    · rw [min_eq_right h, Nat.sub_eq_zero_of_le h]; /-> ⊢ chain n f (chain (min 8 0) (fun e => f (e + 8)) u) = chain n f u -/ rfl
    --> h : 8 ≤ n
    · rw [min_eq_left h, chain_add]; congr; /-> ⊢ 8 + min 8 (n - 8) = n -/ omega
  rw [Code.static, e]
  --> ⊢ Total (chain n (fun e => chain 16 fun i => less (X (a - (17 * e + i + 1)) + W (w - (16 * e + i + 1)))) (wsub (wsub (2 ^ 62) (wsub (X a) (X (a - 17 * n)))) (wsub (sumW (w / 16)) (sumW (w / 16 - n))))) (∑ e ∈ range n, dot (x e) (y e))
  refine (chain_rel Wrap (((Wrap.self (by simp)).sub ((s 0 bot_le).sub (s n le_rfl))).sub ((t 0 bot_le).sub (t n le_rfl))) fun e l _ _ => (h e l).winograd (k e l)).total ?_ ?_
  --> ⊢ |∑ e ∈ range n, dot (x e) (y e)| < 3 * 2 ^ 62
  · grw [abs_sum_le_sum_abs, sum_le_sum fun e l => (h e (mem_range.1 l)).le (k e (mem_range.1 l)), ← mul_sum, ← Nat.cast_sum]
    --> ⊢ 2 ^ 30 * ↑(∑ x ∈ range n, ∑ i ∈ range 16, heft (W (w - (16 * x + i + 1)))) < 3 * 2 ^ 62
    omega
  --> ⊢ (↑(2 ^ 62) - (S - ∑ i ∈ range 0, cross (x i) 0 - (S - ∑ i ∈ range n, cross (x i) 0)) - (T - ∑ i ∈ range 0, cross (y i) 0 - (T - ∑ i ∈ range n, cross (y i) 0)) + ∑ i ∈ range n, (cross (x i) 0 + cross (y i) 0 + dot (x i) (y i))) % 2 ^ 64 = (2 ^ 62 + ∑ e ∈ range n, dot (x e) (y e)) % 2 ^ 64
  · simp only [sum_add_distrib, sum_range_zero]; congr 1; /-> ⊢ ↑(2 ^ 62) - (S - 0 - (S - ∑ i ∈ range n, cross (x i) 0)) - (T - 0 - (T - ∑ i ∈ range n, cross (y i) 0)) + (∑ i ∈ range n, cross (x i) 0 + ∑ i ∈ range n, cross (y i) 0 + ∑ x_1 ∈ range n, dot (x x_1) (y x_1)) = 2 ^ 62 + ∑ x_1 ∈ range n, dot (x x_1) (y x_1) -/ ring

theorem dynamic_total : Ends17 X a x n → Ends17 X w y n → n ≤ 6 →
    (∀ e < n, ∑ i ∈ range 16, heft (X (w - (17 * e + i + 1))) < 2 ^ 33) → Total (Code.dynamic X a w n) (∑ e ∈ range n, dot (x e) (y e)) := by
  rintro ⟨S, s, h⟩ ⟨T, t, k⟩ l m
  --> S : ℤ;  s : ∀ e ≤ n, Wrap ((fun e => X (a - 17 * e)) e) (S - ∑ i ∈ range e, cross (x i) 0)
  --> h : ∀ e < n, Block ((fun e i => X (a - (17 * e + i + 1))) e) (x e);  T : ℤ
  --> t : ∀ e ≤ n, Wrap ((fun e => X (w - 17 * e)) e) (T - ∑ i ∈ range e, cross (y i) 0)
  --> k : ∀ e < n, Block ((fun e i => X (w - (17 * e + i + 1))) e) (y e);  l : n ≤ 6
  --> m : ∀ e < n, ∑ i ∈ range 16, heft (X (w - (17 * e + i + 1))) < 2 ^ 33
  rw [Code.dynamic, upTo_eq, min_eq_right l]
  --> ⊢ Total (chain n (fun e v => correct (wsub (X (a - 17 * e)) (X (a - 17 * (e + 1)))) (wsub (X (w - 17 * e)) (X (w - 17 * (e + 1)))) (chain 16 (fun i => less (X (a - (17 * e + i + 1)) + X (w - (17 * e + i + 1)))) v)) (2 ^ 62)) (∑ e ∈ range n, dot (x e) (y e))
  refine (fun (h : _ ∨ _) l => (h.resolve_left (l.trans (by simp)).ne).2) <|
    chain_rel (fun v T => v = 2 ^ 126 ∨ v < 2 ^ 63 ∧ v = T) (by simp) fun e l v R o => ?_
  --> e : ℕ;  l : e < n;  v : ℕ;  R : ℤ;  o : v = 2 ^ 126 ∨ v < 2 ^ 63 ∧ ↑v = R
  --> ⊢ … = 2 ^ 126 ∨ correct (wsub (X (a - 17 * e)) (X (a - 17 * (e + 1)))) (wsub (X (w - 17 * e)) (X (w - 17 * (e + 1)))) (chain 16 (fun i => less (X (a - (17 * e + i + 1)) + X (w - (17 * e + i + 1)))) v) < 2 ^ 63 ∧ ↑(correct (wsub (X (a - 17 * e)) (X (a - 17 * (e + 1)))) (wsub (X (w - 17 * e)) (X (w - 17 * (e + 1)))) (chain 16 (fun i => less (X (a - (17 * e + i + 1)) + X (w - (17 * e + i + 1)))) v)) = R + dot (x e) (y e)
  have a := (s e l.le).sub (s (e + 1) l)
  --> s : ∀ e ≤ n, Wrap ((fun e => X (a✝ - 17 * e)) e) (S - ∑ i ∈ range e, cross (x i) 0)
  --> h : ∀ e < n, Block ((fun e i => X (a✝ - (17 * e + i + 1))) e) (x e)
  --> a : Wrap (wsub ((fun e => X (a✝ - 17 * e)) e) ((fun e => X (a✝ - 17 * e)) (e + 1))) (S - ∑ i ∈ range e, cross (x i) 0 - (S - ∑ i ∈ range (e + 1), cross (x i) 0))
  --> ⊢ (long)
  have b := (t e l.le).sub (t (e + 1) l)
  --> b : Wrap (wsub ((fun e => X (w - 17 * e)) e) ((fun e => X (w - 17 * e)) (e + 1))) (T - ∑ i ∈ range e, cross (y i) 0 - (T - ∑ i ∈ range (e + 1), cross (y i) 0))
  --> ⊢ (long)
  simp only [sum_range_succ, sub_sub_sub_cancel_left, add_sub_cancel_left] at a b
  --> a : Wrap (wsub (X (a✝ - 17 * e)) (X (a✝ - 17 * (e + 1)))) (cross (x e) 0)
  --> b : Wrap (wsub (X (w - 17 * e)) (X (w - 17 * (e + 1)))) (cross (y e) 0)  ⊢ (long)
  rw [show ∀ a b x, correct a b x = if wsub (wsub x a) b < 2 ^ 63 then wsub (wsub x a) b else 2 ^ 126 from fun _ _ _ => rfl]
  obtain o | ⟨o, rfl⟩ := o
  --> o : v = 2 ^ 126  ⊢ (long)
  · refine .inl (if_neg ((?_ : ∀ a b x, a < 2 ^ 64 → b < 2 ^ 64 → 2 ^ 100 ≤ x → ¬ wsub (wsub x a) b < 2 ^ 63) _ _ _ a.lt b.lt ((h e l).huge (k e l) o)))
    --> ⊢ ∀ (a b x : ℕ), a < 2 ^ 64 → b < 2 ^ 64 → 2 ^ 100 ≤ x → ¬wsub (wsub x a) b < 2 ^ 63
    clear * -
    --> a : ℕ
    grind [wsub_eq]
  --> o : v < 2 ^ 63  ⊢ (long)
  have c := (((h e l).winograd (k e l) (.self (a := v) (by omega))).sub a).sub b
  --> c : Wrap (wsub (wsub (chain 16 (fun i => less ((fun e i => X (a✝ - (17 * e + i + 1))) e i + (fun e i => X (w - (17 * e + i + 1))) e i)) v) (wsub (X (a✝ - 17 * e)) (X (a✝ - 17 * (e + 1))))) (wsub (X (w - 17 * e)) (X (w - 17 * (e + 1))))) (↑v + (cross (x e) 0 + cross (y e) 0 + dot (x e) (y e)) - cross (x e) 0 - cross (y e) 0)
  --> ⊢ (long)
  have d := abs_le.1 ((h e l).le (k e l))
  --> d : -(2 ^ 30 * ↑(∑ i ∈ range 16, heft ((fun e i => X (w - (17 * e + i + 1))) e i))) ≤ dot (x e) (y e) ∧ dot (x e) (y e) ≤ 2 ^ 30 * ↑(∑ i ∈ range 16, heft ((fun e i => X (w - (17 * e + i + 1))) e i))
  --> ⊢ (long)
  replace m := m e l
  --> m : ∑ i ∈ range 16, heft (X (w - (17 * e + i + 1))) < 2 ^ 33  ⊢ (long)
  dsimp only [Wrap] at c d
  --> c : ↑(wsub (wsub (chain 16 (fun i => less (X (a✝ - (17 * e + i + 1)) + X (w - (17 * e + i + 1)))) v) …) …) = … % 2 ^ 64
  --> d : -(2 ^ 30 * ↑(∑ i ∈ range 16, heft (X (w - (17 * e + i + 1))))) ≤ dot (x e) (y e) ∧ dot (x e) (y e) ≤ 2 ^ 30 * ↑(∑ i ∈ range 16, heft (X (w - (17 * e + i + 1))))
  --> ⊢ (long)
  generalize wsub (wsub _ _) _ = r at c ⊢
  --> r : ℕ
  --> c : ↑r = (↑v + (cross (x e) 0 + cross (y e) 0 + dot (x e) (y e)) - cross (x e) 0 - cross (y e) 0) % 2 ^ 64
  --> ⊢ (if r < 2 ^ 63 then r else 2 ^ 126) = 2 ^ 126 ∨ (if r < 2 ^ 63 then r else 2 ^ 126) < 2 ^ 63 ∧ ↑(if r < 2 ^ 63 then r else 2 ^ 126) = ↑v + dot (x e) (y e)
  split <;> omega

theorem plain_total {c v : ℕ → ℕ} {x : ℕ → ℤ} (l : n ≤ 32) (m : ∑ u ∈ range n, (c u - 2 ^ 30 + (2 ^ 30 - c u)) < 3 * 2 ^ 32) (h : ∀ u < n, v u = 2 ^ 30 + x u ∧ |x u| ≤ 2 ^ 30)
    (k : ∀ u, c u < 2 ^ 32) : Total (upTo 32 n (fun u => withTerm (c u) (v u)) (2 ^ 60 * ((n + 4) % 16))) (∑ u ∈ range n, (c u - 2 ^ 30) * x u) := by
  rw [upTo_eq, min_eq_right l]
  --> ⊢ Total (chain n (fun u => withTerm (c u) (v u)) (2 ^ 60 * ((n + 4) % 16))) …
  refine (chain_rel Wrap (g := fun u => (c u - 2 ^ 30) * x u - 2 ^ 60) (.self (by omega)) fun u l _ _ e => ?_).total ?_ (by rw [sum_sub_distrib, sum_const, card_range, nsmul_eq_mul]; /-> ⊢ (↑(2 ^ 60 * ((n + 4) % 16)) + (∑ x_1 ∈ range n, (↑(c x_1) - 2 ^ 30) * x x_1 - ↑n * 2 ^ 60)) % 2 ^ 64 = (2 ^ 62 + ∑ u ∈ range n, (↑(c u) - 2 ^ 30) * x u) % 2 ^ 64 -/ omega)
  --> u : ℕ;  l : u < n;  x✝ : ℤ;  e : Wrap x✝¹ x✝
  --> ⊢ Wrap (withTerm (c u) (v u) x✝¹) (x✝ + ((↑(c u) - 2 ^ 30) * x u - 2 ^ 60))
  · obtain ⟨h, l⟩ := h u l
    --> h : ↑(v u) = 2 ^ 30 + x u;  l : |x u| ≤ 2 ^ 30
    replace k := k u
    --> k : c u < 2 ^ 32
    rw [abs_le] at l
    --> l : -2 ^ 30 ≤ x u ∧ x u ≤ 2 ^ 30
    refine cast (congrArg _ ?_) (e.sub (.sub (.self (a := (c u + v u) * 2 ^ 30) (by omega)) (.self (Nat.mul_lt_mul'' (b := v u) (d := 2 ^ 32) k (by omega)))))
    --> ⊢ x✝ - (↑((c u + v u) * 2 ^ 30) - ↑(c u * v u)) = x✝ + ((↑(c u) - 2 ^ 30) * x u - 2 ^ 60)
    push_cast [h]; /-> ⊢ x✝ - ((↑(c u) + (1073741824 + x u)) * 1073741824 - ↑(c u) * (1073741824 + x u)) = x✝ + ((↑(c u) - 1073741824) * x u - 1152921504606846976) -/ ring
  --> ⊢ |∑ u ∈ range n, (↑(c u) - 2 ^ 30) * x u| < 3 * 2 ^ 62
  · grw [abs_sum_le_sum_abs, sum_le_sum (g := fun u => (c u - 2 ^ 30 + (2 ^ 30 - c u) : ℕ) * (2 ^ 30 : ℤ)) fun u l => (by grw [abs_mul, (h u (mem_range.1 l)).2, abs]; omega), ← sum_mul, ← Nat.cast_sum]
    --> ⊢ ↑(∑ x ∈ range n, (c x - 2 ^ 30 + (2 ^ 30 - c x))) * 2 ^ 30 < 3 * 2 ^ 62
    omega

def signed (f : ℕ) : ℤ := (1 - 2 * (f % 2 : ℕ)) * (f / 2 : ℕ)

theorem withTimes_eq {f} (h : withTimes v f u < 2 ^ 126) : v < 2 ^ 63 ∧ withTimes v f u = u + signed f * (v - 2 ^ 62) := by
  have e : withTimes v f u = let m := wsub (max (v % 2 ^ 63) (2 ^ 63 - v % 2 ^ 63)) (2 ^ 62) * (f / 2)
    if v < 2 ^ 63 ∧ m ≤ u then wsub u m + (v / 2 ^ 62 + f % 2) % 2 * 2 * m else 2 ^ 126 := by kernel_rfl
  have c := (ite_ne_right_iff.1 (e ▸ h.ne)).1
  --> c : v < 2 ^ 63 ∧ wsub (max (v % 2 ^ 63) (2 ^ 63 - v % 2 ^ 63)) (2 ^ 62) * (f / 2) ≤ u
  have k : (wsub (max (v % 2 ^ 63) (2 ^ 63 - v % 2 ^ 63)) (2 ^ 62) : ℤ) = if v / 2 ^ 62 = 0 then (2 ^ 62 - v : ℤ) else v - 2 ^ 62 := by
    have := c.1; clear * - this; rw [wsub_eq]; /-> this : v < 2 ^ 63  ⊢ ↑(if max (v % 2 ^ 63) (2 ^ 63 - v % 2 ^ 63) < 2 ^ 62 then 2 ^ 64 - 1 - (2 ^ 62 - max (v % 2 ^ 63) (2 ^ 63 - v % 2 ^ 63) - 1) else max (v % 2 ^ 63) (2 ^ 63 - v % 2 ^ 63) - 2 ^ 62) = … -/ split_ifs <;> omega
  rw [e.trans (if_pos c), wsub_eq, if_neg c.2.not_gt, Nat.cast_add, Nat.cast_sub c.2]
  --> ⊢ v < 2 ^ 63 ∧ ↑u - ↑(wsub (max (v % 2 ^ 63) (2 ^ 63 - v % 2 ^ 63)) (2 ^ 62) * (f / 2)) + ↑((v / 2 ^ 62 + f % 2) % 2 * 2 * (wsub (max (v % 2 ^ 63) (2 ^ 63 - v % 2 ^ 63)) (2 ^ 62) * (f / 2))) = ↑u + signed f * (↑v - 2 ^ 62)
  simp only [Nat.cast_mul, k, signed, c.1, true_and]
  --> ⊢ ↑u - (if v / 2 ^ 62 = 0 then 2 ^ 62 - ↑v else ↑v - 2 ^ 62) * ↑(f / 2) + ↑((v / 2 ^ 62 + f % 2) % 2) * ↑2 * ((if v / 2 ^ 62 = 0 then 2 ^ 62 - ↑v else ↑v - 2 ^ 62) * ↑(f / 2)) = ↑u + (1 - 2 * ↑(f % 2)) * ↑(f / 2) * (↑v - 2 ^ 62)
  obtain a | a := f.mod_two_eq_zero_or_one <;> obtain b | b := Nat.le_one_iff_eq_zero_or_eq_one.1 (Nat.le_of_lt_succ (Nat.div_lt_of_lt_mul (n := 2 ^ 62) c.1)) <;> rw [a, b] <;> norm_num <;> ring

def Sums (p v : ℕ) (T : ℤ) : Prop := v < 2 ^ 63 → (v : ZMod p) = (2 ^ 62 + T : ℤ)

theorem Total.sums (h : Total v T) : Sums p v T := fun l => by rw [← h l, Int.cast_natCast]

theorem shrink_eq : shrink p v = if p = 0 ∨ 2 ^ 63 ≤ v then v else wsub (v % p + 2 ^ 62) (2 ^ 62 % p) := by kernel_rfl

theorem Sums.shrink (h : Sums p v T) : Sums p (shrink p v) T := by
  rw [shrink_eq]
  --> ⊢ Sums p (if p = 0 ∨ 2 ^ 63 ≤ v then v else wsub (v % p + 2 ^ 62) (2 ^ 62 % p)) T
  split; /-> h✝ : p = 0 ∨ 2 ^ 63 ≤ v  ⊢ Sums p v T -/ exact h
  --> h✝ : ¬(p = 0 ∨ 2 ^ 63 ≤ v)  ⊢ Sums p (wsub (v % p + 2 ^ 62) (2 ^ 62 % p)) T
  have l := Nat.le_add_left_of_le (k := v % p) (Nat.mod_le (2 ^ 62) p)
  --> l : 2 ^ 62 % p ≤ v % p + 2 ^ 62
  intro
  --> a✝ : wsub (v % p + 2 ^ 62) (2 ^ 62 % p) < 2 ^ 63
  --> ⊢ ↑(wsub (v % p + 2 ^ 62) (2 ^ 62 % p)) = ↑(2 ^ 62 + T)
  rw [← h (by omega), wsub_eq, if_neg l.not_gt, Nat.cast_sub l]
  --> ⊢ ↑(v % p + 2 ^ 62) - ↑(2 ^ 62 % p) = ↑v
  simp

theorem collect_sums {v f : ℕ → ℕ} {x : ℕ → ℤ} (h : Total u T) (k : ∀ e < n, Total (v e) (x e)) :
    Sums p (Code.collect n u fun e => withTimes (shrink p (v e)) (f e % (2 * p)) (2 ^ 63 / n)) (T + ∑ e ∈ range n, signed (f e) * x e) := by
  rw [Code.collect, wsub_eq]
  --> ⊢ Sums p (if n = 0 then u else if u < 2 ^ 63 then if ∑ e ∈ range n, … + u < n * (2 ^ 63 / n) then 2 ^ 64 - 1 - (n * (2 ^ 63 / n) - (∑ e ∈ range n, withTimes (shrink p (v e)) (f e % (2 * p)) (2 ^ 63 / n) + u) - 1) else ∑ e ∈ range n, withTimes (shrink p (v e)) (f e % (2 * p)) (2 ^ 63 / n) + u - n * (2 ^ 63 / n) else u) …
  have := Nat.mul_div_le (2 ^ 63) n
  --> this : n * (2 ^ 63 / n) ≤ 2 ^ 63
  generalize 2 ^ 63 / n = s at *
  --> s : ℕ;  this : n * s ≤ 2 ^ 63
  --> ⊢ Sums p (if n = 0 then u else if u < 2 ^ 63 then if ∑ e ∈ range n, withTimes (shrink p (v e)) (f e % (2 * p)) s + u < n * s then 2 ^ 64 - 1 - (n * s - (∑ e ∈ range n, withTimes (shrink p (v e)) (f e % (2 * p)) s + u) - 1) else ∑ e ∈ range n, withTimes (shrink p (v e)) (f e % (2 * p)) s + u - n * s else u) …
  split_ifs with a b c
  --> a : n = 0  ⊢ Sums p u (T + ∑ e ∈ range n, signed (f e) * x e)
  · simpa [a] using h.sums
  --> a : ¬n = 0;  b : u < 2 ^ 63
  --> c : ∑ e ∈ range n, withTimes (shrink p (v e)) (f e % (2 * p)) s + u < n * s
  --> ⊢ Sums p (2 ^ 64 - 1 - …) …
  · intro; /-> a✝ : 2 ^ 64 - 1 - (n * s - (∑ e ∈ range n, withTimes (shrink p (v e)) (f e % (2 * p)) s + u) - 1) < 2 ^ 63  ⊢ ↑… = ↑(2 ^ 62 + …) -/ omega
  swap; /-> a : ¬n = 0;  b : ¬u < 2 ^ 63  ⊢ Sums p u (T + ∑ e ∈ range n, signed (f e) * x e) -/ exact (absurd · b)
  --> a : ¬n = 0;  b : u < 2 ^ 63
  --> c : ¬∑ e ∈ range n, withTimes (shrink p (v e)) (f e % (2 * p)) s + u < n * s  ⊢ Sums p (… - n * s) …
  intro l
  --> l : ∑ e ∈ range n, withTimes (shrink p (v e)) (f e % (2 * p)) s + u - n * s < 2 ^ 63
  --> ⊢ ↑… = ↑(2 ^ 62 + …)
  rw [Nat.cast_sub (not_lt.1 c), Nat.cast_add, h.sums b, Nat.cast_sum, sum_congr rfl (g := fun e => (s + signed (f e) * x e : ZMod p)) fun e m => ?_]
  --> ⊢ ∑ e ∈ range n, (↑s + ↑(signed (f e)) * ↑(x e)) + ↑(2 ^ 62 + T) - ↑(n * s) = …
  · simp [sum_add_distrib]; /-> ⊢ ↑n * ↑s + ∑ x_1 ∈ range n, ↑(signed (f x_1)) * ↑(x x_1) + (4611686018427387904 + ↑T) - ↑n * ↑s = 4611686018427387904 + (↑T + ∑ x_1 ∈ range n, ↑(signed (f x_1)) * ↑(x x_1)) -/ ring
  --> e : ℕ;  m : e ∈ range n
  --> ⊢ ↑(withTimes (shrink p (v e)) (f e % (2 * p)) s) = ↑s + ↑(signed (f e)) * ↑(x e)
  obtain ⟨l, e⟩ := withTimes_eq ((single_le_sum_of_canonicallyOrdered (f := fun e => withTimes (shrink p (v e)) (f e % (2 * p)) s) m).trans_lt (by omega))
  --> m : e✝ ∈ range n;  l : shrink p (v e✝) < 2 ^ 63
  --> e : ↑(withTimes (shrink p (v e✝)) (f e✝ % (2 * p)) s) = ↑s + signed (f e✝ % (2 * p)) * (↑(shrink p (v e✝)) - 2 ^ 62)
  --> ⊢ ↑(withTimes (shrink p (v e✝)) (f e✝ % (2 * p)) s) = ↑s + ↑(signed (f e✝)) * ↑(x e✝)
  rw [← Int.cast_natCast, e]
  --> ⊢ ↑(↑s + signed (f e✝ % (2 * p)) * (↑(shrink p (v e✝)) - 2 ^ 62)) = ↑s + ↑(signed (f e✝)) * ↑(x e✝)
  simp [signed, (k _ (mem_range.1 m)).sums.shrink l, Nat.mod_mul_right_div_self, -Int.natCast_emod, -Int.natCast_ediv]

def multiple : ℕ := oddMultiple * 2 ^ 55

theorem divisor_spec (i) : divisor i ∣ multiple ∧ divisor i < 2 ^ 56 := by
  unfold divisor
  --> ⊢ (if oddMultiple % odd (i / 64) = 0 ∧ odd (i / 64) < 72057594037927936 / 2 ^ (i % 64) ∧ i ≠ 0 then odd (i / 64) * 2 ^ (i % 64) else 1) ∣ multiple ∧ (if oddMultiple % odd (i / 64) = 0 ∧ odd (i / 64) < 72057594037927936 / 2 ^ (i % 64) ∧ i ≠ 0 then odd (i / 64) * 2 ^ (i % 64) else 1) < 2 ^ 56
  split; swap; /-> h✝ : ¬(oddMultiple % odd (i / 64) = 0 ∧ odd (i / 64) < 72057594037927936 / 2 ^ (i % 64) ∧ i ≠ 0)  ⊢ 1 ∣ multiple ∧ 1 < 2 ^ 56 -/ simp
  --> h✝ : oddMultiple % odd (i / 64) = 0 ∧ odd (i / 64) < 72057594037927936 / 2 ^ (i % 64) ∧ i ≠ 0
  --> ⊢ odd (i / 64) * 2 ^ (i % 64) ∣ multiple ∧ odd (i / 64) * 2 ^ (i % 64) < 2 ^ 56
  obtain ⟨a, b, -⟩ := ‹_ ∧ _›
  --> a : oddMultiple % odd (i / 64) = 0;  b : odd (i / 64) < 72057594037927936 / 2 ^ (i % 64)
  refine ⟨mul_dvd_mul (Nat.dvd_of_mod_eq_zero a) (pow_dvd_pow 2 (le_of_not_gt fun l => ?_)), (Nat.mul_lt_mul_of_pos_right b (by simp)).trans_le (Nat.div_mul_le_self ..)⟩
  --> l : 55 < i % 64  ⊢ False
  grw [← Nat.succ_le_of_lt l] at b
  --> b : odd (i / 64) < 72057594037927936 / 2 ^ Nat.succ 55
  simp_all [oddMultiple]; /-> ⊢ 1 ≤ 2 -/ all_goals simp

theorem multiple_spec : 0 < multiple ∧ multiple ≤ 2 ^ 95 := by unfold multiple oddMultiple; /-> ⊢ 0 < (misc 9 % 1099511627776 + 1) * 2 ^ 55 ∧ (misc 9 % 1099511627776 + 1) * 2 ^ 55 ≤ 2 ^ 95 -/ omega
theorem divisor_pos (i) : 0 < divisor i := Nat.pos_of_dvd_of_pos (divisor_spec i).1 multiple_spec.1
@[simp] theorem divisor_zero : divisor 0 = 1 := by simp [divisor]

def kick (z : ℕ) : ℤ := noise (z % 2 ^ 24) - 32
def noisy (i : ℕ) (T : ℤ) (z : ℕ) : ℤ := if i = 0 then T else (128 * T + (z / 2 ^ 24 : ℕ)) / (128 * divisor i : ℕ) + kick z
def refined (q z u : ℕ) : ℕ := z / 128 + 2 ^ 24 * (u + q * (z % 128))

theorem refined_inj (_ : a < 2 ^ 31) (_ : b < 2 ^ 31) (h : u < n) (k : v < n) (e : refined n a u = refined n b v) : a = b ∧ u = v := by
  unfold refined at e
  --> e : a / 128 + 2 ^ 24 * (u + n * (a % 128)) = b / 128 + 2 ^ 24 * (v + n * (b % 128))
  have := (Nat.div_mod_unique (d := a % 128) h.pos).2 ⟨rfl, h⟩
  --> this : (u + n * (a % 128)) / n = a % 128 ∧ (u + n * (a % 128)) % n = u
  have := (Nat.div_mod_unique (a := u + n * (a % 128)) (d := b % 128) h.pos).2 ⟨by omega, k⟩
  --> this : (u + n * (a % 128)) / n = b % 128 ∧ (u + n * (a % 128)) % n = v
  omega

variable {d : Draw} {i j z : ℕ}

theorem Total.dither (h : Total v T) (hz : z < 2 ^ 31) (i0 : i ≠ 0) (l : dither d j z (divisor i) v < 2 ^ 31) :
    dither d j z (divisor i) v - 2 ^ 30 = noisy i T (refined (divisor i) z (randint d j (divisor i))) := by
  obtain ⟨q0, q1⟩ := And.intro (divisor_pos i) (divisor_spec i).2
  --> q0 : 0 < divisor i;  q1 : divisor i < 2 ^ 56
  rw [noisy, if_neg i0, kick, refined, Nat.add_mul_mod_self_left, Nat.add_mul_div_left _ _ (by simp), Nat.mod_eq_of_lt (b := 2 ^ 24) (by omega), Nat.div_eq_of_lt (b := 2 ^ 24) (by omega)]
  --> ⊢ … = (128 * T + ↑(0 + (randint d j (divisor i) + divisor i * (z % 128)))) / ↑(128 * divisor i) + (↑(noise (z / 128)) - 32)
  generalize divisor i = q at *
  --> q : ℕ;  l : R.dither d j z q v < 2 ^ 31;  q0 : 0 < q;  q1 : q < 2 ^ 56
  --> ⊢ ↑(R.dither d j z q v) - 2 ^ 30 = (128 * T + ↑(0 + (randint d j q + q * (z % 128)))) / ↑(128 * q) + (↑(noise (z / 128)) - 32)
  obtain ⟨r, hr, e⟩ : ∃ r, (q * r ≤ 2 ^ 62 ∧ r ≤ 2 ^ 62) ∧ R.dither d j z q v = let x := wsub (v + q * r) (2 ^ 62); let need := 128 * (wsub q (x % q) % 2 ^ 56)
      if v < 2 ^ 63 ∧ x < 2 ^ 63 then wsub (x / q + noise (z / 128) + (if need ≤ z % 128 * q + (if wsub need (z % 128 * q) < q then randint d j q else 0) then 1 else 0) + (2 ^ 30 - 32)) r else 2 ^ 31 :=
    ⟨if q < 2 ^ 32 then 2 ^ 30 else 2 ^ 62 / q, by split; exacts [by omega, ⟨Nat.mul_div_le .., Nat.div_le_self ..⟩], by kernel_rfl⟩
  have c := (ite_ne_right_iff.1 (e ▸ l.ne)).1
  --> c : v < 2 ^ 63 ∧ wsub (v + q * r) (2 ^ 62) < 2 ^ 63
  rw [e.trans (if_pos c)] at l ⊢
  --> l : wsub ((wsub (v + q * r) (2 ^ 62) / q + noise (z / 128) + if 128 * (wsub q (wsub (v + q * r) (2 ^ 62) % q) % 2 ^ 56) ≤ z % 128 * q + if wsub (128 * (wsub q (wsub (v + q * r) (2 ^ 62) % q) % 2 ^ 56)) (z % 128 * q) < q then randint d j q else 0 then 1 else 0) + (2 ^ 30 - 32)) r < 2 ^ 31
  --> ⊢ ↑(wsub ((wsub (v + q * r) (2 ^ 62) / q + noise (z / 128) + if 128 * (wsub q (wsub (v + q * r) (2 ^ 62) % q) % 2 ^ 56) ≤ z % 128 * q + if wsub (128 * (wsub q (wsub (v + q * r) (2 ^ 62) % q) % 2 ^ 56)) (z % 128 * q) < q then randint d j q else 0 then 1 else 0) + (2 ^ 30 - 32)) r) - 2 ^ 30 = …
  replace h : T = wsub (v + q * r) (2 ^ 62) - q * r := by replace h := h c.1; clear * - h c; rw [wsub_eq] at *; /-> c : v < 2 ^ 63 ∧ (if v + q * r < 2 ^ 62 then 2 ^ 64 - 1 - (2 ^ 62 - (v + q * r) - 1) else v + q * r - 2 ^ 62) < 2 ^ 63;  h : ↑v = 2 ^ 62 + T  ⊢ T = ↑(if v + q * r < 2 ^ 62 then 2 ^ 64 - 1 - (2 ^ 62 - (v + q * r) - 1) else v + q * r - 2 ^ 62) - ↑q * ↑r -/ split_ifs at c ⊢ <;> omega
  clear e c
  have hu := randint_lt d j q0
  --> hu : randint d j q < q
  generalize wsub (v + _) _ = x, randint d j q = u at *
  --> x u : ℕ
  --> l : wsub ((x / q + noise (z / 128) + if 128 * (wsub q (x % q) % 2 ^ 56) ≤ z % 128 * q + if wsub (128 * (wsub q (x % q) % 2 ^ 56)) (z % 128 * q) < q then u else 0 then 1 else 0) + (2 ^ 30 - 32)) r < 2 ^ 31
  --> h : T = ↑x - ↑q * ↑r;  hu : u < q
  --> ⊢ ↑(wsub ((x / q + noise (z / 128) + if 128 * (wsub q (x % q) % 2 ^ 56) ≤ z % 128 * q + if wsub (128 * (wsub q (x % q) % 2 ^ 56)) (z % 128 * q) < q then u else 0 then 1 else 0) + (2 ^ 30 - 32)) r) - 2 ^ 30 = (128 * T + ↑(0 + (u + q * (z % 128)))) / ↑(128 * q) + (↑(noise (z / 128)) - 32)
  have := Nat.mod_lt x q0
  --> this : x % q < q
  have := Nat.mul_le_mul_right q (show z % 128 ≤ 127 by omega)
  --> this : z % 128 * q ≤ 127 * q
  rw [show (if _ ≤ _ then 1 else 0) = (128 * (x % q) + z % 128 * q + u) / (128 * q) by
    clear l; symm; simp only [wsub_eq]; split_ifs <;> apply Nat.div_eq_of_lt_le <;> omega] at l ⊢
  --> l : wsub (x / q + noise (z / 128) + (128 * (x % q) + z % 128 * q + u) / (128 * q) + (2 ^ 30 - 32)) r < 2 ^ 31
  --> ⊢ ↑(wsub (x / q + noise (z / 128) + (128 * (x % q) + z % 128 * q + u) / (128 * q) + (2 ^ 30 - 32)) r) - 2 ^ 30 = …
  rw [show 128 * T + (0 + (u + q * (z % 128)) : ℕ) = (128 * (x % q) + z % 128 * q + u : ℕ) + (128 * q : ℕ) * ((x / q : ℕ) - r) by push_cast [h, Int.emod_def x]; /-> ⊢ 128 * (↑x - ↑q * ↑r) + (0 + (↑u + ↑q * (↑z % 128))) = 128 * (↑x - ↑q * (↑x / ↑q)) + ↑z % 128 * ↑q + ↑u + 128 * ↑q * (↑x / ↑q - ↑r) -/ ring,
    Int.add_mul_ediv_left _ _ (by omega), ← Int.natCast_div]
  --> ⊢ … = ↑((128 * (x % q) + z % 128 * q + u) / (128 * q)) + (↑(x / q) - ↑r) + (↑(noise (z / 128)) - 32)
  generalize _ / (128 * q) = a, x / q = b at *
  --> a b : ℕ;  l : wsub (b + noise (z / 128) + a + (2 ^ 30 - 32)) r < 2 ^ 31
  --> ⊢ ↑(wsub (b + noise (z / 128) + a + (2 ^ 30 - 32)) r) - 2 ^ 30 = ↑a + (↑b - ↑r) + (↑(noise (z / 128)) - 32)
  rw [wsub_eq] at l ⊢
  --> l : (if b + noise (z / 128) + a + (2 ^ 30 - 32) < r then 2 ^ 64 - 1 - (r - … - 1) else b + noise (z / 128) + a + (2 ^ 30 - 32) - r) < 2 ^ 31
  --> ⊢ ↑(if b + noise (z / 128) + a + (2 ^ 30 - 32) < r then 2 ^ 64 - 1 - (r - … - 1) else b + noise (z / 128) + a + (2 ^ 30 - 32) - r) - 2 ^ 30 = …
  split_ifs at l ⊢ <;> omega

/-- `x` is the result of dividing `T` by the divisor `i`, with the seed `z`. -/
def Makes (p i : ℕ) (T : ℤ) (z : ℕ) (x : ℤ) : Prop := if p = 0 then x = noisy i T z else (divisor i * x : ZMod p) = T

theorem Sums.quotient (h : Sums p v T) (hp : p < 2 ^ 26) (hz : z < 2 ^ 31) (e : p = 0 → i ≠ 0 → u = z) :
    Code.quotient d p j u i v < 2 ^ 31 → Makes p i T (refined (divisor i) z (randint d j (divisor i))) (Code.quotient d p j u i v - 2 ^ 30) := by
  rw [Code.quotient]
  --> ⊢ (if i = 0 then wsub (R.shrink p v) (2 ^ 62 - 2 ^ 30) else if p = 0 then dither d j u (divisor i) v else Code.residue p i v) < 2 ^ 31 → Makes p i T … (↑(if i = 0 then wsub (R.shrink p v) (2 ^ 62 - 2 ^ 30) else if p = 0 then dither d j u (divisor i) v else Code.residue p i v) - 2 ^ 30)
  split_ifs with a b <;> intro l
  --> a : i = 0;  l : wsub (R.shrink p v) (2 ^ 62 - 2 ^ 30) < 2 ^ 31
  --> ⊢ Makes p i T … (↑(wsub (R.shrink p v) (2 ^ 62 - 2 ^ 30)) - 2 ^ 30)
  · replace h := h.shrink
    --> h : Sums p (R.shrink p v) T
    generalize R.shrink p v = v at *
    --> l : wsub v (2 ^ 62 - 2 ^ 30) < 2 ^ 31;  h : Sums p v T
    --> ⊢ Makes p i T (refined (divisor i) z (randint d j (divisor i))) (↑(wsub v (2 ^ 62 - 2 ^ 30)) - 2 ^ 30)
    obtain ⟨l, e⟩ : v < 2 ^ 63 ∧ (wsub v (2 ^ 62 - 2 ^ 30) - 2 ^ 30 : ℤ) = v - 2 ^ 62 := by rw [wsub_eq] at *; /-> l : (if v < 2 ^ 62 - 2 ^ 30 then 2 ^ 64 - 1 - (2 ^ 62 - 2 ^ 30 - v - 1) else v - (2 ^ 62 - 2 ^ 30)) < 2 ^ 31  ⊢ v < 2 ^ 63 ∧ ↑(if v < 2 ^ 62 - 2 ^ 30 then 2 ^ 64 - 1 - (2 ^ 62 - 2 ^ 30 - v - 1) else v - (2 ^ 62 - 2 ^ 30)) - 2 ^ 30 = ↑v - 2 ^ 62 -/ split_ifs at l ⊢ <;> omega
    have : ((v - 2 ^ 62 : ℤ) : ZMod p) = T := by simp [h l]
    rw [e, Makes, noisy, if_pos a, this]
    --> ⊢ if p = 0 then ↑v - 2 ^ 62 = T else ↑(divisor i) * ↑T = ↑T
    split; subst p; exact this; /-> h✝ : ¬p = 0  ⊢ ↑(divisor i) * ↑T = ↑T -/ simp [a]
  --> a : ¬i = 0;  b : p = 0;  l : dither d j u (divisor i) v < 2 ^ 31
  --> ⊢ Makes p i T (refined (divisor i) z (randint d j (divisor i))) (↑(dither d j u (divisor i) v) - 2 ^ 30)
  · subst b
    --> h : Sums 0 v T;  hp : 0 < 2 ^ 26;  e : 0 = 0 → i ≠ 0 → u = z
    --> ⊢ Makes 0 i T (refined (divisor i) z (randint d j (divisor i))) (↑(dither d j u (divisor i) v) - 2 ^ 30)
    rw [e rfl a] at l ⊢
    --> l : dither d j z (divisor i) v < 2 ^ 31
    --> ⊢ Makes 0 i T (refined (divisor i) z (randint d j (divisor i))) (↑(dither d j z (divisor i) v) - 2 ^ 30)
    exact Total.dither h hz a l
  --> a : ¬i = 0;  b : ¬p = 0;  l : Code.residue p i v < 2 ^ 31
  --> ⊢ Makes p i T (refined (divisor i) z (randint d j (divisor i))) (↑(Code.residue p i v) - 2 ^ 30)
  have c := (ite_ne_right_iff.1 l.ne).1
  --> c : v < 2 ^ 63 ∧ divisor i % p * ((fun i => if p = 0 then 0 else powMod (p - 2) (divisor (if i < 64 then i else 64 * (i - 64)) % p) p) (i % 64) * (fun i => if p = 0 then 0 else powMod (p - 2) (divisor (if i < 64 then i else 64 * (i - 64)) % p) p) (i / 64 + 64) % p) % p = 1
  rw [Makes, if_neg b, Code.residue, if_pos c]
  generalize ite (p = 0) .. * _ % p = x at c ⊢
  --> x : ℕ;  c : v < 2 ^ 63 ∧ divisor i % p * x % p = 1
  --> ⊢ ↑(divisor i) * ↑(↑(v % p * x % p + 2 ^ 30 - 2 ^ 62 % p * x % p) - 2 ^ 30) = ↑T
  have k := congrArg (Nat.cast (R := ZMod p)) c.2
  --> k : ↑(divisor i % p * x % p) = ↑1
  rw [Nat.cast_sub ((Nat.mod_lt _ (by omega)).le.trans (by omega))]
  --> ⊢ ↑(divisor i) * ↑(↑(v % p * x % p + 2 ^ 30) - ↑(2 ^ 62 % p * x % p) - 2 ^ 30) = ↑T
  simp [h c.1] at k ⊢
  --> k : ↑(divisor i) * ↑x = 1
  --> ⊢ ↑(divisor i) * ((4611686018427387904 + ↑T) * ↑x + 1073741824 - 4611686018427387904 * ↑x - 1073741824) = ↑T
  linear_combination T * k

theorem quotient_lt (h : Code.quotient d p j z i v < 2 ^ 31) : v < 2 ^ 63 := by
  rw [Code.quotient] at h
  --> h : (if i = 0 then wsub (shrink p v) (2 ^ 62 - 2 ^ 30) else if p = 0 then dither d j z (divisor i) v else Code.residue p i v) < 2 ^ 31
  split_ifs at h
  --> h✝ : i = 0;  h : wsub (shrink p v) (2 ^ 62 - 2 ^ 30) < 2 ^ 31
  · by_contra! l
    --> l : 2 ^ 63 ≤ v  ⊢ False
    rw [shrink_eq, if_pos (.inr l), wsub_eq] at h
    --> h : (if v < 2 ^ 62 - 2 ^ 30 then 2 ^ 64 - 1 - (2 ^ 62 - 2 ^ 30 - v - 1) else v - (2 ^ 62 - 2 ^ 30)) < 2 ^ 31
    split at h <;> omega
  --> h✝¹ : ¬i = 0;  h✝ : p = 0;  h : dither d j z (divisor i) v < 2 ^ 31
  all_goals exact (ite_ne_right_iff.1 h.ne).1.1

theorem Sums.remainder (h : Sums p v T) (m : Makes p i T z (u - 2 ^ 30)) (l : v < 2 ^ 63 ∧ u < 2 ^ 31 ∧ divisor i < 2 ^ 33) :
    Sums p (if p = 0 then remainder v (divisor i) u else 2 ^ 62) (T + -divisor i * (u - 2 ^ 30)) := by
  unfold Makes at m
  --> m : if p = 0 then ↑u - 2 ^ 30 = noisy i T z else ↑(divisor i) * ↑(↑u - 2 ^ 30) = ↑T
  split_ifs at m ⊢ with p0
  --> p0 : p = 0;  m : ↑u - 2 ^ 30 = noisy i T z
  --> ⊢ Sums p (Numerics.remainder v (divisor i) u) (T + -↑(divisor i) * (↑u - 2 ^ 30))
  · subst p0
    --> h : Sums 0 v T  ⊢ Sums 0 (Numerics.remainder v (divisor i) u) (T + -↑(divisor i) * (↑u - 2 ^ 30))
    replace h : Total v T := h
    have := h l.1
    --> this : ↑v = 2 ^ 62 + T
    have := Nat.mul_le_mul_left (divisor i) l.2.1.le
    --> this : divisor i * u ≤ divisor i * 2 ^ 31
    refine Total.sums ?_
    --> ⊢ Total (Numerics.remainder v (divisor i) u) (T + -↑(divisor i) * (↑u - 2 ^ 30))
    rw [Total, Numerics.remainder, minus, neg_mul, mul_sub]
    split <;> omega
  --> p0 : ¬p = 0;  m : ↑(divisor i) * ↑(↑u - 2 ^ 30) = ↑T
  --> ⊢ Sums p (2 ^ 62) (T + -↑(divisor i) * (↑u - 2 ^ 30))
  · simp [Sums, ← m]

end
end R

end

section -- R.Cells


/-! Circuits that pass the checks: where their blocks are, and what their cells mean. -/
namespace R
open Finset Numerics
noncomputable section
variable {b c e g i k l m n r s u v w B C deep kind : ℕ}

theorem check_iff {p : Prop} {_ : Decidable p} : (if p then n else 1) = 0 ↔ p ∧ n = 0 := by grind
theorem checked {p : Prop} {_ : Decidable p} (h : (if p then n else 1) = 0) : p := (check_iff.1 h).1
theorem index_lt (hl : l < n) (hk : k < m) : l * m + k < n * m := by nlinarith
theorem index_eq (l) (h : k < m) : (l * m + k) / m = l ∧ (l * m + k) % m = k := (Nat.div_mod_unique h.pos).2 ⟨by ring, h⟩
theorem minus_add : bare% minus (n + m) n = m := by simp [minus]

abbrev Form := Option ℕ × ℕ →₀ ℤ

inductive Within (P : Option ℕ × ℕ → Prop) : ℕ → Form → Prop
  | zero {B : ℕ} : Within P B 0
  | single {t} : P t → Within P 1 (.single t 1)
  | smul {B : ℕ} {f} {c : ℤ} : Within P B f → Within P (c.natAbs * B) (c • f)
  | add {B C : ℕ} {f g : Form} : Within P B f → Within P C g → Within P (B + C) (f + g)

namespace Within
variable {P : Option ℕ × ℕ → Prop} {f : Form}

theorem mono (h : Within P B f) (l : B ≤ C) : Within P C f := by simpa [l] using h.add (zero (B := C - B))

theorem sum {B : ℕ → ℕ} {f : ℕ → Form} (h : ∀ i < n, Within P (B i) (f i)) : Within P (∑ i ∈ range n, B i) (∑ i ∈ range n, f i) := by
  induction n with
  --> h : ∀ i < 0, Within P (B i) (f i)  ⊢ Within P (∑ i ∈ range 0, B i) (∑ i ∈ range 0, f i)
  | zero => exact zero
  --> ih : (∀ i < n, Within P (B i) (f i)) → Within P (∑ i ∈ range n, B i) (∑ i ∈ range n, f i)
  --> h : ∀ i < n + 1, Within P (B i) (f i)
  --> ⊢ Within P (∑ i ∈ range (n + 1), B i) (∑ i ∈ range (n + 1), f i)
  | succ n ih => simpa only [sum_range_succ] using (ih fun i l => h i (by omega)).add (h n n.lt_add_one)

theorem congr {α} [CommRing α] {x y : _ → α} (h : Within P B f) (e : ∀ t, P t → x t = y t) : f.linearCombination ℤ x = f.linearCombination ℤ y := by
  induction h <;> simp [*]

end Within

def lanes (v h : ℕ) : ℤ := halfOf v h - 2 ^ 30

theorem Pair.of (h : v % 2 ^ 32 < 2 ^ 31 ∧ v < 2 ^ 63) : Pair v (lanes v) := ⟨_, v / 2 ^ 32, h.1, by omega, by omega, rfl, rfl⟩

def taps (b i : ℕ) : ℕ → ℤ := lanes (W (16 * b + (15 - i)))

theorem pair_W (w) : Pair (W w) (lanes (W w)) := .of (by rw [W, sealed, twoLanes]; /-> ⊢ (if o = 0 then rawWeight w % 2147483648 + 4294967296 * (rawWeight w / 4294967296 % 2147483648) else 0) % 2 ^ 32 < 2 ^ 31 ∧ (if o = 0 then rawWeight w % 2147483648 + 4294967296 * (rawWeight w / 4294967296 % 2147483648) else 0) < 2 ^ 63 -/ split <;> omega)

theorem massW_eq (h : n ≤ b) : massW b = massW (b - n) + ∑ e ∈ range n, ∑ i ∈ range 16, heft (W (16 * (b - (e + 1)) + (15 - i))) := by
  induction n with
  --> h : 0 ≤ b
  --> ⊢ massW b = massW (b - 0) + ∑ e ∈ range 0, ∑ i ∈ range 16, heft (W (16 * (b - (e + 1)) + (15 - i)))
  | zero => rfl
  --> ih : n ≤ b → massW b = massW (b - n) + ∑ e ∈ range n, ∑ i ∈ range 16, heft (W (16 * (b - (e + 1)) + (15 - i)))
  --> h : n + 1 ≤ b
  --> ⊢ massW b = massW (b - (n + 1)) + ∑ e ∈ range (n + 1), ∑ i ∈ range 16, heft (W (16 * (b - (e + 1)) + (15 - i)))
  | succ n ih => rw [ih (by omega), massW, if_neg (by omega), sum_range_succ_comm _ n, add_assoc]; /-> ⊢ massW (b - n - 1) + (sizeW (b - n - 1) + ∑ e ∈ range n, …) = massW (b - (n + 1)) + (∑ i ∈ range 16, heft (W (16 * (b - (n + 1)) + (15 - i))) + ∑ x ∈ range n, ∑ i ∈ range 16, heft (W (16 * (b - (x + 1)) + (15 - i)))) -/ kernel_rfl

def spot (b i h : ℕ) : ℕ := 32 * b + 2 * (15 - i) + h
abbrev blockOf (s : ℕ) : ℕ := segmentStart s + inSegment s

def groupForm (kind g l : ℕ) : Form := if kind = 0 then .single (none, laneOf g l) 1 else
  ∑ e ∈ range (lengthOf g), ∑ i ∈ range 16, ∑ h ∈ range 2, letI w := weightsOf g l / 16 - (e + 1);
    -(if kind = 1 then taps w i (1 - h) else 1) • .single (if kind = 1 then none else some (spot w i (1 - h)), spot (blockOf (sourceOf g) - (e + 1)) i h) 1

def cellForm (y l : ℕ) : Form :=
  ∑ u ∈ range (termCount y), (coefficient (lastTerm y - u) - 2 ^ 30 : ℤ) • .single (none, 32 * (blockOf (anchor y) + termOffset (lastTerm y - u)) + l) 1 +
  ∑ e ∈ range (groupCount y), signed (factorOf (groupAt y e) l) • groupForm (kindOf y) (groupAt y e) l

def divIndex (c m : ℕ) : ℕ := divisorOf (cellOf c (m / 32)) (m % 2)

def circuit (c : ℕ) : Circuit where
  blocks := circuitBlocks c
  pars := circuitPars c
  div m := divisor (divIndex c m)
  terms m := letI y := cellOf c (m / 32)
    if m % 2 = 0 ∨ double y = 0 then cellForm y (m % 32) else cellForm y (m % 32 - 1) + (-divisor (divisorOf y 0) : ℤ) • .single (none, m - 1) 1

def height (c m : ℕ) : ℕ := depth (cellOf c (m / 32)) - min (double (cellOf c (m / 32))) (1 - m % 2)

def Valid (c : ℕ) : Prop := ∀ i < circuitBlocks c, checkCell c i = 0

def laneAt (k r m : ℕ) : ℕ := 32 * blockAt k r (m / 32) + m % 32

theorem laneAt_eq (h : l < 32) : laneAt k r (32 * i + l) = 32 * blockAt k r i + l := by simp only [laneAt, mul_comm 32, index_eq i h]

theorem laneAt_spot (h : l ∈ range 2) : laneAt k r (spot b i l) = spot (blockAt k r b) i l := by simp only [spot, add_assoc]; /-> ⊢ laneAt k r (32 * b + (2 * (15 - i) + l)) = 32 * blockAt k r b + (2 * (15 - i) + l) -/ exact laneAt_eq (by grind)

namespace Valid
theorem same (V : Valid c) (h : i < circuitBlocks c) (a : startOf c i ≤ u) (b : u < startOf c i + extent c i) :
    u < circuitBlocks c ∧ startOf c u = startOf c i ∧ extent c u = extent c i := by
  have := (checked (V i h)).1
  --> this : startOf c i + inSegment (place (cellOf c i)) = i ∧ i < startOf c i + extent c i ∧ startOf c i + extent c i ≤ circuitBlocks c ∧ startOf c (startOf c i) = startOf c i ∧ extent c (startOf c i) = extent c i ∧ (i + 1 = startOf c i + extent c i ∨ startOf c (i + 1) = startOf c i ∧ extent c (i + 1) = extent c i)
  induction u, a using Nat.le_induction with
  --> b : startOf c i < startOf c i + extent c i
  --> ⊢ startOf c i < circuitBlocks c ∧ startOf c (startOf c i) = startOf c i ∧ extent c (startOf c i) = extent c i
  | base => omega
  --> ih : u < startOf c i + extent c i → u < circuitBlocks c ∧ startOf c u = startOf c i ∧ extent c u = extent c i
  --> b : u + 1 < startOf c i + extent c i
  --> ⊢ u + 1 < circuitBlocks c ∧ startOf c (u + 1) = startOf c i ∧ extent c (u + 1) = extent c i
  | succ u _ ih => have := (checked (V u (by omega))).1; /-> this : startOf c u + inSegment (place (cellOf c u)) = u ∧ u < startOf c u + extent c u ∧ startOf c u + extent c u ≤ circuitBlocks c ∧ startOf c (startOf c u) = startOf c u ∧ extent c (startOf c u) = extent c u ∧ (u + 1 = startOf c u + extent c u ∨ startOf c (u + 1) = startOf c u ∧ extent c (u + 1) = extent c u) -/ omega

theorem mem (V : Valid c) (h : i < circuitBlocks c) : startOf c i ≤ i ∧ i < startOf c i + extent c i ∧ startOf c i + extent c i ≤ circuitBlocks c := by
  have := (checked (V i h)).1; /-> this : startOf c i + inSegment (place (cellOf c i)) = i ∧ i < startOf c i + extent c i ∧ startOf c i + extent c i ≤ circuitBlocks c ∧ startOf c (startOf c i) = startOf c i ∧ extent c (startOf c i) = extent c i ∧ (i + 1 = startOf c i + extent c i ∨ startOf c (i + 1) = startOf c i ∧ extent c (i + 1) = extent c i) -/ omega

theorem within (V : Valid c) (h : m < 32 * circuitBlocks c) :
    Within (fun t => (∀ w ∈ t.1, w < 32 * circuitPars c) ∧ t.2 < m ∧ height c t.2 < height c m) (2 ^ 95) ((circuit c).terms m) := by
  obtain ⟨-, -, -, pos, -, count, mass, T, G⟩ := checked (V (m / 32) (by omega))
  --> pos : 0 < depth (cellOf c (m / 32)) - min (double (cellOf c (m / 32))) 1
  --> count : groupCount (cellOf c (m / 32)) ≤ 128
  --> mass : ∑ u ∈ range (termCount (cellOf c (m / 32))), (coefficient (lastTerm (cellOf c (m / 32)) - u) - 1073741824 + (1073741824 - coefficient (lastTerm (cellOf c (m / 32)) - u))) < 12884901888
  --> T : ∀ u < termCount (cellOf c (m / 32)), checkTerm c (m / 32) (depth (cellOf c (m / 32)) - min (double (cellOf c (m / 32))) 1) (anchor (cellOf c (m / 32))) (termOffset (lastTerm (cellOf c (m / 32)) - u)) = 0
  --> G : ∀ e < groupCount (cellOf c (m / 32)), checkGroup c (m / 32) (depth (cellOf c (m / 32)) - min (double (cellOf c (m / 32))) 1) (kindOf (cellOf c (m / 32))) (groupAt (cellOf c (m / 32)) e) = 0
  set P := fun t : Option ℕ × ℕ => (∀ w ∈ t.1, w < 32 * circuitPars c) ∧ t.2 < m ∧ height c t.2 < height c m
  --> ⊢ Within P (2 ^ 95) ((circuit c).terms m)
  have ok {u v w} (r : reads c (m / 32) (depth (cellOf c (m / 32)) - min (double (cellOf c (m / 32))) 1) u = 0) (e : v / 32 = u) (p : ∀ x ∈ w, x < 32 * circuitPars c) :
      P (w, v) := ⟨p, by have := checked r; simp only [height, e]; omega⟩
  suffices k : ∀ l < 32, Within P (2 ^ 34 + 128 * (2 ^ 48 * 2 ^ 34)) (cellForm (cellOf c (m / 32)) l) by
    --> k : ∀ l < 32, Within P (2 ^ 34 + 128 * (2 ^ 48 * 2 ^ 34)) (cellForm (cellOf c (m / 32)) l)
    have := (divisor_spec (divisorOf (cellOf c (m / 32)) 0)).2
    --> this : divisor (divisorOf (cellOf c (m / 32)) 0) < 2 ^ 56
    dsimp only [circuit]
    --> ⊢ Within P (2 ^ 95) (if m % 2 = 0 ∨ double (cellOf c (m / 32)) = 0 then cellForm (cellOf c (m / 32)) (m % 32) else cellForm (cellOf c (m / 32)) (m % 32 - 1) + -↑(divisor (divisorOf (cellOf c (m / 32)) 0)) • fun₀ | (none, m - 1) => 1)
    split
    --> h✝ : m % 2 = 0 ∨ double (cellOf c (m / 32)) = 0
    --> ⊢ Within P (2 ^ 95) (cellForm (cellOf c (m / 32)) (m % 32))
    · exact (k _ (by omega)).mono (by omega)
    --> h✝ : ¬(m % 2 = 0 ∨ double (cellOf c (m / 32)) = 0)  ⊢ Within P (2 ^ 95) (… + …)
    · exact ((k _ (by omega)).add (.smul (.single ⟨by simp, by simp only [height, show (m - 1) / 32 = m / 32 by omega]; omega⟩))).mono (by omega)
  refine fun l hl => .add (.mono (.sum fun u h => .smul (.single (ok (check_iff.1 (T u h)).2 (by unfold blockOf; omega) nofun))) ?_)
    (.mono (.sum (B := fun _ => 2 ^ 48 * 2 ^ 34) fun e h => ?_) (by simp; /-> l : ℕ;  hl : l < 32  ⊢ groupCount (cellOf c (m / 32)) * 4835703278458516698824704 ≤ 618970019642690137449562112 -/ omega))
  --> l : ℕ;  hl : l < 32
  --> ⊢ ∑ i ∈ range (termCount (cellOf c (m / 32))), (↑(coefficient (lastTerm (cellOf c (m / 32)) - i)) - 2 ^ 30).natAbs * 1 ≤ 2 ^ 34
  · exact (sum_le_sum fun _ _ => by omega).trans (mass.le.trans (by omega))
  --> l : ℕ;  hl : l < 32;  e : ℕ;  h : e < groupCount (cellOf c (m / 32))
  --> ⊢ Within P (2 ^ 48 * 2 ^ 34) (signed (factorOf (groupAt (cellOf c (m / 32)) e) l) • groupForm (kindOf (cellOf c (m / 32))) (groupAt (cellOf c (m / 32)) e) l)
  obtain ⟨a, b⟩ := checked (G e h)
  --> a : ∀ l < 32, factorOf (groupAt (cellOf c (m / 32)) e) l < 562949953421312 ∧ (if kindOf (cellOf c (m / 32)) = 0 then reads c (m / 32) (depth (cellOf c (m / 32)) - min (double (cellOf c (m / 32))) 1) (laneOf (groupAt (cellOf c (m / 32)) e) l / 32) else checkWeights c (kindOf (cellOf c (m / 32))) (lengthOf (groupAt (cellOf c (m / 32)) e)) (weightsOf (groupAt (cellOf c (m / 32)) e) l)) = 0
  obtain ⟨f, a⟩ := a l hl
  --> f : factorOf (groupAt (cellOf c (m / 32)) e) l < 562949953421312
  --> a : (if kindOf (cellOf c (m / 32)) = 0 then reads c (m / 32) (depth (cellOf c (m / 32)) - min (double (cellOf c (m / 32))) 1) (laneOf (groupAt (cellOf c (m / 32)) e) l / 32) else checkWeights c (kindOf (cellOf c (m / 32))) (lengthOf (groupAt (cellOf c (m / 32)) e)) (weightsOf (groupAt (cellOf c (m / 32)) e) l)) = 0
  generalize groupAt _ e = g, kindOf _ = kind at f a b ⊢
  --> g kind : ℕ;  f : factorOf g l < 562949953421312
  --> a : (if kind = 0 then reads c (m / 32) … (laneOf g l / 32) else checkWeights c kind (lengthOf g) (weightsOf g l)) = 0
  --> ⊢ Within P (2 ^ 48 * 2 ^ 34) (signed (factorOf g l) • groupForm kind g l)
  refine .mono (.smul (B := 2 ^ 34) ?_) (by obtain e | e := (factorOf g l).mod_two_eq_zero_or_one <;> simp only [signed, e] <;> omega)
  --> ⊢ Within P (2 ^ 34) (groupForm kind g l)
  rw [groupForm]
  --> ⊢ Within P (2 ^ 34) (if kind = 0 then fun₀ | (none, laneOf g l) => 1 else ∑ e ∈ range (lengthOf g), ∑ i ∈ range 16, ∑ h ∈ range 2, (-if kind = 1 then taps (weightsOf g l / 16 - (e + 1)) i (1 - h) else 1) • fun₀ | (if kind = 1 then none else some (spot (weightsOf g l / 16 - (e + 1)) i (1 - h)), spot (blockOf (sourceOf g) - (e + 1)) i h) => 1)
  split_ifs at a ⊢ with k0 k1
  --> k0 : kind = 0
  --> a : reads c (m / 32) (depth (cellOf c (m / 32)) - min (double (cellOf c (m / 32))) 1) (laneOf g l / 32) = 0
  --> ⊢ Within P (2 ^ 34) fun₀ | (none, laneOf g l) => 1
  · exact .mono (.single (ok a rfl nofun)) (by omega)
  --> k0 : ¬kind = 0;  a : checkWeights c kind (lengthOf g) (weightsOf g l) = 0;  k1 : kind = 1
  --> ⊢ Within P (2 ^ 34) (∑ x ∈ range (lengthOf g), ∑ x_1 ∈ range 16, ∑ x_2 ∈ range 2, -taps (weightsOf g l / 16 - (x + 1)) x_1 (1 - x_2) • fun₀ | (none, spot (blockOf (sourceOf g) - (x + 1)) x_1 x_2) => 1)
  all_goals
    obtain ⟨-, _, -, -, -, b⟩ := b.resolve_left k0
    obtain ⟨-, s, a⟩ := checked a
    simp only [k1, if_true, if_false] at a
    refine .mono (.sum fun e _ => .sum fun i _ => .sum fun h _ => .smul (.single
      (ok (b (lengthOf g - (e + 1)) (by omega)) (by unfold spot blockOf; omega) (by rintro _ ⟨⟩ <;> unfold spot <;> omega)))) ?_
  --> left✝ : lengthOf g ≤ inSegment (sourceOf g)
  --> b : ∀ u < lengthOf g, reads c (m / 32) (depth (cellOf c (m / 32)) - min (double (cellOf c (m / 32))) 1) (segmentStart (sourceOf g) + (inSegment (sourceOf g) - lengthOf g + u)) = 0
  --> s : lengthOf g ≤ weightsOf g l / 16
  --> a : lengthOf g ≤ 16 ∧ massW (weightsOf g l / 16) < massW (weightsOf g l / 16 - lengthOf g) + 12884901888
  --> ⊢ ∑ i ∈ range (lengthOf g), ∑ i_1 ∈ range 16, ∑ i_2 ∈ range 2, (-taps (weightsOf g l / 16 - (i + 1)) i_1 (1 - i_2)).natAbs * 1 ≤ 2 ^ 34
  · have := massW_eq s
    --> this : massW (weightsOf g l / 16) = massW (weightsOf g l / 16 - lengthOf g) + ∑ e ∈ range (lengthOf g), ∑ i ∈ range 16, heft (W (16 * (weightsOf g l / 16 - (e + 1)) + (15 - i)))
    grw [← show ∑ e ∈ range (lengthOf g), ∑ i ∈ range 16, heft (W (16 * (weightsOf g l / 16 - (e + 1)) + (15 - i))) ≤ 2 ^ 34 by omega]
    --> ⊢ … ≤ ∑ e ∈ range (lengthOf g), ∑ i ∈ range 16, heft (W (16 * (weightsOf g l / 16 - (e + 1)) + (15 - i)))
    gcongr
    --> a✝¹ : i✝ ∈ range (lengthOf g);  i : ℕ;  a✝ : i ∈ range 16
    --> ⊢ ∑ i_1 ∈ range 2, (-taps (weightsOf g l / 16 - (i✝ + 1)) i (1 - i_1)).natAbs * 1 ≤ heft (W (16 * (weightsOf g l / 16 - (i✝ + 1)) + (15 - i)))
    zify; /-> ⊢ ∑ x ∈ range 2, |(-taps (weightsOf g l / 16 - (i✝ + 1)) i (1 - x))| * 1 ≤ ↑(heft …) -/ simp [sum_range_succ_comm, (pair_W _).heft, taps]
  --> k1 : ¬kind = 1;  left✝ : lengthOf g ≤ inSegment (sourceOf g)
  --> b : ∀ u < lengthOf g, reads c (m / 32) (depth (cellOf c (m / 32)) - min (double (cellOf c (m / 32))) 1) (segmentStart (sourceOf g) + (inSegment (sourceOf g) - lengthOf g + u)) = 0
  --> s : lengthOf g ≤ weightsOf g l / 16;  a : lengthOf g ≤ 6 ∧ weightsOf g l / 16 ≤ circuitPars c
  --> ⊢ ∑ i ∈ range (lengthOf g), ∑ i ∈ range 16, ∑ i ∈ range 2, (-1).natAbs * 1 ≤ 2 ^ 34
  · simp; /-> ⊢ lengthOf g * 32 ≤ 17179869184 -/ omega

theorem total {α} [CommRing α] (V : Valid c) (h : m < 32 * circuitBlocks c) (π x : ℕ → α) :
    (circuit c).total π m x = ((circuit c).terms m).linearCombination ℤ fun t => t.1.elim 1 π * x t.2 :=
  (V.within h).congr fun ⟨w, _⟩ p => congrArg₂ _ (by cases w; rfl; exact cut_lt (p.1 _ rfl)) (cut_lt p.2.1)

variable (V : Valid (recCircuit k))
include V

theorem block (h : i < circuitBlocks (recCircuit k)) : blockAt k r i =
    recBase k + (recCount k * startOf (recCircuit k) i + (r * extent (recCircuit k) i + (i - startOf (recCircuit k) i))) := by
  rw [Nat.sub_eq_of_eq_add' (checked (V i h)).1.1.symm, ← add_assoc, ← add_assoc]; /-> ⊢ blockAt k r i = recBase k + … + r * extent (recCircuit k) i + inSegment (place (cellOf (recCircuit k) i)) -/ rfl

theorem top (hr : r < recCount k) (h : i < circuitBlocks (recCircuit k)) (l : startOf (recCircuit k) i + extent (recCircuit k) i ≤ n) :
    blockAt k r i < recBase k + recCount k * n := by
  have := V.mem h
  --> this : startOf (recCircuit k) i ≤ i ∧ i < startOf (recCircuit k) i + extent (recCircuit k) i ∧ startOf (recCircuit k) i + extent (recCircuit k) i ≤ circuitBlocks (recCircuit k)
  grw [V.block h, ← l, mul_add, add_lt_add_iff_left, add_lt_add_iff_left]
  --> ⊢ r * extent (recCircuit k) i + (i - startOf (recCircuit k) i) < recCount k * extent (recCircuit k) i
  exact index_lt hr (by omega)

theorem mono (hr : r < recCount k) (h : i < circuitBlocks (recCircuit k)) (l : u < i) : blockAt k r u < blockAt k r i := by
  have := V.mem h
  --> this : startOf (recCircuit k) i ≤ i ∧ i < startOf (recCircuit k) i + extent (recCircuit k) i ∧ startOf (recCircuit k) i + extent (recCircuit k) i ≤ circuitBlocks (recCircuit k)
  obtain a | a := le_or_gt (startOf (recCircuit k) i) u
  --> a : startOf (recCircuit k) i ≤ u
  · simp only [V.block, h, V.same h a (by omega)]; /-> ⊢ recBase k + (recCount k * startOf (recCircuit k) i + (r * extent (recCircuit k) i + (u - startOf (recCircuit k) i))) < recBase k + (recCount k * startOf (recCircuit k) i + (r * extent (recCircuit k) i + (i - startOf (recCircuit k) i))) -/ omega
  --> a : u < startOf (recCircuit k) i
  have := V.mem (l.trans h)
  --> this : startOf (recCircuit k) u ≤ u ∧ u < startOf (recCircuit k) u + extent (recCircuit k) u ∧ startOf (recCircuit k) u + extent (recCircuit k) u ≤ circuitBlocks (recCircuit k)
  have := V.same (l.trans h) (u := startOf (recCircuit k) i)
  --> this : startOf (recCircuit k) u ≤ startOf (recCircuit k) i → startOf (recCircuit k) i < … → startOf (recCircuit k) i < circuitBlocks (recCircuit k) ∧ startOf (recCircuit k) (startOf (recCircuit k) i) = startOf (recCircuit k) u ∧ extent (recCircuit k) (startOf (recCircuit k) i) = extent (recCircuit k) u
  have := V.same h le_rfl
  --> this : startOf (recCircuit k) i < startOf (recCircuit k) i + extent (recCircuit k) i → … ∧ … = startOf (recCircuit k) i ∧ … = extent (recCircuit k) i
  exact (V.top hr (l.trans h) (n := startOf (recCircuit k) i) (by omega)).trans_le (by simp [V.block h])

theorem lane_mono (hr : r < recCount k) (h : m < 32 * circuitBlocks (recCircuit k)) (l : u < m) : laneAt k r u < laneAt k r m := by
  obtain e | e := (Nat.div_le_div_right (c := 32) l.le).eq_or_lt
  --> e : u / 32 = m / 32
  · simp only [laneAt, e]; /-> ⊢ 32 * blockAt k r (m / 32) + u % 32 < 32 * blockAt k r (m / 32) + m % 32 -/ omega
  --> e : u / 32 < m / 32
  · have := V.mono hr (by omega) e; unfold laneAt; /-> this : blockAt k r (u / 32) < blockAt k r (m / 32)  ⊢ 32 * blockAt k r (u / 32) + u % 32 < 32 * blockAt k r (m / 32) + m % 32 -/ omega

theorem decode (hr : r < recCount k) (h : i < circuitBlocks (recCircuit k)) (l : blockAt k r i < 2 ^ 32) :
    copyAt k (blockAt k r i) = r ∧ localAt k (blockAt k r i) = i := by
  have m := V.mem h
  --> m : startOf (recCircuit k) i ≤ i ∧ i < startOf (recCircuit k) i + extent (recCircuit k) i ∧ startOf (recCircuit k) i + extent (recCircuit k) i ≤ circuitBlocks (recCircuit k)
  have same {u} := V.same (u := u) h
  --> same : ∀ {u : ℕ}, startOf (recCircuit k) i ≤ u → u < startOf (recCircuit k) i + extent (recCircuit k) i → u < circuitBlocks (recCircuit k) ∧ startOf (recCircuit k) u = startOf (recCircuit k) i ∧ extent (recCircuit k) u = extent (recCircuit k) i
  rw [V.block h] at l ⊢
  --> l : recBase k + (recCount k * startOf (recCircuit k) i + (r * extent (recCircuit k) i + (i - startOf (recCircuit k) i))) < 2 ^ 32
  --> ⊢ copyAt k (recBase k + (recCount k * startOf (recCircuit k) i + (r * extent (recCircuit k) i + (i - startOf (recCircuit k) i)))) = r ∧ localAt k (recBase k + (recCount k * startOf (recCircuit k) i + (r * extent (recCircuit k) i + (i - startOf (recCircuit k) i)))) = i
  generalize startOf _ i = s, extent _ i = e at *
  --> s e : ℕ;  l : recBase k + (recCount k * s + (r * e + (i - s))) < 2 ^ 32
  --> m : s ≤ i ∧ i < s + e ∧ s + e ≤ circuitBlocks (recCircuit k)
  --> same : ∀ {u : ℕ}, s ≤ u → u < s + e → u < circuitBlocks (recCircuit k) ∧ startOf (recCircuit k) u = s ∧ extent (recCircuit k) u = e
  --> ⊢ copyAt k (recBase k + (recCount k * s + (r * e + (i - s)))) = r ∧ localAt k (recBase k + (recCount k * s + (r * e + (i - s)))) = i
  obtain ⟨o, rfl⟩ := m.1.dest
  --> o : ℕ;  h : s + o < circuitBlocks (recCircuit k)
  --> l : recBase k + (recCount k * s + (r * e + (s + o - s))) < 2 ^ 32
  --> m : s ≤ s + o ∧ s + o < s + e ∧ s + e ≤ circuitBlocks (recCircuit k)
  --> ⊢ copyAt k (recBase k + (recCount k * s + (r * e + (s + o - s)))) = r ∧ localAt k (recBase k + (recCount k * s + (r * e + (s + o - s)))) = s + o
  rw [Nat.add_sub_cancel_left] at l ⊢
  --> l : recBase k + (recCount k * s + (r * e + o)) < 2 ^ 32
  --> ⊢ copyAt k (recBase k + (recCount k * s + (r * e + o))) = r ∧ localAt k (recBase k + (recCount k * s + (r * e + o))) = s + o
  have o1 : o < e := by omega
  replace same := same (le_self_add (b := (r * e + o) / recCount k)) (Nat.add_lt_add_left (Nat.div_lt_of_lt_mul (index_lt hr o1)) _)
  --> same : s + (r * e + o) / recCount k < circuitBlocks (recCircuit k) ∧ startOf (recCircuit k) (s + (r * e + o) / recCount k) = s ∧ extent (recCircuit k) (s + (r * e + o) / recCount k) = e
  unfold startOf extent at same
  --> same : … ∧ segmentStart (place (cellOf (recCircuit k) (s + (r * e + o) / recCount k))) = s ∧ segmentSize (place (cellOf (recCircuit k) (s + (r * e + o) / recCount k))) = e
  simp (disch := omega) only [copyAt, localAt, Numerics.within, segmentAt, since, minus_add, Nat.mod_eq_of_lt, Nat.mul_add_div hr.pos, same, index_eq r o1]
  --> ⊢ (if e < 2 then r * e + o else r) % 4294967296 = r ∧ (s + if e < 2 then 0 else o) = s + o
  have := Nat.le_mul_of_pos_right r o1.pos
  --> this : r ≤ r * e
  split
  --> h✝ : e < 2  ⊢ (r * e + o) % 4294967296 = r ∧ s + 0 = s + o
  · obtain rfl : e = 1 := by omega
    --> ⊢ (r * 1 + o) % 4294967296 = r ∧ s + 0 = s + o
    omega
  --> h✝ : ¬e < 2  ⊢ r % 4294967296 = r ∧ s + o = s + o
  · omega

theorem onto (h : b < recCount k * circuitBlocks (recCircuit k)) : ∃ r < recCount k, ∃ i < circuitBlocks (recCircuit k), recBase k + b = blockAt k r i := by
  replace h := Nat.div_lt_of_lt_mul h
  --> h : b / recCount k < circuitBlocks (recCircuit k)
  obtain ⟨lo, hi, -⟩ := V.mem h
  --> lo : startOf (recCircuit k) (b / recCount k) ≤ b / recCount k
  --> hi : b / recCount k < startOf (recCircuit k) (b / recCount k) + extent (recCircuit k) (b / recCount k)
  have same (u) := V.same (u := u) h
  --> same : ∀ (u : ℕ), startOf (recCircuit k) (b / recCount k) ≤ u → u < startOf (recCircuit k) (b / recCount k) + extent (recCircuit k) (b / recCount k) → u < circuitBlocks (recCircuit k) ∧ startOf (recCircuit k) u = startOf (recCircuit k) (b / recCount k) ∧ extent (recCircuit k) u = extent (recCircuit k) (b / recCount k)
  generalize startOf _ (b / _) = s, extent _ (b / _) = e at *
  --> s e : ℕ;  lo : s ≤ b / recCount k;  hi : b / recCount k < s + e
  --> same : ∀ (u : ℕ), s ≤ u → u < s + e → u < circuitBlocks (recCircuit k) ∧ startOf (recCircuit k) u = s ∧ extent (recCircuit k) u = e
  obtain ⟨x, rfl⟩ := ((Nat.mul_le_mul_left _ lo).trans (Nat.mul_div_le ..)).dest
  --> x : ℕ;  h : (recCount k * s + x) / recCount k < circuitBlocks (recCircuit k)
  --> lo : s ≤ (recCount k * s + x) / recCount k;  hi : (recCount k * s + x) / recCount k < s + e
  --> ⊢ ∃ r < recCount k, ∃ i < circuitBlocks (recCircuit k), recBase k + (recCount k * s + x) = blockAt k r i
  replace hi : x < recCount k * e := by linarith [Nat.lt_mul_of_div_lt (c := recCount k) hi (Nat.succ_pos _)]
  replace same := same (s + x % e) le_self_add (by simp [Nat.mod_lt _ (Nat.pos_of_lt_mul_left hi)])
  --> same : s + x % e < circuitBlocks (recCircuit k) ∧ startOf (recCircuit k) (s + x % e) = s ∧ extent (recCircuit k) (s + x % e) = e
  exact ⟨x / e, Nat.div_lt_of_lt_mul (by linarith), _, same.1, by simp [V.block, same, Nat.div_add_mod']⟩

theorem term (h : i < circuitBlocks (recCircuit k)) (t : checkTerm (recCircuit k) i deep s e = 0) :
    blockOf s + e < i ∧ blockAt k r (blockOf s + e) = home k r s + e * stride (recCount k) s := by
  obtain ⟨a, t⟩ := check_iff.1 t
  --> a : (startOf (recCircuit k) (segmentStart s + inSegment s + e) = segmentStart s + if segmentSize s = 1 then e else 0) ∧ extent (recCircuit k) (segmentStart s + inSegment s + e) = segmentSize s
  --> t : reads (recCircuit k) i deep (segmentStart s + inSegment s + e) = 0
  refine ⟨(checked t).1, ?_⟩
  --> ⊢ blockAt k r (blockOf s + e) = home k r s + e * stride (recCount k) s
  rw [V.block ((checked t).1.trans h), a.1, a.2, home, address, stride, mul_add, mul_comm e]
  --> ⊢ recBase k + ((recCount k * segmentStart s + recCount k * if segmentSize s = 1 then e else 0) + (r * segmentSize s + (segmentStart s + inSegment s + e - (segmentStart s + if segmentSize s = 1 then e else 0)))) = recBase k + recCount k * segmentStart s + r * segmentSize s + inSegment s + (if segmentSize s = 1 then recCount k else 1) * e
  split <;> omega

theorem group (h : i < circuitBlocks (recCircuit k)) (t : checkGroup (recCircuit k) i deep kind g = 0) (k0 : kind ≠ 0) : 0 < lengthOf g ∧
    recBase k + lengthOf g ≤ home k r (sourceOf g) ∧ blockOf (sourceOf g) - 1 < i ∧ ∀ e < lengthOf g, blockAt k r (blockOf (sourceOf g) - (e + 1)) = home k r (sourceOf g) - (e + 1) := by
  obtain ⟨_, _, _, a, b, t⟩ := (checked t).2.resolve_left k0
  --> left✝² : 0 < lengthOf g;  left✝¹ : lengthOf g ≤ inSegment (sourceOf g)
  --> left✝ : inSegment (sourceOf g) ≤ segmentSize (sourceOf g)
  --> a : startOf (recCircuit k) (segmentStart (sourceOf g)) = segmentStart (sourceOf g)
  --> b : extent (recCircuit k) (segmentStart (sourceOf g)) = segmentSize (sourceOf g)
  --> t : ∀ u < lengthOf g, reads (recCircuit k) i deep (segmentStart (sourceOf g) + (inSegment (sourceOf g) - lengthOf g + u)) = 0
  have := (checked (t (lengthOf g - 1) (by omega))).1
  --> this : segmentStart (sourceOf g) + (inSegment (sourceOf g) - lengthOf g + (lengthOf g - 1)) < i
  rw [home, address, blockOf]
  refine ⟨‹_›, by omega, by omega, fun e _ => ?_⟩
  --> e : ℕ;  x✝ : e < lengthOf g
  --> ⊢ blockAt k r (segmentStart (sourceOf g) + inSegment (sourceOf g) - (e + 1)) = recBase k + recCount k * segmentStart (sourceOf g) + r * segmentSize (sourceOf g) + inSegment (sourceOf g) - (e + 1)
  have := V.same (i := segmentStart (sourceOf g)) (u := segmentStart (sourceOf g) + inSegment (sourceOf g) - (e + 1)) (by omega) (by omega) (by omega)
  --> this : segmentStart (sourceOf g) + inSegment (sourceOf g) - (e + 1) < circuitBlocks (recCircuit k) ∧ startOf (recCircuit k) (segmentStart (sourceOf g) + inSegment (sourceOf g) - (e + 1)) = startOf (recCircuit k) (segmentStart (sourceOf g)) ∧ extent (recCircuit k) (segmentStart (sourceOf g) + inSegment (sourceOf g) - (e + 1)) = extent (recCircuit k) (segmentStart (sourceOf g))
  simp only [V.block, this, a, b]
  --> ⊢ recBase k + (… + (r * segmentSize (sourceOf g) + (segmentStart (sourceOf g) + inSegment (sourceOf g) - (e + 1) - segmentStart (sourceOf g)))) = recBase k + recCount k * segmentStart (sourceOf g) + r * segmentSize (sourceOf g) + inSegment (sourceOf g) - (e + 1)
  omega

end Valid

end
end R

end

section -- R.Machine


/-! Unless a lane overflows, the machine does exact integer arithmetic. -/
namespace R
open Finset Numerics Chance
noncomputable section
variable {d : Draw} {a b c g i j k l m n p r t u w y B deep : ℕ}

class Sane : Prop where
  bell : isBell = 0
  cells : ∀ u < circuitCount, Valid (circuitAt u)

theorem valid [Sane] (h : listed c = 0) : Valid c := (checked h).2 ▸ Sane.cells _ (checked h).1

/-- `b` is block `i` of copy `r` in the record `k`. -/
structure Node (j k r i b : ℕ) : Prop where
  valid : Valid (recCircuit k)
  copy : r < recCount k
  lt : i < circuitBlocks (recCircuit k)
  eq : blockAt k r i = b
  pars : 0 < recBase k ∧ 0 < recFrom k ∧ recFrom k + circuitPars (recCircuit k) ≤ b
  guard : ∀ w < circuitPars (recCircuit k), guarded j (recFrom k + w) ≠ 0

theorem Node.before (N : Node j k r i b) (h : u < i) : blockAt k r u < b := N.eq ▸ N.valid.mono N.copy N.lt h

structure Laid (j k b : ℕ) : Prop where
  source : recCircuit k = 3 → recBase k + since k b = b ∧ recFrom k + recSize k ≤ b ∧ recY k < 2 ^ 58
  node : recCircuit k ≠ 3 → Node j k (copyAt k b) (localAt k b) b

def Layout (j B : ℕ) : Prop := B < 2 ^ 32 ∧ ∀ b < B, Laid j (recordAt j b) b

theorem record_eq (p : placed j a n = 0) (h : a ≤ b ∧ b < a + n) : recordAt j b = recordAt j a := by
  rw [← checked ((placed_eq ..).symm.trans p) (b - a) (by omega), Nat.add_sub_cancel' h.1]

theorem layout [Sane] (h : laidOut t = 0) : Layout (layoutOf t) (blocks t) := by
  obtain ⟨l, h⟩ := check_iff.1 h
  --> l : blocks t < 4294967296;  h : checkLayout recordWords (layoutOf t) 0 (blocks t) = 0
  refine ⟨l, fun b hb => ?_⟩
  --> b : ℕ;  hb : b < blocks t  ⊢ Laid (layoutOf t) (recordAt (layoutOf t) b) b
  suffices ∀ fuel j a, checkLayout fuel j a (blocks t) = 0 → a ≤ b → Laid j (recordAt j b) b from this _ _ _ h b.zero_le
  --> ⊢ ∀ (fuel j a : ℕ), checkLayout fuel j a (blocks t) = 0 → a ≤ b → Laid j (recordAt j b) b
  intro fuel j a h le
  --> fuel j a : ℕ;  h : checkLayout fuel j a (blocks t) = 0;  le : a ≤ b
  induction fuel generalizing a with rw [checkLayout, if_neg (by omega)] at h
  --> h : (if 0 = 0 then 1 else checkRecord j (recordAt j a) a (records (recordAt j a) / 4294967296 - (j + a)) + checkLayout (0 - 1) j (a + (records (recordAt j a) / 4294967296 - (j + a))) (blocks t)) = 0
  | zero => cases h
  | succ fuel ih =>
  --> ih : ∀ (a : ℕ), checkLayout fuel j a (blocks t) = 0 → a ≤ b → Laid j (recordAt j b) b
  --> h : (if fuel + 1 = 0 then 1 else checkRecord j (recordAt j a) a (records (recordAt j a) / 4294967296 - (j + a)) + checkLayout (fuel + 1 - 1) j (a + (records (recordAt j a) / 4294967296 - (j + a))) (blocks t)) = 0
  obtain ⟨h, k⟩ := Nat.add_eq_zero_iff.1 ((if_neg fuel.succ_ne_zero).symm.trans h)
  --> h : checkRecord j (recordAt j a) a (records (recordAt j a) / 4294967296 - (j + a)) = 0
  --> k : checkLayout (fuel + 1 - 1) j (a + (records (recordAt j a) / 4294967296 - (j + a))) (blocks t) = 0
  generalize _ - (j + a) = n at h k
  --> n : ℕ;  h : checkRecord j (recordAt j a) a n = 0
  --> k : checkLayout (fuel + 1 - 1) j (a + n) (blocks t) = 0
  obtain c | c := le_or_gt (a + n) b
  --> c : a + n ≤ b
  · exact ih _ k c
  --> c : b < a + n
  obtain ⟨⟨base, h⟩, p⟩ := check_iff.1 h
  --> p : placed j a n = 0;  base : recBase (recordAt j a) ≤ a
  rw [record_eq p ⟨le, c⟩]
  --> ⊢ Laid j (recordAt j a) b
  obtain ⟨b, rfl⟩ := (base.trans le).dest
  --> hb : recBase (recordAt j a) + b < blocks t
  --> ih : ∀ (a_1 : ℕ), checkLayout fuel j a_1 (blocks t) = 0 → a_1 ≤ recBase (recordAt j a) + b → Laid j (recordAt j (recBase (recordAt j a) + b)) (recBase (recordAt j a) + b)
  --> le : a ≤ recBase (recordAt j a) + b;  c : recBase (recordAt j a) + b < a + n
  --> ⊢ Laid j (recordAt j a) (recBase (recordAt j a) + b)
  refine ⟨fun e => ?_, fun e => ?_⟩
  --> e : recCircuit (recordAt j a) = 3
  --> ⊢ recBase (recordAt j a) + since (recordAt j a) (recBase (recordAt j a) + b) = recBase (recordAt j a) + b ∧ recFrom (recordAt j a) + recSize (recordAt j a) ≤ recBase (recordAt j a) + b ∧ recY (recordAt j a) < 2 ^ 58
  · rw [if_pos e] at h; rw [since, minus_add]; /-> h : recFrom (recordAt j a) + recSize (recordAt j a) ≤ a ∧ recY (recordAt j a) < 288230376151711744  ⊢ recBase (recordAt j a) + b % 4294967296 = recBase (recordAt j a) + b ∧ … -/ omega
  --> e : recCircuit (recordAt j a) ≠ 3
  --> ⊢ Node j (recordAt j a) (copyAt (recordAt j a) (recBase (recordAt j a) + b)) (localAt (recordAt j a) (recBase (recordAt j a) + b)) (recBase (recordAt j a) + b)
  obtain ⟨V, _, _, _, _, g⟩ := (if_neg e).mp h
  --> V : listed (recCircuit (recordAt j a)) = 0;  left✝³ : 0 < recBase (recordAt j a)
  --> left✝² : a + n ≤ recBase (recordAt j a) + recCount (recordAt j a) * circuitBlocks (recCircuit (recordAt j a))
  --> left✝¹ : 0 < recFrom (recordAt j a)
  --> left✝ : recFrom (recordAt j a) + circuitPars (recCircuit (recordAt j a)) ≤ a
  --> g : ∀ w < circuitPars (recCircuit (recordAt j a)), guarded j (recFrom (recordAt j a) + w) ≠ 0
  obtain ⟨r, hr, i, hi, e⟩ := (valid V).onto (b := b) (by omega)
  --> r : ℕ;  hr : r < recCount (recordAt j a);  i : ℕ;  hi : i < circuitBlocks (recCircuit (recordAt j a))
  --> e : recBase (recordAt j a) + b = blockAt (recordAt j a) r i
  simp only [e, (valid V).decode hr hi (by omega)]
  --> ⊢ Node j (recordAt j a) r i (blockAt (recordAt j a) r i)
  exact ⟨valid V, hr, hi, rfl, by omega, g⟩

def area {α : Type} [Zero α] (b n : ℕ) (x : ℕ → α) : ℕ → α := cut (32 * n) fun m => x (32 * b + m)

theorem area_known (h : n ≤ a - b) : Known (32 * a) (area b n) := fun _ _ e => cut_eq.2 fun _ _ => cut_eq.1 e _ (by omega)

section
variable (d : Draw) (j k l m p : ℕ) (x : ℕ → ℤ)

abbrev recOf := recordAt j (m / 32)
abbrev localOf := 32 * localAt (recOf j m) (m / 32) + m % 32
abbrev copyOf := copyAt (recOf j m) (m / 32)
def indexAt := divIndex (recCircuit (recOf j m)) (localOf j m)
def totalAt := (circuit (recCircuit (recOf j m))).total (fun w => x (32 * recFrom (recOf j m) + w)) (localOf j m) fun u => x (laneAt (recOf j m) (copyOf j m) u)
def ampAt := if l < 32 * recRows k then 0 else recY k

def sourceAt (z : ℕ) : ℤ :=
  area (recFrom k) (recSize k) x (if recX k = 0 then l else pick (recX k) l) + (if ampAt k l = 0 ∧ l = 0 then recOp k else 0 : ℕ) + ampAt k l * kick z

def process : Process where
  N m := 128 * divisor (indexAt j m) * 2 ^ 24
  f m x := if recCircuit (recOf j m) = 3 then sourceAt (recOf j m) (m - 32 * recBase (recOf j m)) x else noisy (indexAt j m) (totalAt j m x)
  pos m := by simp [divisor_pos]

def bitsAt := randint d (3 * wordOf m) (2 ^ 62) / (2 ^ 31) ^ (m % 2) % 2 ^ 31
def seedAt := refined (divisor (indexAt j m)) (bitsAt d m) (randint d (3 * wordOf m + (m % 2 + 1)) (divisor (indexAt j m)))

def lane (m : ℕ) : ℤ := lanes (memory d j p (wordOf m)) m
def past (n a : ℕ) := if a < n then memory d j p a else failed

end

theorem Layout.known (L : Layout j B) (h : m < 32 * B) : Known m ((process j).f m) := fun x y e => by
  --> ⊢ (process j).f m x = (process j).f m y
  obtain ⟨s, N⟩ := L.2 (m / 32) (by omega)
  --> s : recCircuit (recordAt j (m / 32)) = 3 → recBase (recordAt j (m / 32)) + since (recordAt j (m / 32)) (m / 32) = m / 32 ∧ recFrom (recordAt j (m / 32)) + recSize (recordAt j (m / 32)) ≤ m / 32 ∧ recY (recordAt j (m / 32)) < 2 ^ 58
  --> N : recCircuit (recordAt j (m / 32)) ≠ 3 → Node j (recordAt j (m / 32)) (copyAt (recordAt j (m / 32)) (m / 32)) (localAt (recordAt j (m / 32)) (m / 32)) (m / 32)
  refine ite_congr rfl (fun c => funext fun _ => ?_) fun c => congrArg _ ?_
  --> c : recCircuit (recOf j m) = 3
  --> ⊢ sourceAt (recOf j m) (m - 32 * recBase (recOf j m)) x x✝ = sourceAt (recOf j m) (m - 32 * recBase (recOf j m)) y x✝
  · rw [sourceAt, area_known (Nat.le_sub_of_add_le' (s c).2.1) x y (cut_mono e (by omega))]; /-> ⊢ area (recFrom (recordAt j (m / 32))) (recSize (recordAt j (m / 32))) y (if recX (recOf j m) = 0 then m - 32 * recBase (recOf j m) else pick (recX (recOf j m)) (m - 32 * recBase (recOf j m))) + ↑(if ampAt (recOf j m) (m - 32 * recBase (recOf j m)) = 0 ∧ m - 32 * recBase (recOf j m) = 0 then recOp (recOf j m) else 0) + ↑(ampAt (recOf j m) (m - 32 * recBase (recOf j m))) * kick x✝ = … -/ rfl
  --> c : ¬recCircuit (recOf j m) = 3  ⊢ totalAt j m x = totalAt j m y
  obtain ⟨V, r, i, b, _, -⟩ := N c
  --> V : Valid (recCircuit (recordAt j (m / 32)))
  --> r : copyAt (recordAt j (m / 32)) (m / 32) < recCount (recordAt j (m / 32))
  --> i : localAt (recordAt j (m / 32)) (m / 32) < circuitBlocks (recCircuit (recordAt j (m / 32)))
  --> b : blockAt (recordAt j (m / 32)) (copyAt (recordAt j (m / 32)) (m / 32)) (localAt (recordAt j (m / 32)) (m / 32)) = m / 32
  --> pars✝ : 0 < recBase (recordAt j (m / 32)) ∧ 0 < recFrom (recordAt j (m / 32)) ∧ recFrom (recordAt j (m / 32)) + circuitPars (recCircuit (recordAt j (m / 32))) ≤ m / 32
  have l : localOf j m < 32 * circuitBlocks (recCircuit (recOf j m)) := by simp only [localOf, recOf]; /-> ⊢ 32 * localAt (recordAt j (m / 32)) (m / 32) + m % 32 < 32 * circuitBlocks (recCircuit (recordAt j (m / 32))) -/ omega
  simp only [totalAt, V.total l]
  --> ⊢ (Finsupp.linearCombination ℤ fun t => (t.1.elim 1 fun w => x (32 * recFrom (recOf j m) + w)) * x (laneAt (recOf j m) (copyOf j m) t.2)) ((circuit (recCircuit (recordAt j (m / 32)))).terms (localOf j m)) = (Finsupp.linearCombination ℤ fun t => (t.1.elim 1 fun w => y (32 * recFrom (recOf j m) + w)) * y (laneAt (recOf j m) (copyOf j m) t.2)) ((circuit (recCircuit (recordAt j (m / 32)))).terms (localOf j m))
  refine (V.within l).congr fun ⟨w, u⟩ p => congrArg₂ _ ?_ (cut_eq.1 e _ ((V.lane_mono r l p.2.1).trans_eq ?_))
  --> x✝ : Option ℕ × ℕ;  w : Option ℕ;  u : ℕ
  --> p : (∀ w_1 ∈ (w, u).1, w_1 < 32 * circuitPars (recCircuit (recordAt j (m / 32)))) ∧ (w, u).2 < localOf j m ∧ height (recCircuit (recordAt j (m / 32))) (w, u).2 < height (recCircuit (recordAt j (m / 32))) (localOf j m)
  --> ⊢ ((w, u).1.elim 1 …) = (w, u).1.elim 1 …
  · cases w; rfl; /-> p : (∀ w ∈ (some val✝, u).1, w < …) ∧ (some val✝, u).2 < localOf j m ∧ height (recCircuit (recordAt j (m / 32))) (some val✝, u).2 < …  ⊢ ((some val✝, u).1.elim 1 …) = (some val✝, u).1.elim 1 … -/ exact cut_eq.1 e _ (by have := p.1 _ rfl; unfold recOf; /-> this : val✝ < 32 * circuitPars (recCircuit (recordAt j (m / 32)))  ⊢ 32 * recFrom (recordAt j (m / 32)) + val✝ < m -/ omega)
  --> x✝ : Option ℕ × ℕ;  w : Option ℕ;  u : ℕ
  --> p : (∀ w_1 ∈ (w, u).1, w_1 < 32 * circuitPars (recCircuit (recordAt j (m / 32)))) ∧ (w, u).2 < localOf j m ∧ height (recCircuit (recordAt j (m / 32))) (w, u).2 < height (recCircuit (recordAt j (m / 32))) (localOf j m)
  --> ⊢ laneAt (recordAt j (m / 32)) (copyAt (recordAt j (m / 32)) (m / 32)) (localOf j m) = m
  · rw [laneAt_eq (by omega), b, Nat.div_add_mod]

/-- Lane `l` is lane `u` of copy `r` of the circuit `c`, whose lanes are at `T`. -/
structure Placed (j par l r c u : ℕ) (T : ℕ → ℕ) : Prop where
  node : recCircuit (recOf j l) ≠ 3
  copy : copyOf j l = r
  index : indexAt j l = divIndex c u
  total (x) : totalAt j l x = (circuit c).total (fun w => x (32 * par + w)) u fun i => x (T i)

/-- The lanes of `L` rows, which each have `n` inputs, and `m` outputs after `a` blocks. -/
structure Copies (L n a m base : ℕ) (T : ℕ → ℕ → ℕ) : Prop where
  size : n % 32 = 0 ∧ 0 < n ∧ 0 < m ∧ n ≤ 32 * a
  inp (r : ℕ) : ∀ u < n, T r u = 32 * base + (r * n + u)
  out (r : ℕ) : ∀ u < m, T r (32 * a + u) = 32 * (base + L * a) + (r * m + u)
  mono : ∀ r < L, ∀ u < 32 * a + m, ∀ i < u, T r i < T r u

theorem Copies.mem {T} (C : Copies l n a m b T) (hr : r < l) (h : u < 32 * a + m) : 32 * b ≤ T r u ∧ T r u < 32 * (b + l * a) + l * m := by
  have k {u i} (h) (l : i ≤ u) : T r i ≤ T r u := l.eq_or_lt.elim (· ▸ le_rfl) (C.mono r hr u h i · |>.le)
  obtain ⟨-, n0, m0, -⟩ := C.size
  --> n0 : 0 < n;  m0 : 0 < m
  have l := Nat.sub_one_lt m0.ne'
  --> C : Copies l✝ n a m b T;  hr : r < l✝;  l : m - 1 < m
  --> ⊢ 32 * b ≤ T r u ∧ T r u < 32 * (b + l✝ * a) + l✝ * m
  have := C.inp r 0 n0 ▸ k h u.zero_le
  --> this : 32 * b + (r * n + 0) ≤ T r u
  have := C.out r _ l ▸ k (i := u) (Nat.add_lt_add_left l _) (by omega)
  --> this : T r u ≤ 32 * (b + l✝ * a) + (r * m + (m - 1))
  have := index_lt hr l
  --> this : r * m + (m - 1) < l✝ * m
  omega

theorem copies_spec [Sane] (h : copies j c n m l p b = 0) : ∃ T, Copies l (32 * n) (circuitBlocks c - m) (32 * m) b T ∧
    ∀ r < l, ∀ u < 32 * circuitBlocks c, 32 * n ≤ u → T r u < 2 ^ 37 → Placed j p (T r u) r c u (T r) := by
  obtain ⟨⟨V, c3, e, n0, m0, le, x, s, y⟩, q⟩ := check_iff.1 h
  --> q : placed j (b + l * n) (l * (circuitBlocks c - n)) = 0;  V : listed c = 0;  c3 : c ≠ 3
  --> e : recCircuit (recordAt j (b + l * n)) = c ∧ recBase (recordAt j (b + l * n)) = b ∧ recCount (recordAt j (b + l * n)) = l ∧ recFrom (recordAt j (b + l * n)) = p
  --> n0 : 0 < n;  m0 : 0 < m;  le : n + m ≤ circuitBlocks c;  x : extent c 0 = n
  --> s : startOf c (circuitBlocks c - m) = circuitBlocks c - m;  y : extent c (circuitBlocks c - m) = m
  replace q {u} := record_eq (b := u) q
  --> q : ∀ {u : ℕ}, b + l * n ≤ u ∧ u < b + l * n + l * (circuitBlocks c - n) → recordAt j u = recordAt j (b + l * n)
  replace V := valid V
  --> V : Valid c
  generalize recordAt j (b + _) = k at e q
  --> k : ℕ;  e : recCircuit k = c ∧ recBase k = b ∧ recCount k = l ∧ recFrom k = p
  --> q : ∀ {u : ℕ}, b + l * n ≤ u ∧ u < b + l * n + l * (circuitBlocks c - n) → recordAt j u = k
  obtain ⟨rfl, rfl, rfl, rfl⟩ := e
  --> c3 : recCircuit k ≠ 3;  le : n + m ≤ circuitBlocks (recCircuit k);  x : extent (recCircuit k) 0 = n
  --> s : startOf (recCircuit k) (circuitBlocks (recCircuit k) - m) = circuitBlocks (recCircuit k) - m
  --> y : extent (recCircuit k) (circuitBlocks (recCircuit k) - m) = m;  V : Valid (recCircuit k)
  --> q : ∀ {u : ℕ}, recBase k + recCount k * n ≤ u ∧ u < recBase k + recCount k * n + recCount k * (circuitBlocks (recCircuit k) - n) → recordAt j u = k
  --> h : copies j (recCircuit k) n m (recCount k) (recFrom k) (recBase k) = 0
  --> ⊢ ∃ T, Copies (recCount k) (32 * n) (circuitBlocks (recCircuit k) - m) (32 * m) (recBase k) T ∧ ∀ r < recCount k, ∀ u < 32 * circuitBlocks (recCircuit k), 32 * n ≤ u → T r u < 2 ^ 37 → Placed j (recFrom k) (T r u) r (recCircuit k) u (T r)
  have z := Nat.le_zero.1 (V.mem (by omega)).1
  --> z : startOf (recCircuit k) 0 = 0
  have first {u} (h : u < n) := V.same (i := 0) (u := u) (by omega) (by omega) (by omega)
  --> first : ∀ {u : ℕ}, u < n → u < circuitBlocks (recCircuit k) ∧ startOf (recCircuit k) u = startOf (recCircuit k) 0 ∧ extent (recCircuit k) u = extent (recCircuit k) 0
  refine ⟨laneAt k, ⟨by omega, fun r u _ => ?_, fun r u _ => ?_, fun r a u _ _ => V.lane_mono a (by omega)⟩, fun r hr u _ _ l => ?_⟩
  --> r u : ℕ;  x✝ : u < 32 * n  ⊢ laneAt k r u = 32 * recBase k + (r * (32 * n) + u)
  · simp only [laneAt, V.block, first (u := u / 32) (by omega), z, x, mul_left_comm r]; /-> ⊢ 32 * (recBase k + (recCount k * 0 + (r * n + (u / 32 - 0)))) + u % 32 = 32 * recBase k + (32 * (r * n) + u) -/ omega
  --> r u : ℕ;  x✝ : u < 32 * m
  --> ⊢ laneAt k r (32 * (circuitBlocks (recCircuit k) - m) + u) = 32 * (recBase k + recCount k * (circuitBlocks (recCircuit k) - m)) + (r * (32 * m) + u)
  · simp only [laneAt, V.block, V.same (i := circuitBlocks (recCircuit k) - m) (u := (32 * (circuitBlocks (recCircuit k) - m) + u) / 32) (by omega) (by omega) (by omega),
      s, y, mul_left_comm r]; /-> ⊢ 32 * (recBase k + (… + (r * m + ((32 * (circuitBlocks (recCircuit k) - m) + u) / 32 - (circuitBlocks (recCircuit k) - m))))) + (32 * (circuitBlocks (recCircuit k) - m) + u) % 32 = 32 * (recBase k + recCount k * (circuitBlocks (recCircuit k) - m)) + (32 * (r * m) + u) -/ omega
  --> r : ℕ;  hr : r < recCount k;  u : ℕ;  x✝¹ : u < 32 * circuitBlocks (recCircuit k);  x✝ : 32 * n ≤ u
  --> l : laneAt k r u < 2 ^ 37  ⊢ Placed j (recFrom k) (laneAt k r u) r (recCircuit k) u (laneAt k r)
  have i : u / 32 < circuitBlocks (recCircuit k) := by omega
  have e : laneAt k r u / 32 = blockAt k r (u / 32) ∧ laneAt k r u % 32 = u % 32 := by unfold laneAt; /-> ⊢ (32 * blockAt k r (u / 32) + u % 32) / 32 = blockAt k r (u / 32) ∧ (32 * blockAt k r (u / 32) + u % 32) % 32 = u % 32 -/ omega
  have mem := V.mem i
  --> mem : startOf (recCircuit k) (u / 32) ≤ u / 32 ∧ u / 32 < startOf (recCircuit k) (u / 32) + extent (recCircuit k) (u / 32) ∧ startOf (recCircuit k) (u / 32) + extent (recCircuit k) (u / 32) ≤ circuitBlocks (recCircuit k)
  replace h := @q (blockAt k r (u / 32)) ⟨?_, by rw [add_assoc, ← mul_add]; /-> ⊢ blockAt k r (u / 32) < recBase k + recCount k * (n + (circuitBlocks (recCircuit k) - n)) -/ exact V.top hr i (by omega)⟩
  --> h : recordAt j (blockAt k r (u / 32)) = k
  · constructor <;> simp only [totalAt, indexAt, copyOf, localOf, recOf, e, h, V.decode hr i (by omega), Nat.div_add_mod, implies_true, ne_eq, c3, not_false_iff]
  --> ⊢ recBase k + recCount k * n ≤ blockAt k r (u / 32)
  · grw [V.block i, ← le_self_add (b := r * _ + _), show n ≤ startOf (recCircuit k) (u / 32) by
      have := V.same i le_rfl; have := @first (startOf (recCircuit k) (u / 32)); omega]

theorem seeds {g : Draw → ℝ} {F} (F0 : ∀ x, 0 ≤ F x)
    (run : ∀ d, 0 < g d → ∃ x, (∀ l < 32 * B, x l = (process j).f l (cut l x) (seedAt d j l)) ∧ g d ≤ F (cut (32 * B) x)) : Below g ((process j).ex 0 (32 * B) F 0) := by
  let first n := n / 17 * 32 + (n % 17 - 1) * 2
  let N n u := if n % 17 = 0 then 1 else if u = 0 then 2 ^ 62 else divisor (indexAt j (first n + (u - 1)))
  refine Process.below (N := fun l => N (l / 3) (l % 3)) (m := 51 * B) F0 (fun _ => by simp only [N]; split_ifs <;> simp [divisor_pos]) (fun d l => ?_) ?_ (fun d e h l _ => ?_) run
  --> d : Draw;  l : ℕ  ⊢ seedAt d j l < (process j).N l
  · have := randint_lt d (3 * wordOf l + (l % 2 + 1)) (divisor_pos (indexAt j l))
    --> this : randint d (3 * wordOf l + (l % 2 + 1)) (divisor (indexAt j l)) < divisor (indexAt j l)
    have := Nat.mul_le_mul_left (divisor (indexAt j l)) (show bitsAt d l % 128 ≤ 127 by omega)
    --> this : divisor (indexAt j l) * (bitsAt d l % 128) ≤ divisor (indexAt j l) * 127
    have : bitsAt d l < 2 ^ 31 := Nat.mod_lt _ (by simp)
    simp only [seedAt, refined, process]; /-> ⊢ bitsAt d l / 128 + 2 ^ 24 * (randint d (3 * wordOf l + (l % 2 + 1)) (divisor (indexAt j l)) + divisor (indexAt j l) * (bitsAt d l % 128)) < 128 * divisor (indexAt j l) * 2 ^ 24 -/ omega
  --> ⊢ ∏ l ∈ range (51 * B), N (l / 3) (l % 3) = ∏ l ∈ range (32 * B), (process j).N l
  · have k (f : ℕ → ℕ) (a b) : ∏ i ∈ range (b * a), f i = ∏ i ∈ range a, ∏ j ∈ range b, f (i * b + j) := mul_comm a b ▸ sum_range_mul (M := Additive ℕ) f a b
    rw [k _ B, k _ B]
    --> ⊢ ∏ i ∈ range B, ∏ j ∈ range 51, N ((i * 51 + j) / 3) ((i * 51 + j) % 3) = ∏ i ∈ range B, ∏ j_1 ∈ range 32, (process j).N (i * 32 + j_1)
    refine prod_congr rfl fun b _ => ?_
    --> b : ℕ;  x✝ : b ∈ range B
    --> ⊢ ∏ j ∈ range 51, N ((b * 51 + j) / 3) ((b * 51 + j) % 3) = ∏ j_1 ∈ range 32, (process j).N (b * 32 + j_1)
    rw [k _ 17 3, k _ 16 2, prod_congr rfl fun w _ => prod_congr rfl (g := N (b * 17 + w)) fun u _ => congrArg₂ N (by grind only [mem_range]) (by grind only [mem_range]), prod_range_succ']
    --> ⊢ (∏ k ∈ range 16, (range 3).prod (N (b * 17 + (k + 1)))) * (range 3).prod (N (b * 17 + 0)) = ∏ i ∈ range 16, ∏ j_1 ∈ range 2, (process j).N (b * 32 + (i * 2 + j_1))
    refine (congrArg₂ _ (prod_congr rfl fun w h => ?_) (by simp [N])).trans (mul_one _)
    --> w : ℕ;  h : w ∈ range 16
    --> ⊢ (range 3).prod (N (b * 17 + (w + 1))) = ∏ j_1 ∈ range 2, (process j).N (b * 32 + (w * 2 + j_1))
    simp only [N, first, index_eq b (Nat.succ_lt_succ (mem_range.1 h))]
    --> ⊢ (∏ x ∈ range 3, if w.succ = 0 then 1 else if x = 0 then 2 ^ 62 else divisor (indexAt j (b * 32 + (w.succ - 1) * 2 + (x - 1)))) = …
    simp [prod_range_succ, process, add_assoc]; /-> ⊢ 4611686018427387904 * divisor (indexAt j (b * 32 + w * 2)) * divisor (indexAt j (b * 32 + (w * 2 + 1))) = 128 * divisor (indexAt j (b * 32 + w * 2)) * 16777216 * (128 * divisor (indexAt j (b * 32 + (w * 2 + 1))) * 16777216) -/ ring
  --> d e : Draw;  h : ∀ l < 32 * B, seedAt d j l = seedAt e j l;  l : ℕ;  x✝ : l < 51 * B
  --> ⊢ randint d l (N (l / 3) (l % 3)) = randint e l (N (l / 3) (l % 3))
  simp only [N]
  --> ⊢ randint d l (if l / 3 % 17 = 0 then 1 else if l % 3 = 0 then 2 ^ 62 else divisor (indexAt j (first (l / 3) + (l % 3 - 1)))) = randint e l (if l / 3 % 17 = 0 then 1 else if l % 3 = 0 then 2 ^ 62 else divisor (indexAt j (first (l / 3) + (l % 3 - 1))))
  by_cases n0 : l / 3 % 17 = 0
  --> n0 : l / 3 % 17 = 0
  · simp [n0, randint, Nat.mod_one]
  --> n0 : ¬l / 3 % 17 = 0
  have k (u) (l2 : u < 2) : bitsAt d (first (l / 3) + u) = bitsAt e (first (l / 3) + u) ∧ (l % 3 = u + 1 →
      randint d l (divisor (indexAt j (first (l / 3) + u))) = randint e l (divisor (indexAt j (first (l / 3) + u)))) := by
    refine (refined_inj (Nat.mod_lt _ (by simp)) (Nat.mod_lt _ (by simp)) (randint_lt d _ (divisor_pos _)) (randint_lt e _ (divisor_pos _))
      (h _ (by simp only [first]; omega))).imp_right fun k _ => ?_
    --> k : randint d (3 * wordOf (first (l / 3) + u) + ((first (l / 3) + u) % 2 + 1)) (divisor (indexAt j (first (l / 3) + u))) = randint e (3 * wordOf (first (l / 3) + u) + ((first (l / 3) + u) % 2 + 1)) (divisor (indexAt j (first (l / 3) + u)))
    --> x✝ : l % 3 = u + 1
    --> ⊢ randint d l (divisor (indexAt j (first (l / 3) + u))) = randint e l (divisor (indexAt j (first (l / 3) + u)))
    rwa [show 3 * wordOf _ + _ = l by simp only [wordOf, first]; omega] at k
  rw [if_neg n0]
  --> ⊢ randint d l (if l % 3 = 0 then 2 ^ 62 else …) = randint e l (if l % 3 = 0 then 2 ^ 62 else …)
  split
  --> h✝ : l % 3 = 0  ⊢ randint d l (2 ^ 62) = randint e l (2 ^ 62)
  · have w (u) (_ : u < 2) : 3 * wordOf (first (l / 3) + u) = l ∧ (first (l / 3) + u) % 2 = u := by simp only [wordOf, first]; /-> ⊢ 3 * ((l / 3 / 17 * 32 + (l / 3 % 17 - 1) * 2 + u) / 2 + (l / 3 / 17 * 32 + (l / 3 % 17 - 1) * 2 + u) / 32 + 1) = l ∧ (l / 3 / 17 * 32 + (l / 3 % 17 - 1) * 2 + u) % 2 = u -/ omega
    have := And.intro (k 0 two_pos).1 (k 1 one_lt_two).1
    --> this : bitsAt d (first (l / 3) + 0) = bitsAt e (first (l / 3) + 0) ∧ bitsAt d (first (l / 3) + 1) = bitsAt e (first (l / 3) + 1)
    simp only [bitsAt, w 0 two_pos, w 1 one_lt_two] at this
    --> this : randint d l (2 ^ 62) / (2 ^ 31) ^ 0 % 2 ^ 31 = randint e l (2 ^ 62) / (2 ^ 31) ^ 0 % 2 ^ 31 ∧ randint d l (2 ^ 62) / (2 ^ 31) ^ 1 % 2 ^ 31 = randint e l (2 ^ 62) / (2 ^ 31) ^ 1 % 2 ^ 31
    have := And.intro (randint_lt d l (Nat.two_pow_pos 62)) (randint_lt e l (Nat.two_pow_pos 62))
    --> this : randint d l (2 ^ 62) < 2 ^ 62 ∧ randint e l (2 ^ 62) < 2 ^ 62
    simp only [Nat.reducePow] at *
    --> this✝ : randint d l 4611686018427387904 / 1 % 2147483648 = randint e l 4611686018427387904 / 1 % 2147483648 ∧ randint d l 4611686018427387904 / 2147483648 % 2147483648 = randint e l 4611686018427387904 / 2147483648 % 2147483648
    --> this : randint d l 4611686018427387904 < 4611686018427387904 ∧ randint e l 4611686018427387904 < 4611686018427387904
    --> ⊢ randint d l 4611686018427387904 = randint e l 4611686018427387904
    omega
  --> h✝ : ¬l % 3 = 0  ⊢ randint d l (divisor …) = randint e l (divisor …)
  · exact (k _ (by omega)).2 (by omega)

theorem lane_eq (h : n = m / 2 + m / 32 + 1 ∧ u % 2 = m % 2) : lane d j p m = lanes (memory d j p n) u := by simp only [lane, lanes, halfOf, half, wordOf, h]

theorem memory_word (d j p m) : memory d j p (wordOf m) =
    letI n := wordOf m; letI X := past d j p n; letI k := recOf j m; letI l := 32 * since k (m / 32) + 2 * (m % 32 / 2);
    if recCircuit k ≠ 3 then Code.node d p n X k (copyOf j m) (cellOf (recCircuit k) (localAt k (m / 32))) (m % 32 / 2)
    else if p = 0 then Code.sources d n X k l else join (Code.leaf d p n X k l) (Code.leaf d p n X k (l + 1)) := by
  have w : wordOf m / 17 = m / 32 ∧ wordOf m % 17 = m % 32 / 2 + 1 := by unfold wordOf; /-> ⊢ (m / 2 + m / 32 + 1) / 17 = m / 32 ∧ (m / 2 + m / 32 + 1) % 17 = m % 32 / 2 + 1 -/ omega
  unfold past
  rw [memory_eq, Code.word, w.1, w.2, if_neg (by omega), Nat.add_sub_cancel]

theorem join_lt (h : join a b < 2 ^ 64) : a < 2 ^ 31 ∧ b < 2 ^ 31 ∧ join a b = a + b * 2 ^ 32 := by unfold join pack at *; /-> h : (if a < 2147483648 ∧ b < 2147483648 then a + b * 4294967296 else 9223372036854775808 + 13835058056355905536) < 2 ^ 64  ⊢ a < 2 ^ 31 ∧ b < 2 ^ 31 ∧ (if a < 2147483648 ∧ b < 2147483648 then a + b * 4294967296 else 9223372036854775808 + 13835058056355905536) = a + b * 2 ^ 32 -/ split_ifs at h ⊢ <;> omega

theorem node_makes {X} {T : ℕ → ℤ} (hp : p < 2 ^ 26) (h : ∀ u < 2, Sums p (Code.total p n X k r y w u) (T u)) (q : double y = 0 ∨ divisor (divisorOf y 0) < 2 ^ 33) :
    ∃ a b, Code.node d p n X k r y w = join a b ∧ (a < 2 ^ 31 → b < 2 ^ 31 → ∀ u < 2, Makes p (divisorOf y u)
      (if u = 0 ∨ double y = 0 then T u else T 0 + -divisor (divisorOf y 0) * (a - 2 ^ 30))
      (refined (divisor (divisorOf y u)) (randint d (3 * n) (2 ^ 62) / (2 ^ 31) ^ u % 2 ^ 31) (randint d (3 * n + (u + 1)) (divisor (divisorOf y u))))
      ((if u = 0 then a else b : ℕ) - 2 ^ 30)) := by
  rw [Code.node]
  generalize Code.total p n X k r y w = v at *
  --> v : ℕ → ℕ;  h : ∀ u < 2, Sums p (v u) (T u)  ⊢ (long)
  refine ⟨_, _, rfl, fun lo hi u l => ?_⟩
  --> lo : Code.quotient d p (3 * n + 1) ((if p = 0 ∧ (divisorOf y 0 ≠ 0 ∨ divisorOf y 1 ≠ 0) then randint d (3 * n) (2 ^ 62) else 0) % 2 ^ 31) (divisorOf y 0) (v 0) < 2 ^ 31
  --> u : ℕ;  l : u < 2  ⊢ (long)
  have low := (h 0 two_pos).quotient (z := randint d (3 * n) (2 ^ 62) % 2 ^ 31) hp (by omega) (fun a b => by rw [if_pos ⟨a, .inl b⟩]) lo
  --> low : Makes p (divisorOf y 0) (T 0) (refined (divisor (divisorOf y 0)) (randint d (3 * n) (2 ^ 62) % 2 ^ 31) (randint d (3 * n + 1) (divisor (divisorOf y 0)))) (↑(Code.quotient d p (3 * n + 1) ((if p = 0 ∧ (divisorOf y 0 ≠ 0 ∨ divisorOf y 1 ≠ 0) then randint d (3 * n) (2 ^ 62) else 0) % 2 ^ 31) (divisorOf y 0) (v 0)) - 2 ^ 30)
  --> ⊢ (long)
  interval_cases u <;> simp only [true_or, false_or, one_ne_zero, if_true, if_false, pow_zero, pow_one, Nat.div_one]
  --> l : 0 < 2
  --> ⊢ Makes p (divisorOf y 0) (T 0) (refined (divisor (divisorOf y 0)) (randint d (3 * n) (2 ^ 62) % 2 ^ 31) (randint d (3 * n + (0 + 1)) (divisor (divisorOf y 0)))) (↑(Code.quotient d p (3 * n + 1) ((if p = 0 ∧ (divisorOf y 0 ≠ 0 ∨ divisorOf y 1 ≠ 0) then randint d (3 * n) (2 ^ 62) else 0) % 2 ^ 31) (divisorOf y 0) (v 0)) - 2 ^ 30)
  · exact low
  --> l : 1 < 2  ⊢ (long)
  refine Sums.quotient ?_ hp (by omega) (fun a b => by rw [if_pos ⟨a, .inr b⟩]) hi
  by_cases d : double y = 0 <;> simp only [d, if_true, if_false]
  --> lo : Code.quotient d✝ p (3 * n + 1) ((if … then randint d✝ (3 * n) (2 ^ 62) else 0) % 2 ^ 31) (divisorOf y 0) (v 0) < 2 ^ 31
  --> low : Makes p (divisorOf y 0) (T 0) (refined (divisor (divisorOf y 0)) (randint d✝ (3 * n) (2 ^ 62) % 2 ^ 31) (randint d✝ (3 * n + 1) (divisor (divisorOf y 0)))) (↑(Code.quotient d✝ p (3 * n + 1) ((if … then randint d✝ (3 * n) (2 ^ 62) else 0) % 2 ^ 31) (divisorOf y 0) (v 0)) - 2 ^ 30)
  --> d : double y = 0  ⊢ Sums p (v 1) (T 1)
  exacts [h 1 l, (h 0 two_pos).remainder low ⟨quotient_lt lo, lo, q.resolve_left d⟩]

structure Run (d : Draw) (j p B : ℕ) : Prop where
  layout : Layout j B
  small : p < 2 ^ 26
  fits : ∀ n < 17 * B, memory d j p n < 2 ^ 64
  guard : ∀ b < B, guarded j b ≠ 0 → ∑ i ∈ range 16, heft (memory d j p (17 * b + 16 - i)) < 2 ^ 33

def outputs (t : ℕ) (x : ℕ → ℤ) : ℤ := ∑ i ∈ range 2, outWeight t i * ∑ m ∈ range (32 * outSize t i), x (32 * outStart t i + m) ^ 2

theorem square_le (x : ℕ) : (x - 2 ^ 30 : ℤ) ^ 2 ≤ 65536 * square x := by
  have k (x a b c : ℕ) (h : c = b + 1) : (x - a : ℤ) ^ 2 ≤ c * (((x - a + (a - x)) ^ 2 + b) / c : ℕ) := by
    rw [← Int.natAbs_sq, show x - a + _ = (x - a : ℤ).natAbs by omega, h]
    --> ⊢ ↑(↑x - ↑a).natAbs ^ 2 ≤ ↑(b + 1) * ↑(((↑x - ↑a).natAbs ^ 2 + b) / (b + 1))
    exact_mod_cast le_smul_ceilDiv (β := ℕ) b.succ_pos
  simpa only [square, Nat.cast_ofNat, Int.reducePow] using k x 1073741824 65535 65536 rfl

theorem Layout.run (L : Layout j (blocks t)) (hp : p < 2 ^ 26) (h : execute d t j p < 2 ^ 63) :
    Run d j p (blocks t) ∧ outputs t (lane d j p) ≤ 2 ^ 16 * execute d t j p := by
  rw [execute_eq] at h ⊢
  --> h : (if ∀ b < blocks t, chain 17 (fun u v => (if memory d j p (17 * b + 16 - u) ≤ 2 ^ 64 - 1 then 0 else 1) + v) (if guarded j b = 0 then 0 else chain 16 (fun u v => heft (memory d j p (17 * b + 16 - u)) + v) 0 / 2 ^ 33) = 0 then ∑ i ∈ range 2, outWeight t i * ∑ m ∈ range (32 * outSize t i), square (halfOf (memory d j p (wordOf (32 * outStart t i + m))) m) else 2 ^ 63) < 2 ^ 63
  --> ⊢ (long)
  have c := (ite_ne_right_iff.1 h.ne).1
  --> c : ∀ b < blocks t, chain 17 (fun u v => (if memory d j p (17 * b + 16 - u) ≤ 2 ^ 64 - 1 then 0 else 1) + v) (if guarded j b = 0 then 0 else chain 16 (fun u v => heft (memory d j p (17 * b + 16 - u)) + v) 0 / 2 ^ 33) = 0
  --> ⊢ (long)
  rw [if_pos c]
  --> ⊢ Run d j p (blocks t) ∧ outputs t (lane d j p) ≤ 2 ^ 16 * ↑(∑ i ∈ range 2, outWeight t i * ∑ m ∈ range (32 * outSize t i), square (halfOf (memory d j p (wordOf (32 * outStart t i + m))) m))
  simp only [chain_sum, Nat.add_eq_zero_iff, sum_eq_zero_iff, mem_range, check_iff, ite_eq_left_iff] at c
  --> c : ∀ b < blocks t, (¬guarded j b = 0 → (0 + ∑ i ∈ range 16, heft (memory d j p (17 * b + 16 - i))) / 2 ^ 33 = 0) ∧ ∀ i < 17, ¬memory d j p (17 * b + 16 - i) ≤ 2 ^ 64 - 1 → 1 = 0
  refine ⟨⟨L, hp, fun n _ => ?_, fun b l g => by have := (c b l).1 g; omega⟩, ?_⟩
  --> n : ℕ;  x✝ : n < 17 * blocks t  ⊢ memory d j p n < 2 ^ 64
  · have := (c (n / 17) (by omega)).2 (16 - n % 17) (by omega)
    --> this : ¬memory d j p (17 * (n / 17) + 16 - (16 - n % 17)) ≤ 2 ^ 64 - 1 → 1 = 0
    rw [show _ + 16 - _ = n by omega] at this; /-> this : ¬memory d j p n ≤ 2 ^ 64 - 1 → 1 = 0 -/ omega
  --> ⊢ outputs t (lane d j p) ≤ 2 ^ 16 * ↑(∑ i ∈ range 2, outWeight t i * ∑ m ∈ range (32 * outSize t i), square (halfOf (memory d j p (wordOf (32 * outStart t i + m))) m))
  push_cast
  --> ⊢ outputs t (lane d j p) ≤ 65536 * ∑ x ∈ range 2, ↑(outWeight t x) * ∑ x_1 ∈ range (32 * outSize t x), ↑(square (halfOf (memory d j p (wordOf (32 * outStart t x + x_1))) x_1))
  simp only [outputs, mul_sum, mul_left_comm _ (outWeight .. : ℤ)]
  --> ⊢ ∑ x ∈ range 2, ∑ i ∈ range (32 * outSize t x), ↑(outWeight t x) * lane d j p (32 * outStart t x + i) ^ 2 ≤ ∑ x ∈ range 2, ∑ x_1 ∈ range (32 * outSize t x), ↑(outWeight t x) * (65536 * …)
  gcongr with i _ m
  --> i : ℕ;  a✝¹ : i ∈ range 2;  m : ℕ;  a✝ : m ∈ range (32 * outSize t i)
  --> ⊢ lane d j p (32 * outStart t i + m) ^ 2 ≤ 65536 * ↑(square (halfOf (memory d j p (wordOf (32 * outStart t i + m))) m))
  rw [lane_eq (n := wordOf _) (u := m) ⟨rfl, by omega⟩, lanes]
  --> ⊢ (↑… - 2 ^ 30) ^ 2 ≤ 65536 * ↑(square (halfOf (memory d j p (wordOf (32 * outStart t i + m))) m))
  exact square_le _

namespace Run
variable (M : Run d j p B)
include M

theorem joined (h : n < 17 * B ∧ n = m / 2 + m / 32 + 1) (e : memory d j p n = join a b) :
    a < 2 ^ 31 ∧ b < 2 ^ 31 ∧ lane d j p m = (if m % 2 = 0 then a else b : ℕ) - 2 ^ 30 := by
  have := join_lt (e ▸ M.fits n h.1)
  --> this : a < 2 ^ 31 ∧ b < 2 ^ 31 ∧ join a b = a + b * 2 ^ 32
  rw [lane_eq ⟨h.2, rfl⟩, e, lanes, halfOf, half]
  --> ⊢ a < 2 ^ 31 ∧ b < 2 ^ 31 ∧ ↑(if m % 2 = 0 then join a b % 4294967296 else join a b / 4294967296) - 2 ^ 30 = …
  split <;> omega

theorem pair (h : n < 17 * B ∧ n = m / 2 + m / 32 + 1 ∧ m % 2 = 0) : Pair (memory d j p n) fun u => lane d j p (m + u) := by
  obtain ⟨a, b, e⟩ : ∃ a b, memory d j p n = join a b := by rw [memory_eq, Code.word, if_neg (by omega)]; split_ifs <;> exact ⟨_, _, rfl⟩
  have := join_lt (e ▸ M.fits n h.1)
  --> this : a < 2 ^ 31 ∧ b < 2 ^ 31 ∧ join a b = a + b * 2 ^ 32
  refine ⟨a, b, this.1, this.2.1, by omega, ?_, ?_⟩ <;> refine (M.joined (by omega) e).2.2.trans ?_ <;> split <;> omega

theorem read (h : a = m / 2 + m / 32 + 1 ∧ u % 2 = m % 2 ∧ a < n ∧ n < 17 * B) : halfOf (past d j p n a) u = 2 ^ 30 + lane d j p m ∧ |lane d j p m| ≤ 2 ^ 30 := by
  simpa only [past, if_pos h.2.2.1, h.2.1, Nat.div_add_mod] using (M.pair (n := a) (m := 2 * (m / 2)) (by omega)).half u

theorem strand (h : l < a ∧ 17 * a < n ∧ n < 17 * B) : Ends17 (past d j p n) (17 * a) (fun e i h => lane d j p (spot (a - (e + 1)) i h)) l := by
  refine .of (a := 1) (S := fun c => memory d j p (17 * c)) (g := fun c i => memory d j p (17 * c + 16 - i)) (x := fun c i h => lane d j p (spot c i h))
    (by omega) (M.fits _ (by omega)) (fun c _ _ => ?_) ?_ ?_
  any_goals intros; exact (if_pos (by omega)).trans (congrArg _ (by omega))
  --> c : ℕ;  x✝¹ : c < a;  x✝ : 1 ≤ c
  --> ⊢ (Block (fun i => memory d j p (17 * c + 16 - i)) fun i h => lane d j p (spot c i h)) ∧ ∀ (T : ℤ), Wrap (memory d j p (17 * c)) T → Wrap (memory d j p (17 * (c + 1))) (T + cross (fun i h => lane d j p (spot c i h)) 0)
  refine and_iff_left_of_imp (fun b _ e => ?_) |>.2 fun i _ => M.pair (by omega)
  --> b : Block (fun i => memory d j p (17 * c + 16 - i)) fun i h => lane d j p (spot c i h);  x✝ : ℤ
  --> e : Wrap (memory d j p (17 * c)) x✝
  --> ⊢ Wrap (memory d j p (17 * (c + 1))) (x✝ + cross (fun i h => lane d j p (spot c i h)) 0)
  rw [memory_eq, Code.word, if_pos (by omega), if_neg (by omega), show 17 * (c + 1) - 1 = 17 * c + 16 by omega]
  --> ⊢ Wrap (chain 16 (fun i => less ((if 17 * c + 16 - i < 17 * (c + 1) then memory d j p (17 * c + 16 - i) else failed) + 2 ^ 30 * (2 ^ 32 + 1))) (if 17 * c + 16 - 16 < 17 * (c + 1) then memory d j p (17 * c + 16 - 16) else failed)) …
  simp only [show ∀ i, 17 * c + 16 - i < 17 * (c + 1) by omega, if_true]
  --> ⊢ Wrap (chain 16 (fun i => less (memory d j p (17 * c + 16 - i) + 2 ^ 30 * (2 ^ 32 + 1))) (memory d j p (17 * c + 16 - 16))) …
  exact b.sub .zero e

local notation "eval" k:max r:max => Finsupp.linearCombination ℤ fun t : Option ℕ × ℕ => Option.elim (Prod.fst t) 1 (fun w => lane d j p (32 * recFrom k + w)) * lane d j p (laneAt k r (Prod.snd t))

theorem group (N : Node j k r i b) (h : 17 * b < n ∧ n < 17 * B) (hl : l < 32) (G : checkGroup (recCircuit k) i deep (kindOf y) g = 0) :
    Total (Code.group (past d j p n) k r y id g l) ((eval k r) (groupForm (kindOf y) g l)) := by
  have c := ((checked G).1 l hl).2
  --> c : (if kindOf y = 0 then reads (recCircuit k) i deep (laneOf g l / 32) else checkWeights (recCircuit k) (kindOf y) (lengthOf g) (weightsOf g l)) = 0
  rw [Code.group, groupForm]
  by_cases k0 : kindOf y = 0 <;> simp only [k0, if_true, if_false, zero_ne_one, id] at c ⊢
  --> k0 : kindOf y = 0;  c : reads (recCircuit k) i deep (laneOf g l / 32) = 0
  --> ⊢ Total (halfOf (past d j p n (17 * blockAt k r (laneOf g l / 32) + laneOf g l % 32 / 2 + 1)) (laneOf g l) + (2 ^ 62 - 2 ^ 30)) (… fun₀ | (none, laneOf g l) => 1)
  · have := N.before (checked c).1
    --> this : blockAt k r (laneOf g l / 32) < b
    rw [Total, Nat.cast_add, (M.read (m := laneAt k r (laneOf g l)) (by unfold laneAt; omega)).1]
    --> ⊢ … + (2 ^ 62 - 2 ^ 30) < 2 ^ 63 → 2 ^ 30 + lane d j p (laneAt k r (laneOf g l)) + ↑(2 ^ 62 - 2 ^ 30) = 2 ^ 62 + … fun₀ | (none, laneOf g l) => 1
    simp; /-> ⊢ … + 4611686017353646080 < 9223372036854775808 → 1073741824 + … + 4611686017353646080 = 4611686018427387904 + lane d j p (laneAt k r (laneOf g l)) -/ omega
  --> k0 : ¬kindOf y = 0;  c : checkWeights (recCircuit k) (kindOf y) (lengthOf g) (weightsOf g l) = 0
  --> ⊢ (long)
  obtain ⟨l0, _, lt, e⟩ := N.valid.group (r := r) N.lt G k0
  --> l0 : 0 < lengthOf g;  left✝ : recBase k + lengthOf g ≤ home k r (sourceOf g)
  --> lt : blockOf (sourceOf g) - 1 < i
  --> e : ∀ e < lengthOf g, blockAt k r (blockOf (sourceOf g) - (e + 1)) = home k r (sourceOf g) - (e + 1)
  --> ⊢ (long)
  have := e 0 l0 ▸ N.before lt
  --> this : home k r (sourceOf g) - (0 + 1) < b  ⊢ (long)
  have := N.pars
  --> this : 0 < recBase k ∧ 0 < recFrom k ∧ recFrom k + circuitPars (recCircuit k) ≤ b  ⊢ (long)
  have S := M.strand (l := lengthOf g) (a := home k r (sourceOf g)) (n := n) (by omega)
  --> S : Ends17 (past d j p n) (17 * home k r (sourceOf g)) (fun e i h => lane d j p (spot (home k r (sourceOf g) - (e + 1)) i h)) (lengthOf g)
  --> ⊢ (long)
  obtain ⟨_, s, c⟩ := checked c
  --> left✝ : weightsOf g l % 16 = 0;  s : lengthOf g ≤ weightsOf g l / 16
  --> c : if kindOf y = 1 then lengthOf g ≤ 16 ∧ massW (weightsOf g l / 16) < massW (weightsOf g l / 16 - lengthOf g) + 12884901888 else lengthOf g ≤ 6 ∧ weightsOf g l / 16 ≤ circuitPars (recCircuit k)
  --> ⊢ (long)
  generalize weightsOf g l = w at *
  --> w : ℕ;  c✝ : checkWeights (recCircuit k) (kindOf y) (lengthOf g) w = 0;  left✝ : w % 16 = 0
  --> s : lengthOf g ≤ w / 16
  --> c : if kindOf y = 1 then lengthOf g ≤ 16 ∧ massW (w / 16) < massW (w / 16 - lengthOf g) + 12884901888 else lengthOf g ≤ 6 ∧ w / 16 ≤ circuitPars (recCircuit k)
  --> ⊢ (long)
  split_ifs at c ⊢
  --> h✝ : kindOf y = 1;  c : lengthOf g ≤ 16 ∧ massW (w / 16) < massW (w / 16 - lengthOf g) + 12884901888
  --> ⊢ Total (Code.static (past d j p n) (17 * home k r (sourceOf g)) w (lengthOf g)) (… (∑ x ∈ range (lengthOf g), ∑ x_1 ∈ range 16, ∑ x_2 ∈ range 2, -taps (w / 16 - (x + 1)) x_1 (1 - x_2) • fun₀ | (none, spot (blockOf (sourceOf g) - (x + 1)) x_1 x_2) => 1))
  on_goal 1 =>
    have q (e i) (_ : e < lengthOf g) (_ : i < 16) : w - (16 * e + i + 1) = 16 * (w / 16 - (e + 1)) + (15 - i) := by omega
    refine cast (congrArg _ ?_) (static_total S (.of (a := 0) (S := sumW) (x := taps) (g := fun c i => W (16 * c + (15 - i))) (by omega) (by simp [sumW_eq 0])
      (fun c _ _ => and_iff_left_of_imp (fun b _ => b.running) |>.2 fun _ _ => pair_W _) (fun _ _ => rfl) fun _ a _ b => congrArg W (q _ _ a b)) c.1
      (by have := massW_eq s; rw [sum_congr rfl fun _ a => sum_congr rfl fun _ b => by rw [q _ _ (mem_range.1 a) (mem_range.1 b)]]; /-> this : massW (w / 16) = massW (w / 16 - lengthOf g) + ∑ e ∈ range (lengthOf g), ∑ i ∈ range 16, heft (W (16 * (w / 16 - (e + 1)) + (15 - i)))  ⊢ ∑ x ∈ range (lengthOf g), ∑ x_1 ∈ range 16, heft (W (16 * (w / 16 - (x + 1)) + (15 - x_1))) < 3 * 2 ^ 32 -/ omega))
  on_goal 2 =>
    --> h✝ : ¬kindOf y = 1;  c : lengthOf g ≤ 6 ∧ w / 16 ≤ circuitPars (recCircuit k)
    --> ⊢ Total (Code.dynamic (past d j p n) (17 * home k r (sourceOf g)) (17 * (recFrom k + w / 16)) (lengthOf g)) (… (∑ x ∈ range (lengthOf g), ∑ x_1 ∈ range 16, ∑ x_2 ∈ range 2, -1 • fun₀ | (some (spot (w / 16 - (x + 1)) x_1 (1 - x_2)), spot (blockOf (sourceOf g) - (x + 1)) x_1 x_2) => 1))
    refine cast (congrArg _ ?_) (dynamic_total S (M.strand (by omega)) c.1 fun e _ => (M.guard _ (by omega) (N.guard (w / 16 - (e + 1)) (by omega))).trans_eq'
      (sum_congr rfl fun i h => congrArg heft (by rw [mem_range] at h; rw [past, if_pos (by omega)]; /-> N : Node j k r i✝ b;  G : checkGroup (recCircuit k) i✝ deep (kindOf y) g = 0;  lt : blockOf (sourceOf g) - 1 < i✝;  e : ℕ;  x✝ : e < lengthOf g;  h : i < 16  ⊢ memory d j p (17 * (recFrom k + (w / 16 - (e + 1))) + 16 - i) = memory d j p (17 * (recFrom k + w / 16) - (17 * e + i + 1)) -/ exact congrArg _ (by omega))))
  --> ⊢ ∑ e ∈ range (lengthOf g), dot (fun i h => lane d j p (spot (home k r (sourceOf g) - (e + 1)) i h)) (taps (w / 16 - (e + 1))) = … …
  all_goals
    simp only [map_sum, map_smul, Finsupp.linearCombination_single, Option.elim, dot]
    congr! 3 with u a i _ h b
    rw [mem_range] at a
    rw [laneAt_spot b, e u a]
  --> N : Node j k r i✝ b✝;  h✝¹ : 17 * b✝ < n ∧ n < 17 * B
  --> G : checkGroup (recCircuit k) i✝ deep (kindOf y) g = 0;  lt : blockOf (sourceOf g) - 1 < i✝
  --> this✝ : home k r (sourceOf g) - (0 + 1) < b✝
  --> this : 0 < recBase k ∧ 0 < recFrom k ∧ recFrom k + circuitPars (recCircuit k) ≤ b✝;  u : ℕ
  --> a : u < lengthOf g;  a✝ : i ∈ range 16;  h : ℕ;  b : h ∈ range 2
  --> ⊢ -taps (w / 16 - (u + 1)) i (1 - h) * lane d j p (spot (home k r (sourceOf g) - (u + 1)) i h) = -taps (w / 16 - (u + 1)) i (1 - h) • 1 • (1 * lane d j p (spot (home k r (sourceOf g) - (u + 1)) i h))
  · simp
  --> N : Node j k r i✝ b✝;  h✝¹ : 17 * b✝ < n ∧ n < 17 * B
  --> G : checkGroup (recCircuit k) i✝ deep (kindOf y) g = 0;  lt : blockOf (sourceOf g) - 1 < i✝
  --> this✝ : home k r (sourceOf g) - (0 + 1) < b✝
  --> this : 0 < recBase k ∧ 0 < recFrom k ∧ recFrom k + circuitPars (recCircuit k) ≤ b✝
  --> h✝ : ¬kindOf y = 1;  c : lengthOf g ≤ 6 ∧ w / 16 ≤ circuitPars (recCircuit k);  u : ℕ
  --> a : u < lengthOf g;  a✝ : i ∈ range 16;  h : ℕ;  b : h ∈ range 2
  --> ⊢ -lane d j p (spot (recFrom k + w / 16 - (u + 1)) i (1 - h)) * lane d j p (spot (home k r (sourceOf g) - (u + 1)) i h) = -1 • 1 • (lane d j p (32 * recFrom k + spot (w / 16 - (u + 1)) i (1 - h)) * lane d j p (spot (home k r (sourceOf g) - (u + 1)) i h))
  · rw [show 32 * recFrom k + spot .. = spot (recFrom k + w / 16 - (u + 1)) i (1 - h) by unfold spot; omega]; /-> ⊢ … = -1 • 1 • (lane d j p (spot (recFrom k + w / 16 - (u + 1)) i (1 - h)) * …) -/ simp

theorem total (N : Node j k r i b) (h : n = 17 * b + w + 1 ∧ b < B ∧ w < 16 ∧ u < 2) :
    Sums p (Code.total p n (past d j p n) k r (cellOf (recCircuit k) i) w u) ((eval k r) (cellForm (cellOf (recCircuit k) i) (2 * w + u))) := by
  obtain ⟨-, -, -, -, count, -, mass, T, G⟩ := checked (N.valid i N.lt)
  --> count : termCount (cellOf (recCircuit k) i) ≤ 32
  --> mass : ∑ u ∈ range (termCount (cellOf (recCircuit k) i)), (coefficient (lastTerm (cellOf (recCircuit k) i) - u) - 1073741824 + (1073741824 - coefficient (lastTerm (cellOf (recCircuit k) i) - u))) < 12884901888
  --> T : ∀ u < termCount (cellOf (recCircuit k) i), checkTerm (recCircuit k) i (depth (cellOf (recCircuit k) i) - min (double (cellOf (recCircuit k) i)) 1) (anchor (cellOf (recCircuit k) i)) (termOffset (lastTerm (cellOf (recCircuit k) i) - u)) = 0
  --> G : ∀ e < groupCount (cellOf (recCircuit k) i), checkGroup (recCircuit k) i (depth (cellOf (recCircuit k) i) - min (double (cellOf (recCircuit k) i)) 1) (kindOf (cellOf (recCircuit k) i)) (groupAt (cellOf (recCircuit k) i) e) = 0
  generalize cellOf _ i = y at *
  --> y : ℕ;  count : termCount y ≤ 32
  --> mass : ∑ u ∈ range (termCount y), (coefficient (lastTerm y - u) - 1073741824 + (1073741824 - coefficient (lastTerm y - u))) < 12884901888
  --> T : ∀ u < termCount y, checkTerm (recCircuit k) i (depth y - min (double y) 1) (anchor y) (termOffset (lastTerm y - u)) = 0
  --> G : ∀ e < groupCount y, checkGroup (recCircuit k) i (depth y - min (double y) 1) (kindOf y) (groupAt y e) = 0
  --> ⊢ Sums p (Code.total p n (past d j p n) k r y w u) (… (cellForm y (2 * w + u)))
  have q (f s g l) : Code.group (past d j p n) k r y (fun v => withTimes (shrink p v) f s) g l = withTimes (shrink p (Code.group (past d j p n) k r y id g l)) f s := by
    simp only [Code.group, apply_ite fun v => withTimes (shrink p v) f s, id]
  rw [Code.total, Code.plain, shareOf]
  simp only [q, cellForm, map_add, map_sum, map_smul, Finsupp.linearCombination_single, Option.elim_none, one_mul, smul_eq_mul]
  refine collect_sums (plain_total count mass (fun v l => ?_) fun _ => Nat.mod_lt _ (by simp)) fun e l => M.group N (by omega) (by omega) (G e l)
  --> v : ℕ;  l : v < termCount y  ⊢ (long)
  obtain ⟨l, e⟩ := N.valid.term (r := r) N.lt (T v l)
  --> l : blockOf (anchor y) + termOffset (lastTerm y - v) < i
  --> e : blockAt k r (blockOf (anchor y) + termOffset (lastTerm y - v)) = home k r (anchor y) + termOffset (lastTerm y - v) * stride (recCount k) (anchor y)
  --> ⊢ (long)
  have := N.before l
  --> this : blockAt k r (blockOf (anchor y) + termOffset (lastTerm y - v)) < b  ⊢ (long)
  have := M.layout.1
  --> this : B < 2 ^ 32  ⊢ (long)
  rw [laneAt_eq (by omega), below, mul_left_comm]
  --> ⊢ ↑(halfOf (past d j p n (17 * (home k r (anchor y) % 2 ^ 32) + w % 16 + 1 + 17 * (termOffset (lastTerm y - v) * stride (recCount k) (anchor y)))) u) = 2 ^ 30 + lane d j p (32 * blockAt k r (blockOf (anchor y) + termOffset (lastTerm y - v)) + (2 * w + u)) ∧ |lane d j p (32 * blockAt k r (blockOf (anchor y) + termOffset (lastTerm y - v)) + (2 * w + u))| ≤ 2 ^ 30
  exact M.read (by omega)

theorem node (h : m < 32 * B) (c : recCircuit (recOf j m) ≠ 3) : Makes p (indexAt j m) (totalAt j m (lane d j p)) (seedAt d j m) (lane d j p m) := by
  have N := (M.layout.2 (m / 32) (by omega)).node c
  --> N : Node j (recordAt j (m / 32)) (copyAt (recordAt j (m / 32)) (m / 32)) (localAt (recordAt j (m / 32)) (m / 32)) (m / 32)
  have e := (memory_word d j p m).trans (if_pos c)
  --> e : memory d j p (wordOf m) = Code.node d p (wordOf m) (past d j p (wordOf m)) (recOf j m) (copyOf j m) (cellOf (recCircuit (recOf j m)) (localAt (recOf j m) (m / 32))) (m % 32 / 2)
  obtain ⟨a, b, e', k⟩ := node_makes (d := d) M.small (fun u _ => M.total (n := wordOf m) (w := m % 32 / 2) (u := u) N (by unfold wordOf; omega)) (checked (N.valid _ N.lt)).2.2.1
  --> a b : ℕ
  --> e' : Code.node d p (wordOf m) (past d j p (wordOf m)) (recordAt j (m / 32)) (copyAt (recordAt j (m / 32)) (m / 32)) (cellOf (recCircuit (recordAt j (m / 32))) (localAt (recordAt j (m / 32)) (m / 32))) (m % 32 / 2) = join a b
  have J (u) (h : u / 2 = m / 2) := M.joined (m := u) (n := wordOf m) (by unfold wordOf; omega) (e.trans e')
  --> J : ∀ (u : ℕ), u / 2 = m / 2 → a < 2 ^ 31 ∧ b < 2 ^ 31 ∧ lane d j p u = ↑(if u % 2 = 0 then a else b) - 2 ^ 30
  obtain ⟨lo, hi, x⟩ := J m rfl
  --> lo : a < 2 ^ 31;  hi : b < 2 ^ 31;  x : lane d j p m = ↑(if m % 2 = 0 then a else b) - 2 ^ 30
  have l := N.lt
  --> l : localAt (recordAt j (m / 32)) (m / 32) < circuitBlocks (recCircuit (recordAt j (m / 32)))
  rw [x, totalAt, N.valid.total (by simp only [localOf, recOf]; omega)]
  --> ⊢ Makes p (indexAt j m) ((Finsupp.linearCombination ℤ fun t => (t.1.elim 1 fun w => lane d j p (32 * recFrom (recOf j m) + w)) * lane d j p (laneAt (recOf j m) (copyOf j m) t.2)) ((circuit (recCircuit (recordAt j (m / 32)))).terms (localOf j m))) (seedAt d j m) (↑(if m % 2 = 0 then a else b) - 2 ^ 30)
  simp only [seedAt, bitsAt, indexAt, divIndex, circuit, localOf, show ∀ i, (32 * i + m % 32) / 32 = i ∧ (32 * i + m % 32) % 32 = m % 32 ∧ (32 * i + m % 32) % 2 = m % 2 by omega]
  refine cast (congrArg (Makes p _ · _ _) ?_) (k lo hi _ (m.mod_lt two_pos))
  split
  --> h✝ : m % 2 = 0 ∨ double (cellOf (recCircuit (recordAt j (m / 32))) (localAt (recordAt j (m / 32)) (m / 32))) = 0
  --> ⊢ (long)
  · rw [show 2 * _ + m % 2 = m % 32 by omega]
  --> h✝ : ¬(m % 2 = 0 ∨ double (cellOf (recCircuit (recordAt j (m / 32))) (localAt (recordAt j (m / 32)) (m / 32))) = 0)
  --> ⊢ (long)
  simp only [map_add, map_smul, Finsupp.linearCombination_single, Option.elim_none, one_mul, smul_eq_mul]
  rw [Nat.add_sub_assoc (by omega), laneAt_eq (by omega), N.eq, (J (_ + _) (by omega)).2.2, if_pos (by omega), show 2 * _ + 0 = m % 32 - 1 by omega]

omit M in
theorem process (M : Run d j 0 B) (h : m < 32 * B) : lane d j 0 m = (process j).f m (lane d j 0) (seedAt d j m) := by
  dsimp only [R.process]
  --> ⊢ lane d j 0 m = (if recCircuit (recOf j m) = 3 then sourceAt (recOf j m) (m - 32 * recBase (recOf j m)) (lane d j 0) else noisy (indexAt j m) (totalAt j m (lane d j 0))) (seedAt d j m)
  split
  swap; /-> h✝ : ¬recCircuit (recOf j m) = 3  ⊢ lane d j 0 m = noisy (indexAt j m) (totalAt j m (lane d j 0)) (seedAt d j m) -/ exact M.node h ‹_›
  --> h✝ : recCircuit (recOf j m) = 3
  --> ⊢ lane d j 0 m = sourceAt (recOf j m) (m - 32 * recBase (recOf j m)) (lane d j 0) (seedAt d j m)
  have N := (M.layout.2 (m / 32) (by omega)).source ‹_›
  --> N : recBase (recordAt j (m / 32)) + since (recordAt j (m / 32)) (m / 32) = m / 32 ∧ recFrom (recordAt j (m / 32)) + recSize (recordAt j (m / 32)) ≤ m / 32 ∧ recY (recordAt j (m / 32)) < 2 ^ 58
  have e := memory_word d j 0 m
  rw [if_neg (not_not_intro ‹_›), if_pos rfl] at e
  --> e : memory d j 0 (wordOf m) = Code.sources d (wordOf m) (past d j 0 (wordOf m)) (recOf j m) (32 * since (recOf j m) (m / 32) + 2 * (m % 32 / 2))
  replace e := M.joined ⟨by omega, rfl⟩ e
  unfold recOf at *
  --> h✝ : recCircuit (recordAt j (m / 32)) = 3
  --> ⊢ lane d j 0 m = sourceAt (recordAt j (m / 32)) (m - 32 * recBase (recordAt j (m / 32))) (lane d j 0) (seedAt d j m)
  generalize recordAt j _ = k at *
  --> k : ℕ;  h✝ : recCircuit k = 3
  --> N : recBase k + since k (m / 32) = m / 32 ∧ recFrom k + recSize k ≤ m / 32 ∧ recY k < 2 ^ 58
  --> ⊢ lane d j 0 m = sourceAt k (m - 32 * recBase k) (lane d j 0) (seedAt d j m)
  have s (a l z) (h : Code.source (past d j 0 (wordOf m)) k a l z < 2 ^ 31) (_ : a ≤ recY k) : Code.source (past d j 0 (wordOf m)) k a l z - 2 ^ 30 =
      area (recFrom k) (recSize k) (lane d j 0) (if recX k = 0 then l else pick (recX k) l) + (if a = 0 ∧ l = 0 then recOp k else 0 : ℕ) + a * (noise z - 32) := by
    rw [Code.source] at h ⊢
    generalize ite (recX k = 0) .. = u at h ⊢
    --> u : ℕ
    --> h : (if a = 0 then (if u < 32 * recSize k then Code.get (past d j 0 (wordOf m)) (32 * recFrom k + u) else 2 ^ 30) + if l = 0 then recOp k else 0 else wsub ((if u < 32 * recSize k then Code.get (past d j 0 (wordOf m)) (32 * recFrom k + u) else 2 ^ 30) + a * noise z) (a * 32)) < 2 ^ 31
    --> ⊢ ↑(if a = 0 then (if u < 32 * recSize k then Code.get (past d j 0 (wordOf m)) (32 * recFrom k + u) else 2 ^ 30) + if l = 0 then recOp k else 0 else wsub ((if u < 32 * recSize k then Code.get (past d j 0 (wordOf m)) (32 * recFrom k + u) else 2 ^ 30) + a * noise z) (a * 32)) - 2 ^ 30 = area (recFrom k) (recSize k) (lane d j 0) u + … + ↑a * (↑(noise z) - 32)
    obtain ⟨v, e, _⟩ : ∃ v, (if u < 32 * recSize k then Code.get (past d j 0 (wordOf m)) (32 * recFrom k + u) else 2 ^ 30) = v ∧
        v = 2 ^ 30 + area (recFrom k) (recSize k) (lane d j 0) u := ⟨_, rfl, by rw [area, cut]; split; /-> h✝ : u < 32 * recSize k  ⊢ ↑(Code.get (past d j 0 (wordOf m)) (32 * recFrom k + u)) = 2 ^ 30 + lane d j 0 (32 * recFrom k + u) -/ exacts [(M.read (by unfold wordOf; omega)).1, rfl]⟩
    rw [e, wsub_eq] at h ⊢
    --> h : (if a = 0 then v + if l = 0 then recOp k else 0 else if v + a * noise z < a * 32 then 2 ^ 64 - 1 - (a * 32 - (v + a * noise z) - 1) else v + a * noise z - a * 32) < 2 ^ 31
    --> ⊢ ↑(if a = 0 then v + if l = 0 then recOp k else 0 else if v + a * noise z < a * 32 then 2 ^ 64 - 1 - (a * 32 - (v + a * noise z) - 1) else v + a * noise z - a * 32) - 2 ^ 30 = …
    rw [mul_sub]
    --> ⊢ … = … + (↑a * ↑(noise z) - ↑a * 32)
    obtain rfl | a0 := eq_or_ne a 0
    --> x✝ : 0 ≤ recY k
    --> h : (if 0 = 0 then v + if l = 0 then recOp k else 0 else if v + 0 * noise z < 0 * 32 then 2 ^ 64 - 1 - (0 * 32 - (v + 0 * noise z) - 1) else v + 0 * noise z - 0 * 32) < 2 ^ 31
    --> ⊢ ↑(if 0 = 0 then v + if l = 0 then recOp k else 0 else if v + 0 * noise z < 0 * 32 then 2 ^ 64 - 1 - (0 * 32 - (v + 0 * noise z) - 1) else v + 0 * noise z - 0 * 32) - 2 ^ 30 = … + ↑(if 0 = 0 ∧ l = 0 then recOp k else 0) + (↑0 * ↑(noise z) - ↑0 * 32)
    · simp; /-> ⊢ (↑v + if l = 0 then ↑(recOp k) else 0) - 1073741824 = … + if l = 0 then ↑(recOp k) else 0 -/ omega
    --> a0 : a ≠ 0
    · simp only [a0, false_and, if_false] at h ⊢; /-> h : (if v + a * noise z < a * 32 then … else v + a * noise z - a * 32) < 2 ^ 31  ⊢ ↑(if v + a * noise z < a * 32 then … else v + a * noise z - a * 32) - 2 ^ 30 = … + ↑0 + (↑a * ↑(noise z) - ↑a * 32) -/ split_ifs at h ⊢ <;> omega
  have := randint_lt d (3 * wordOf m) (Nat.two_pow_pos 62)
  --> this : randint d (3 * wordOf m) (2 ^ 62) < 2 ^ 62
  rw [show ite (_ < 32 * recRows k) 0 _ = ampAt k (m - 32 * recBase k) from if_congr (by omega) rfl rfl] at e
  rw [e.2.2, sourceAt, kick, seedAt, refined, Nat.add_mul_mod_self_left, bitsAt]
  have a : ampAt k (m - 32 * recBase k) ≤ recY k := by unfold ampAt; /-> ⊢ (if m - 32 * recBase k < 32 * recRows k then 0 else recY k) ≤ recY k -/ split <;> omega
  generalize ampAt .. = amp at *
  --> amp : ℕ;  a : amp ≤ recY k  ⊢ (long)
  obtain o | o := m.mod_two_eq_zero_or_one <;> simp only [o, one_ne_zero, if_true, if_false, pow_zero, pow_one]
  --> o : m % 2 = 0  ⊢ (long)
  on_goal 1 => rw [s _ _ _ e.1 a, show 32 * since .. + _ = m - 32 * recBase k by omega]
  on_goal 2 => rw [s _ _ _ e.2.1 a, show 32 * since .. + _ + 1 = m - 32 * recBase k by omega]
  all_goals exact congrArg _ (mul_eq_mul_left_iff.2 (or_iff_not_imp_right.2 fun _ => by rw [if_neg (by omega)]; congr 3; omega))

end Run

end
end R

end

section -- R.Claims


/-! The program's table of claims, as trees. -/
namespace R
open Finset Numerics Chance Real
noncomputable section

def passes (t : ℕ) : ℝ := sInf {c | Below (outcome · t) c}

def rare : ℝ := 1 / 1000000000 / leniency

def luck (t : ℕ) : ℝ := log (passes t ^ repeats t) / log rare

def share : ℕ → ℝ
  | 0 => 1 - ∑ t ∈ range numericTests, luck t
  | t + 1 => luck t

def vertex (v key : ℕ) : ℝ := logLevel (lookup key) (if v ≠ 0 ∧ max (v - 1) 4 = lookup key then 1 else 0)

instance cfg : Cfg := ⟨lookup, stored, pick, circuit, exp ∘ ∑ v ∈ range (numericTests + 1), share v • vertex v, fun _ => exp_pos _⟩

variable {n : ℕ}

theorem op_ne (h : opOf n ≠ 0) : n ≠ 0 ∧ fst n < n ∧ snd n < n := by grind [opOf, fst, snd]

def raw (n : ℕ) : Raw := if h : opOf n = 0 then .lit (nat n) else .node (opOf n) (raw (fst n)) (raw (snd n))
decreasing_by exacts [(op_ne h).2.1, (op_ne h).2.2]

theorem raw_node (h : opOf n ≠ 0) : raw n = .node (opOf n) (raw (fst n)) (raw (snd n)) := by rw [raw, dif_neg h]

theorem raw_zero : raw 0 = .lit 0 := by rw [raw, nat]; rfl

theorem raw_parts (n) : (raw n).fst = raw (fst n) ∧ (raw n).snd = raw (snd n) := …  -- left out, as it's much like another proof

@[simp] theorem raw_fst : (raw n).fst = raw (fst n) := (raw_parts n).1
@[simp] theorem raw_snd : (raw n).snd = raw (snd n) := (raw_parts n).2
@[simp] theorem fst_eq : n - 1 - toFst n = fst n := rfl
@[simp] theorem snd_eq : n - 1 - toSnd n = snd n := rfl

@[simp] theorem raw_arg (i) : (raw n).arg i = raw (arg n i) := by
  induction i generalizing n <;> rw [arg] <;> simp [Raw.arg, *]

@[simp] theorem raw_nat : (raw n).nat = nat n := …  -- left out, as it's much like another proof

@[simp] theorem raw_count (i) : (raw n).count i = Numerics.number n i := by simp [Raw.count, Numerics.number]
@[simp] theorem raw_datum : datum = Numerics.datum := by kernel_rfl

theorem raw_shape (n) : (raw n).rows = rows n ∧ (raw n).cols = cols n := …  -- left out, as it's much like another proof

@[simp] theorem raw_rows : (raw n).rows = rows n := (raw_shape n).1
@[simp] theorem raw_cols : (raw n).cols = cols n := (raw_shape n).2

theorem shape_eq (h : 17 < opOf n) : rows n = (if opOf n = 20 then nat (fst n) * rows (snd n) else rows (fst n)) ∧
    cols n = if opOf n = 20 then nat (fst n) * cols (snd n) else cols (snd n) := by
  simpa [raw_node h.ne_bot, Raw.rows, Raw.cols, Nat.not_lt.2 h, eq_comm] using raw_shape n

def leafEntry {α : Type} [Ring α] (env : ℕ → ℕ → α) (op n m x y i j : ℕ) : α :=
  if op < 15 then (if i = leafIndex op n x y j then leafFactor env op x y j else 0) else leafFactor env op x y (i * m + j)

theorem raw_val (h : opOf n ≠ 0) (env i j) : (raw n).val env i j =
    let a := (raw (fst n)).val env; let b := (raw (snd n)).val env
    if opOf n < 17 then leafEntry env (opOf n) (rows n) (cols n) (nameOf n) (nat (snd n)) i j
    else if opOf n = 17 then (circuit (nameOf n)).entry (cut (cols (snd n)) (b 0)) (rows n) (cols n) i j
    else if opOf n = 18 then ∑ k ∈ range (cols (fst n)), a i k * b k j else if opOf n = 19 then a i j + b i j
    else if i / rows (snd n) = j / cols (snd n) then b (i % rows (snd n)) (j % cols (snd n)) else 0 := …  -- left out, as it's much like another proof

theorem isNoise (h : isBell = 0) : IsNoise (2 ^ 24) noise := by
  obtain ⟨a, b, c, d⟩ := checked h
  --> a : ∀ v < 65, bell v ≤ 1.000002 * rexp (-((↑v - 32) ^ 2 / 32)) / √(π * 32)
  --> b : ∀ v < 65, bell (64 - v) = bell v;  c : |∑ v ∈ range 65, bell v * (↑v - 32) ^ 2 - 16| ≤ 2e-3
  --> d : ∑ v ∈ range 65, bell v * (↑v - 32) ^ 4 ≤ 770
  have e (f : ℕ → ℝ) : ∑ z ∈ range (2 ^ 24), f (noise z) = (2 ^ 24 : ℕ) * ∑ v ∈ range 65, bell v * f v := by
    refine ((sum_congr rfl fun z _ => congrArg (fun v => f (v % 64)) (if_congr (by unfold cutoff; omega) rfl rfl)).trans
      (sum_div_mod (fun b z => f ((if z < cutoff b then «alias» b else «alias» b / 64) % 64)) 64 262144)).trans ?_
    --> ⊢ ∑ i ∈ range 64, ∑ j ∈ range 262144, f ((if j < cutoff i then «alias» i else «alias» i / 64) % 64) = …
    simp only [bell, div_mul_eq_mul_div, ← sum_div, Nat.cast_sum, sum_mul]
    --> ⊢ … = ↑(2 ^ 24) * ((∑ i ∈ range 65, ∑ i_1 ∈ range 64, ↑((if «alias» i_1 % 64 = i then cutoff i_1 else 0) + if «alias» i_1 / 64 % 64 = i then 262144 - cutoff i_1 else 0) * f i) / 16777216)
    rw [show ((2 ^ 24 : ℕ) : ℝ) = 16777216 by norm_num, mul_div_cancel₀ _ (by simp), sum_comm (s := range 65)]
    --> ⊢ … = ∑ y ∈ range 64, ∑ x ∈ range 65, ↑((if «alias» y % 64 = x then cutoff y else 0) + if «alias» y / 64 % 64 = x then 262144 - cutoff y else 0) * f x
    refine sum_congr rfl fun b _ => ?_
    --> b : ℕ;  x✝ : b ∈ range 64
    --> ⊢ ∑ j ∈ range 262144, f ((if j < cutoff b then «alias» b else «alias» b / 64) % 64) = ∑ x ∈ range 65, ↑((if «alias» b % 64 = x then cutoff b else 0) + if «alias» b / 64 % 64 = x then 262144 - cutoff b else 0) * f x
    have k (x) : x % 64 < 65 := by omega
    have le : cutoff b ≤ 262144 := min_le_right ..
    generalize cutoff b = t, 262144 = N at *
    --> t N : ℕ;  le : t ≤ N
    --> ⊢ ∑ j ∈ range N, f ((if j < t then «alias» b else «alias» b / 64) % 64) = ∑ x ∈ range 65, ↑((if «alias» b % 64 = x then t else 0) + if «alias» b / 64 % 64 = x then N - t else 0) * f x
    obtain ⟨u, rfl⟩ := le.dest
    --> u : ℕ;  le : t ≤ t + u
    --> ⊢ ∑ j ∈ range (t + u), … = ∑ x ∈ range 65, ↑(… + if «alias» b / 64 % 64 = x then t + u - t else 0) * f x
    rw [sum_range_add, sum_congr rfl fun _ m => by rw [if_pos (mem_range.1 m)]]
    --> ⊢ ∑ x ∈ range t, f («alias» b % 64) + ∑ x ∈ range u, f ((if t + x < t then «alias» b else «alias» b / 64) % 64) = …
    simp [add_mul, sum_add_distrib, k]
  refine ⟨bell, ⟨fun v => div_nonneg (Nat.cast_nonneg _) (by simp), a, b, ?_, c, d⟩, e⟩
  --> ⊢ ∑ v ∈ range 65, bell v = 1
  replace e := e fun _ => 1
  --> e : ∑ z ∈ range (2 ^ 24), 1 = ↑(2 ^ 24) * ∑ v ∈ range 65, bell v * 1
  simp only [sum_const, card_range, nsmul_eq_mul, mul_one] at e
  --> e : ↑(2 ^ 24) = ↑(2 ^ 24) * ∑ x ∈ range 65, bell x
  exact (mul_eq_left₀ (by simp)).1 e.symm

-- Left out here: 26 repetitive declarations (solve_eq, solve_unique, solve_succ, …, total).
end
end R
namespace R
open Finset Real MeasureTheory Process
open scoped Nat
noncomputable section
variable [Cfg]
namespace Job
variable (J : Job) (j : ℕ) (e : Raw) (W : (ℕ → ℝ) → ((ℕ → ℝ) → ℝ) → ℝ) (x : ℕ → ℤ) (Q : (ℕ → ℝ) → ℝ)
def chance (F : (ℕ → ℤ) → ℝ) : ℝ := J.ex (J.time 0) (J.time j) F x

variable {J j e W x Q}

theorem spread_nonneg (q : IsQ Q) : 0 ≤ J.spread j e x Q := mul_nonneg (sq_nonneg _) (sum_nonneg fun _ _ => q.1 _)
theorem total_nonneg (q : IsQ Q) {n} : 0 ≤ J.total j x Q n := sum_nonneg fun _ _ => q.1 _

theorem Stage.gauss (S : J.Stage j e W) (i : J.Inv (J.time j) x) (q : IsQ Q) : ∃ w ≥ 0, ∀ t > 0,
    J.ex (J.time j) (J.time (j + 1)) (fun y => exp (-(J.total (j + 1) y Q e.cols * t))) x ≤ J.floor +
      exp (-(J.m * log (1 + w * t + 32.6 * J.spread j e x Q * t) +
        (∑ r ∈ range (J.h + J.k), if r < J.h ∨ J.amp j = 0 then Q (J.centre j e x r) else 0) * t / (1 + w * t))) := …  -- left out, as it's much like another proof

theorem markov {F : (ℕ → ℤ) → ℝ} {c : ℝ} (i : J.Inv (J.time 0) x) (G : (ℕ → ℤ) → ℝ) (h : ∀ y, F y ≤ c * G y) : J.chance j x F ≤ c * J.ex (J.time 0) (J.time j) G x :=
  (ex_mono (J.mono j.zero_le) i fun y _ _ => h y).trans (ex_mul (J.mono j.zero_le) _).le

variable {B X : ℝ}

theorem frob (S : J.Stage 0 e W) (i : J.Inv (J.time 0) x) (p : J.par 0 x = 0) (k0 : 0 < J.k) (a0 : 0 < J.amp 0) (B0 : 0 < B)
    (X0 : 0 < X) (no : ¬ e.Test 41 X) : J.chance 1 x (fun y => exp (J.m * (1 - squares ((J.h + J.k) * e.cols) (J.out 1 y) / B))) ≤
      exp J.m * J.floor + exp (J.m * (1 + log (B / (32.6 * J.amp 0 ^ 2 * J.m))) - J.m * log X) := by
  obtain ⟨w, w0, g⟩ := S.gauss i (.squares e.cols)
  --> w : ℝ;  w0 : w ≥ 0
  --> g : ∀ t > 0, J.ex (J.time 0) (J.time (0 + 1)) (fun y => rexp (-(J.total (0 + 1) y (squares e.cols) e.cols * t))) x ≤ J.floor + rexp (-(J.m * log (1 + w * t + 32.6 * J.spread 0 e x (squares e.cols) * t) + (∑ r ∈ range (J.h + J.k), if r < J.h ∨ J.amp 0 = 0 then squares e.cols (J.centre 0 e x r) else 0) * t / (1 + w * t)))
  have m0 : 0 < J.m := by unfold m; /-> ⊢ 0 < 0.4895 * ↑J.k -/ positivity
  have l : J.amp 0 ^ 2 * X ≤ J.spread 0 e x (squares e.cols) := by rw [spread, p]; gcongr; /-> ⊢ X ≤ ∑ i ∈ range e.rows, squares e.cols (e.row 0 i) -/ exact le_of_not_ge no
  grw [markov (c := exp J.m) i (fun y => exp (-(J.total 1 y (squares e.cols) e.cols * (J.m / B)))) fun y => (by
    --> y : ℕ → ℤ  ⊢ … ≤ rexp J.m * rexp (-(J.total 1 y (squares e.cols) e.cols * (J.m / B)))
    rw [total, squares_rows, ← exp_add]; exact le_of_eq (by ring_nf)), g _ (by positivity), mul_add, ← exp_add, ← l]
  --> ⊢ rexp J.m * J.floor + rexp (J.m + -(J.m * log (1 + w * (J.m / B) + 32.6 * (↑(J.amp 0) ^ 2 * X) * (J.m / B)) + (∑ r ∈ range (J.h + J.k), if r < J.h ∨ J.amp 0 = 0 then squares e.cols (J.centre 0 e x r) else 0) * (J.m / B) / (1 + w * (J.m / B)))) ≤ …
  grw [← sum_nonneg fun r _ => ite_nonneg ((IsQ.squares _).1 _) le_rfl, ← le_add_of_nonneg_left (b := 1 + _) (by positivity),
    show B / (32.6 * J.amp 0 ^ 2 * J.m) = X / (32.6 * (J.amp 0 ^ 2 * X) * (J.m / B)) by field, log_div X0.ne' (by positivity)]
  --> ⊢ rexp J.m * J.floor + rexp (J.m + -(J.m * log (32.6 * (↑(J.amp 0) ^ 2 * X) * (J.m / B)) + 0 * (J.m / B) / (1 + w * (J.m / B)))) ≤ rexp J.m * J.floor + rexp (J.m * (1 + (log X - log (32.6 * (↑(J.amp 0) ^ 2 * X) * (J.m / B)))) - J.m * log X)
  exact le_of_eq (by congr 2; /-> ⊢ J.m + … = … - J.m * log X -/ ring)

theorem eig {T a : ℕ} (S : ∀ j ≤ T, J.Stage j e W ∧ J.par j = 0 ∧ J.inp j = J.out j ∧ J.amp j = a) (i : J.Inv (J.time 0) x)
    (h0 : J.h = 0) (k1 : J.k = 1) (sq : e.cols = e.rows) (a0 : 0 < a) (B0 : 0 < B) (X0 : 0 < X) (no : ¬ e.Test 42 X) :
    J.chance (T + 1) x (fun y => exp (0.4895 * (1 - squares e.cols (J.out (T + 1) y) / B))) ≤
      exp (0.4895 * (1 + log (1 + B / (15 * a ^ 2)) - (T + 1) * log (min (X ^ 2) 62))) := by
  obtain ⟨v, l, lt, ev, v0⟩ : ∃ v l, X < l ∧ Matrix.mulVec (.of fun i j : Fin e.rows => e.row 0 i j) v = l • v ∧ v ≠ 0 := by
    simpa [Raw.Test, Eig] using no
  let f : (ℕ → ℝ) →ₗ[ℝ] ℝ := ∑ i, v i • .proj i.1
  have fe (y) : f y = ∑ i, y i.1 * v i := by simp [f, mul_comm]
  have q : IsQ (f · ^ 2) := ⟨fun _ => sq_nonneg _, fun x y => ⟨f x * f y, fun t => by simp; /-> i : J.Inv (J.time 0) x✝;  x y : ℕ → ℝ;  t : ℝ  ⊢ (f x + t * f y) ^ 2 = f x ^ 2 + 2 * (f x * f y) * t + f y ^ 2 * t ^ 2 -/ ring⟩⟩
  replace ev (i : Fin e.rows) : f (e.row 0 i) = l * v i := (fe _).trans (congrFun ev i)
  replace v0 : 0 < ∑ i, v i ^ 2 := by simpa [pow_two] using! (dot_nonneg v).lt_of_ne' (by simpa)
  have fr (y) : f (rowOf e.cols 0 y) = f y := by simp [fe, rowOf, cut, sq]
  obtain ⟨G0, G1, G2⟩ : 0 < min (X ^ 2) 62 ∧ min (X ^ 2) 62 ≤ 62 ∧ min (X ^ 2) 62 ≤ l ^ 2 :=
    ⟨by positivity, min_le_right .., min_le_of_left_le (by gcongr)⟩
  generalize min (X ^ 2) 62 = G at *
  --> G : ℝ;  G0 : 0 < G;  G1 : G ≤ 62;  G2 : G ≤ l ^ 2
  --> ⊢ … ≤ rexp (0.4895 * (1 + log (1 + B / (15 * ↑a ^ 2)) - (↑T + 1) * log G))
  obtain ⟨V, V1, eV⟩ : ∃ V, a ^ 2 * (G * ∑ i, v i ^ 2) ≤ V ∧ ∀ j ≤ T, ∀ x, J.width j e W x (f · ^ 2) 0 = V :=
    ⟨|W 0 (f · ^ 2)| + a ^ 2 * (l ^ 2 * ∑ i, v i ^ 2), by grw [G2]; simp, fun j h x => by
      --> i : J.Inv (J.time 0) x✝;  j : ℕ;  h : j ≤ T
      --> ⊢ J.width j e W x (fun x => f x ^ 2) 0 = |W 0 fun x => f x ^ 2| + ↑a ^ 2 * (l ^ 2 * ∑ i, v i ^ 2)
      simp [width, spread, h0, S j h, sum_range, ev, mul_pow, mul_sum]⟩
  have V0 : 0 < V := V1.trans_lt' (by positivity)
  have st (j) (h : j ≤ T) (x s) (hs : 32.6 / G ≤ s) : J.ex (J.time j) (J.time (j + 1)) (fun y => heat s (V⁻¹ * f (J.out (j + 1) y) ^ 2)) x ≤
      heat (s + 32.6) (V⁻¹ * (G * f (J.out j x) ^ 2)) := by
    have s0 : 0 < s := hs.trans_lt' (by positivity)
    have := (S j h).1.le x _ s V⁻¹ q s0 (by positivity) (by grw [h0, eV j h, ← hs, G1]; /-> ⊢ 163 / 310 * (V⁻¹ * V) ≤ 32.6 / 62 -/ norm_num [V0.ne'])
    --> this : J.ex (J.time j) (J.time (j + 1)) (fun y => ∏ r ∈ range (J.h + J.k), heat s (V⁻¹ * f (rowOf e.cols r (J.out (j + 1) y)) ^ 2)) x ≤ ∏ r ∈ range (J.h + J.k), heat (s + 32.6 * (V⁻¹ * J.width j e W x (fun x => f x ^ 2) r)) (V⁻¹ * f (J.centre j e x r) ^ 2)
    simp [h0, k1, fr, eV j h, V0.ne', centre, S j h, sum_range, ev, mul_left_comm _ l, ← mul_sum, ← fe, mul_pow] at this
    --> this : J.ex (J.time j) (J.time (j + 1)) (fun y => heat s (V⁻¹ * f (J.out (j + 1) y) ^ 2)) x ≤ heat (s + 32.6) (V⁻¹ * (l ^ 2 * f (J.out j x) ^ 2))
    grw [this, heat, heat, G2]
  have all (j) (h : j ≤ T) (s) (hs : 32.6 / G ≤ s) : J.ex (J.time 0) (J.time (j + 1)) (fun y => heat s (V⁻¹ * f (J.out (j + 1) y) ^ 2)) x ≤
      exp (-(0.4895 * (log 32.6 + j * log G))) := by
    induction j generalizing s <;> have s0 : 0 < s := hs.trans_lt' (by positivity)
    --> h : 0 ≤ T;  s0 : 0 < s
    --> ⊢ J.ex (J.time 0) (J.time (0 + 1)) (fun y => heat s (V⁻¹ * f (J.out (0 + 1) y) ^ 2)) x ≤ rexp (-(0.4895 * (log 32.6 + ↑0 * log G)))
    case zero =>
      grw [st 0 h x s hs, heat, ← le_add_of_nonneg_right (b := _ / _) (by positivity), ← le_add_of_nonneg_left s0.le]
      --> ⊢ rexp (-(0.4895 * log 32.6)) ≤ rexp (-(0.4895 * (log 32.6 + ↑0 * log G)))
      simp
    --> a✝ : n✝ ≤ T → ∀ (s : ℝ), 32.6 / G ≤ s → J.ex (J.time 0) (J.time (n✝ + 1)) (fun y => heat s (V⁻¹ * f (J.out (n✝ + 1) y) ^ 2)) x ≤ rexp (-(0.4895 * (log 32.6 + ↑n✝ * log G)))
    --> h : n✝ + 1 ≤ T;  s0 : 0 < s
    --> ⊢ J.ex (J.time 0) (J.time (n✝ + 1 + 1)) (fun y => heat s (V⁻¹ * f (J.out (n✝ + 1 + 1) y) ^ 2)) x ≤ rexp (-(0.4895 * (log 32.6 + ↑(n✝ + 1) * log G)))
    case succ j ih =>
      --> ih : j ≤ T → ∀ (s : ℝ), 32.6 / G ≤ s → J.ex (J.time 0) (J.time (j + 1)) (fun y => heat s (V⁻¹ * f (J.out (j + 1) y) ^ 2)) x ≤ rexp (-(0.4895 * (log 32.6 + ↑j * log G)))
      --> h : j + 1 ≤ T
      --> ⊢ J.ex (J.time 0) (J.time (j + 1 + 1)) (fun y => heat s (V⁻¹ * f (J.out (j + 1 + 1) y) ^ 2)) x ≤ rexp (-(0.4895 * (log 32.6 + ↑(j + 1) * log G)))
      rw [ex_trans (J.mono (j + 1).zero_le) (J.mono (j + 1).le_succ)]
      --> ⊢ J.ex (J.time 0) (J.time (j + 1)) (J.ex (J.time (j + 1)) (J.time (j + 1).succ) fun y => …) x ≤ …
      refine (ex_mono (G := fun y => exp (-(0.4895 * log G)) * heat ((s + 32.6) / G) (V⁻¹ * f (J.out (j + 1) y) ^ 2))
        (J.mono (by simp)) i fun y _ _ => (st _ h y s hs).trans_eq ?_).trans ?_
      --> y : ℕ → ℤ;  x✝¹ : J.Inv (J.time (j + 1)) y;  x✝ : cut (J.time 0) y = cut (J.time 0) x
      --> ⊢ heat (s + 32.6) (V⁻¹ * (G * f (J.out (j + 1) y) ^ 2)) = rexp (-(0.4895 * log G)) * heat ((s + 32.6) / G) (V⁻¹ * f (J.out (j + 1) y) ^ 2)
      · rw [heat, heat, ← exp_add, exp_eq_exp, log_div (by positivity) G0.ne']
        --> ⊢ -(0.4895 * log (s + 32.6) + V⁻¹ * (G * f (J.out (j + 1) y) ^ 2) / (s + 32.6)) = -(0.4895 * log G) + -(0.4895 * (log (s + 32.6) - log G) + V⁻¹ * f (J.out (j + 1) y) ^ 2 / ((s + 32.6) / G))
        field
      --> ⊢ J.ex (J.time 0) (J.time (j + 1)) (fun y => rexp (-(0.4895 * log G)) * heat ((s + 32.6) / G) (V⁻¹ * f (J.out (j + 1) y) ^ 2)) x ≤ …
      · grw [ex_mul (J.mono (by simp)), ih (by omega) _ (by gcongr; simp [s0.le]), ← exp_add, exp_le_exp]
        --> ⊢ -(0.4895 * log G) + -(0.4895 * (log 32.6 + ↑j * log G)) ≤ -(0.4895 * (log 32.6 + ↑(j + 1) * log G))
        push_cast; /-> ⊢ -(0.4895 * log G) + -(0.4895 * (log 32.6 + ↑j * log G)) ≤ -(0.4895 * (log 32.6 + (↑j + 1) * log G)) -/ linarith only
  refine (markov (c := exp (0.4895 * (1 + log (32.6 * (1 + B / (15 * a ^ 2)) / G)))) i _ fun y => ?_).trans
    ((mul_le_mul_of_nonneg_left (all T le_rfl (32.6 * (1 + B / (15 * a ^ 2)) / G) ?_) (exp_nonneg _)).trans_eq ?_)
  --> y : ℕ → ℤ
  --> ⊢ … ≤ rexp (0.4895 * (1 + log (32.6 * (1 + B / (15 * ↑a ^ 2)) / G))) * heat (32.6 * (1 + B / (15 * ↑a ^ 2)) / G) (V⁻¹ * f (J.out (T + 1) y) ^ 2)
  · have : V⁻¹ * f (J.out (T + 1) y) ^ 2 / (32.6 * (1 + B / (15 * a ^ 2)) / G) ≤ 0.4895 * (squares e.cols (J.out (T + 1) y) / B) := by
      grw [fe, sum_mul_sq_le_sq_mul_sq, ← V1, ← le_add_of_nonneg_left zero_le_one, squares, sq, sum_range, ← show (15 / 32.6 : ℝ) ≤ 0.4895 by norm_num]
      --> ⊢ (↑a ^ 2 * (G * ∑ i, v i ^ 2))⁻¹ * ((∑ i, J.out (T + 1) y ↑i ^ 2) * ∑ i, v i ^ 2) / (32.6 * (B / (15 * ↑a ^ 2)) / G) ≤ 15 / 32.6 * ((∑ i, J.out (T + 1) y ↑i ^ 2) / B)
      exact le_of_eq (by field)
    rw [heat, ← exp_add, exp_le_exp]
    --> ⊢ 0.4895 * … ≤ 0.4895 * … + -(0.4895 * log … + V⁻¹ * f (J.out (T + 1) y) ^ 2 / (32.6 * (1 + B / (15 * ↑a ^ 2)) / G))
    linarith only [this]
  --> ⊢ 32.6 / G ≤ 32.6 * (1 + B / (15 * ↑a ^ 2)) / G
  · gcongr; /-> ⊢ 32.6 ≤ 32.6 * (1 + B / (15 * ↑a ^ 2)) -/ exact le_mul_of_one_le_right (by norm_num) (le_add_of_nonneg_right (by positivity))
  --> ⊢ rexp (0.4895 * (1 + log (32.6 * (1 + B / (15 * ↑a ^ 2)) / G))) * rexp (-(0.4895 * (log 32.6 + ↑T * log G))) = …
  · rw [← exp_add, exp_eq_exp, log_div (by positivity) G0.ne', log_mul (by norm_num) (by positivity)]
    --> ⊢ 0.4895 * (1 + (log 32.6 + log (1 + B / (15 * ↑a ^ 2)) - log G)) + -(0.4895 * (log 32.6 + ↑T * log G)) = 0.4895 * …
    ring

/-- Noise of amplitude `a` is enough for the moment `-(n + 1)`. -/
structure Goal (J : Job) where
  (n a N : ℕ)
  c : ℝ
  F : (ℕ → ℤ) → ℝ
  h1 : J.h = 1
  a0 : 0 < a
  c0 : 0 < c
  hm : n + 2 ≤ J.m
  hβ : 1 ≤ ∏ i ∈ range (n + 1), 32.6 * a ^ 2 / 2 ^ 46 * (J.m - 1 - i)

def Goal.Sound (G : J.Goal) (j : ℕ) (Ψ : (ℕ → ℤ) → ℝ → Prop) : Prop := j ≤ G.N ∧ ∀ x c, J.Inv (J.time j) x → Ψ x c →
  J.ex (J.time j) (J.time G.N) (fun y => ((G.c + G.F y) ^ (G.n + 1))⁻¹) x ≤ ((G.c + max c 0) ^ (G.n + 1))⁻¹ + (G.N - j) * J.floor * (G.c ^ (G.n + 1))⁻¹

variable (J) in
/-- Stage `j` is `e`, with the amplitude `a` and the input `R`. -/
def Has (j : ℕ) (e : Raw) (a : ℕ) (R : Reader) : Prop := (∃ W, J.Stage j e W) ∧ J.amp j = a ∧ J.inp j = R

theorem Has.known {a r} (h : J.Has j e a r) (i) (l : j < i := by omega) : Known (J.time i) (J.out (j + 1)) := h.1.choose_spec.known.mono (J.mono l)

variable (J) in
def Takes (j : ℕ) (g : Raw) (i : ℕ) : Prop := ∀ x, J.Inv (J.time j) x → g.Gathers (J.out i x) (J.par j x)

variable (J) in
def Walks (j len : ℕ) (s : Raw) (a : ℕ) : Prop := J.Has j (s.arg 0) a 0 ∧ ∀ i < len, J.Has (j + 1 + i) (s.arg 1) a 0 ∧ J.Takes (j + 1 + i) (s.arg 2) (j + 1 + i)

theorem Walks.known {len s a} (w : J.Walks j len s a) (m i) (l : m ≤ len ∧ j + m < i := by omega) : Known (J.time i) (J.out (j + 1 + m)) := by
  obtain _ | m := m
  --> l : 0 ≤ len ∧ j + 0 < i  ⊢ Known (J.time i) (J.out (j + 1 + 0))
  exacts [w.1.known i, (w.2 m l.1).1.known i]

namespace Goal.Sound
variable {G : J.Goal} {Ψ : (ℕ → ℤ) → Raw.Game} {ok : (ℕ → ℤ) → (ℕ → ℝ) → Prop} {len : ℕ} {s : Raw}

theorem stage {mean : _ → _ → _ → ℝ} (g : G.Sound (j + 1) fun x => Ψ x (J.out (j + 1) x)) (S : J.Stage j e W) (k : Known (J.time j) Ψ)
    (o : ∀ x, J.Inv (J.time j) x → ok x (J.par j x))
    (m : ∀ x Q, (∑ r ∈ range (J.h + J.k), if r < J.h ∨ J.amp j = 0 then Q (J.centre j e x r) else 0) + 2 ^ 46 / G.a ^ 2 * J.spread j e x Q = mean x (J.par j x) Q) :
    G.Sound j fun x => e.Step (J.h + J.k) (ok x) (mean x) (Ψ x) := by
  refine ⟨j.le_succ.trans g.1, fun x _ i ⟨Q, c, c0, q, h, l⟩ => ?_⟩
  --> x : ℕ → ℤ;  x✝¹ : ℝ;  i : J.Inv (J.time j) x
  --> x✝ : (fun x => e.Step (J.h + J.k) (ok x) (mean x) (Ψ x)) x x✝¹;  Q : (ℕ → ℝ) → ℝ;  c : ℝ;  c0 : c ≥ 0
  --> q : IsQ Q;  h : ∀ (y : ℕ → ℝ), Ψ x y (c + ∑ r ∈ range (J.h + J.k), Q (rowOf e.cols r y))
  --> l : ∀ («π» : ℕ → ℝ), ok x «π» → x✝¹ ≤ c + mean x «π» Q
  --> ⊢ J.ex (J.time j) (J.time G.N) (fun y => ((G.c + G.F y) ^ (G.n + 1))⁻¹) x ≤ ((G.c + max x✝¹ 0) ^ (G.n + 1))⁻¹ + (↑G.N - ↑j) * J.floor * (G.c ^ (G.n + 1))⁻¹
  obtain ⟨w, w0, b⟩ := S.gauss i q
  --> w : ℝ;  w0 : w ≥ 0
  --> b : ∀ t > 0, J.ex (J.time j) (J.time (j + 1)) (fun y => rexp (-(J.total (j + 1) y Q e.cols * t))) x ≤ J.floor + rexp (-(J.m * log (1 + w * t + 32.6 * J.spread j e x Q * t) + (∑ r ∈ range (J.h + J.k), if r < J.h ∨ J.amp j = 0 then Q (J.centre j e x r) else 0) * t / (1 + w * t)))
  have le := J.mono j.le_succ
  --> le : J.time j ≤ J.time j.succ
  have := G.c0; have := G.a0
  --> this✝ : 0 < G.c;  this : 0 < G.a
  have : 0 ≤ J.spread j e x Q := spread_nonneg q
  have : 0 ≤ J.floor := exp_nonneg _
  have A0 : 0 ≤ ∑ r ∈ range (J.h + J.k), if r < J.h ∨ J.amp j = 0 then Q (J.centre j e x r) else 0 :=
    sum_nonneg fun _ _ => ite_nonneg (q.1 _) le_rfl
  rw [show 32.6 * J.spread j e x Q = 32.6 * G.a ^ 2 / 2 ^ 46 * (2 ^ 46 / G.a ^ 2 * J.spread j e x Q) by field] at b
  --> b : ∀ t > 0, … ≤ J.floor + rexp (-(J.m * log (1 + w * t + 32.6 * ↑G.a ^ 2 / 2 ^ 46 * (2 ^ 46 / ↑G.a ^ 2 * J.spread j e x Q) * t) + …))
  grw [ex_trans le (J.mono g.1), ex_mono le i fun y i n => g.2 y (c + J.total (j + 1) y Q e.cols) i (by simpa only [k y x n] using! h _), l _ (o x i), ← m]
  --> ⊢ J.ex (J.time j) (J.time j.succ) (fun y => ((G.c + max (c + J.total (j + 1) y Q e.cols) 0) ^ (G.n + 1))⁻¹ + (↑G.N - ↑(j + 1)) * J.floor * (G.c ^ (G.n + 1))⁻¹) x ≤ ((G.c + max (c + ((∑ r ∈ range (J.h + J.k), if r < J.h ∨ J.amp j = 0 then Q (J.centre j e x r) else 0) + 2 ^ 46 / ↑G.a ^ 2 * J.spread j e x Q)) 0) ^ (G.n + 1))⁻¹ + …
  conv in (_ ^ _)⁻¹ => rw [← one_mul (_)⁻¹, max_eq_left (add_nonneg c0 (total_nonneg q)), ← add_assoc]
  --> ⊢ J.ex (J.time j) (J.time j.succ) (fun y => 1 * ((G.c + c + J.total (j + 1) y Q e.cols) ^ (G.n + 1))⁻¹ + …) x ≤ …
  grw [ex_affine le, moment le (fun _ => total_nonneg q) G.hm (by positivity) G.hβ (by positivity) A0 (by positivity) w0 b,
    max_eq_left (by positivity), ← pow_le_pow_left₀ G.c0.le (le_add_of_nonneg_right c0)]
  --> ⊢ 1 * ((((G.c + c + ∑ r ∈ range (J.h + J.k), …) + …) ^ (G.n + 1))⁻¹ + J.floor * (G.c ^ (G.n + 1))⁻¹) + (↑G.N - ↑(j + 1)) * J.floor * (G.c ^ (G.n + 1))⁻¹ ≤ ((G.c + (c + ((∑ r ∈ range (J.h + J.k), if r < J.h ∨ J.amp j = 0 then Q (J.centre j e x r) else 0) + 2 ^ 46 / ↑G.a ^ 2 * J.spread j e x Q))) ^ (G.n + 1))⁻¹ + …
  simp only [← add_assoc, Nat.cast_succ]
  --> ⊢ … + (↑G.N - (↑j + 1)) * J.floor * (G.c ^ (G.n + 1))⁻¹ ≤ (((G.c + c + ∑ r ∈ range (J.h + J.k), …) + …) ^ (G.n + 1))⁻¹ + …
  linarith only

theorem random (g : G.Sound (j + 1) fun x => Ψ x (J.out (j + 1) x)) (S : J.Has j e G.a 0) (k : Known (J.time j) Ψ) (o : ∀ x, J.Inv (J.time j) x → ok x (J.par j x)) :
    G.Sound j fun x => e.Step (J.h + J.k) (ok x) e.mean (Ψ x) :=
  g.stage S.1.choose_spec k o (by simp [S.2, G.h1, G.a0.ne', centre, spread, Raw.mean, S.1.choose_spec.pos, ← mul_assoc])

theorem meet {R i} (K : s.count 0 = J.h + J.k) (S : J.Has j (s.arg 4) 0 R) (t : J.Takes j (s.arg 5) i) (k : Known (J.time j) Ψ)
    (g : G.Sound (j + 1) fun x => Ψ x (J.out (j + 1) x)) : G.Sound j fun x => s.Meet (J.out i x) (Ψ x) (R x) := by
  simp only [Raw.Meet, K]
  --> ⊢ G.Sound j fun x => (s.arg 4).Step (J.h + J.k) ((s.arg 5).Gathers (J.out i x)) ((s.arg 4).applied (J.h + J.k) (R x)) (Ψ x)
  exact g.stage S.1.choose_spec k t (by simp [S.2, centre, spread, Raw.applied])

theorem moves (w : J.Walks j len s G.a) (i m) (h : i + m ≤ len) (k : Known (J.time (j + 1 + i)) Ψ) (g : G.Sound (j + 1 + (i + m)) fun x => Ψ x (J.out (j + 1 + (i + m)) x)) :
    G.Sound (j + 1 + i) fun x => (s.Move (J.h + J.k))^[m] (Ψ x) (J.out (j + 1 + i) x) := by
  induction m generalizing Ψ with
  --> h : i + 0 ≤ len;  g : G.Sound (j + 1 + (i + 0)) fun x => Ψ x (J.out (j + 1 + (i + 0)) x)
  --> ⊢ G.Sound (j + 1 + i) fun x => (s.Move (J.h + J.k))^[0] (Ψ x) (J.out (j + 1 + i) x)
  | zero => exact g
  --> ih : ∀ {Ψ : (ℕ → ℤ) → Raw.Game}, i + m ≤ len → Known (J.time (j + 1 + i)) Ψ → (G.Sound (j + 1 + (i + m)) fun x => Ψ x (J.out (j + 1 + (i + m)) x)) → G.Sound (j + 1 + i) fun x => (s.Move (J.h + J.k))^[m] (Ψ x) (J.out (j + 1 + i) x)
  --> h : i + (m + 1) ≤ len
  --> g : G.Sound (j + 1 + (i + (m + 1))) fun x => Ψ x (J.out (j + 1 + (i + (m + 1))) x)
  --> ⊢ G.Sound (j + 1 + i) fun x => (s.Move (J.h + J.k))^[m + 1] (Ψ x) (J.out (j + 1 + i) x)
  | succ m ih => exact ih (by omega) (fun x y e => congrArg _ (k x y e)) (random (j := j + 1 + (i + m)) g (w.2 _ h).1 (k.mono (J.mono (by simp))) (w.2 _ h).2)

theorem start (w : J.Walks j len s G.a) {m} (h : m ≤ len) (k : Known (J.time j) Ψ) (g : G.Sound (j + 1 + m) fun x => Ψ x (J.out (j + 1 + m) x)) :
    G.Sound j fun x => s.Start (J.h + J.k) ((s.Move (J.h + J.k))^[m] (Ψ x)) :=
  (moves w 0 m (by omega) (k.mono (J.mono (by simp))) (by rwa [zero_add])).random w.1 (fun x y e => congrArg _ (k x y e)) fun _ _ => trivial

end Goal.Sound

structure Sketches (G : J.Goal) (s : Raw) (b a d : ℕ) : Prop where
  right : J.Walks 0 b (s.arg 3) G.a
  left : J.Walks (1 + b) (a + d) (s.arg 2) G.a
  far : J.Has (1 + b + 1 + (a + d)) (s.arg 4) 0 (J.out (1 + b + 1 + (a + d)))
  near : J.Has (1 + b + 1 + (a + d) + 1) (s.arg 4) 0 (J.out (1 + b + 1 + a))
  takes : ∀ i < 2, J.Takes (1 + b + 1 + (a + d) + i) (s.arg 5) (1 + b)
  K : s.count 0 = J.h + J.k
  N : G.N = 1 + b + 1 + (a + d) + 2
  F : ∀ x, G.F x = s.score 10 (J.out (1 + b + 1 + (a + d) + 1) x) + s.score 9 (J.out (1 + b + 1 + (a + d) + 2) x)

theorem Sketches.sound {G : J.Goal} {s : Raw} (S : Sketches G s (s.count 6) (s.count 7) (s.count 8)) : G.Sound 0 fun _ => s.Wins := by
  rw [Raw.Wins, S.K]
  --> ⊢ G.Sound 0 fun x => (s.arg 3).Start (J.h + J.k) (((s.arg 3).Move (J.h + J.k))^[s.count 6] fun y => (s.arg 2).Start (J.h + J.k) (((s.arg 2).Move (J.h + J.k))^[s.count 7] fun z => ((s.arg 2).Move (J.h + J.k))^[s.count 8] (s.Meet y fun a => s.Meet y (fun b c => c ≤ s.score 10 a + s.score 9 b) z) z))
  have r (i h) := S.right.known (s.count 6) i h
  --> r : ∀ (i : ℕ), s.count 6 ≤ s.count 6 ∧ 0 + s.count 6 < i → Known (J.time i) (J.out (0 + 1 + s.count 6))
  have l (i h) := S.left.known (s.count 7) i h
  --> l : ∀ (i : ℕ), s.count 7 ≤ s.count 7 + s.count 8 ∧ 1 + s.count 6 + s.count 7 < i → Known (J.time i) (J.out (1 + s.count 6 + 1 + s.count 7))
  have f (i h) := S.far.known i h
  --> f : ∀ (i : ℕ), 1 + s.count 6 + 1 + (s.count 7 + s.count 8) < i → Known (J.time i) (J.out (1 + s.count 6 + 1 + (s.count 7 + s.count 8) + 1))
  refine .start S.right le_rfl (fun _ _ _ => rfl) <| .start (j := 1 + _) S.left le_self_add ?_ <| .moves S.left _ _ le_rfl ?_ <| .meet S.K S.far (S.takes 0 two_pos) ?_ <|
    .meet S.K S.near (S.takes 1 one_lt_two) ?_ ⟨S.N.ge, fun x c _ i => ?_⟩
  --> ⊢ Known (J.time (1 + s.count 6)) fun x z => … (s.Meet (J.out (0 + 1 + s.count 6) x) fun a => s.Meet (J.out (0 + 1 + s.count 6) x) … z) z
  · exact fun x y e => by simp only [r _ (by omega) x y e]
  --> ⊢ Known (J.time (1 + s.count 6 + 1 + s.count 7)) fun x => s.Meet (J.out (0 + 1 + s.count 6) x) fun a => s.Meet (J.out (0 + 1 + s.count 6) x) … (J.out (1 + s.count 6 + 1 + s.count 7) x)
  iterate 2 exact fun x y e => by simp only [r _ (by omega) x y e, l _ (by omega) x y e]
  --> ⊢ Known (J.time (1 + s.count 6 + 1 + (s.count 7 + s.count 8) + 1)) fun x b c => c ≤ s.score 10 (J.out (1 + s.count 6 + 1 + (s.count 7 + s.count 8) + 1) x) + s.score 9 b
  · exact fun x y e => by simp only [f _ (by omega) x y e]
  --> x : ℕ → ℤ;  c : ℝ;  x✝ : J.Inv (J.time (1 + s.count 6 + 1 + (s.count 7 + s.count 8) + 1 + 1)) x
  --> i : (fun x c => c ≤ s.score 10 (J.out (1 + s.count 6 + 1 + (s.count 7 + s.count 8) + 1) x) + s.score 9 (J.out (1 + s.count 6 + 1 + (s.count 7 + s.count 8) + 1 + 1) x)) x c
  --> ⊢ J.ex (J.time (1 + s.count 6 + 1 + (s.count 7 + s.count 8) + 1 + 1)) (J.time G.N) (fun y => ((G.c + G.F y) ^ (G.n + 1))⁻¹) x ≤ ((G.c + max c 0) ^ (G.n + 1))⁻¹ + (↑G.N - ↑(1 + s.count 6 + 1 + (s.count 7 + s.count 8) + 1 + 1)) * J.floor * (G.c ^ (G.n + 1))⁻¹
  have := G.c0
  --> this : 0 < G.c
  have : 0 ≤ G.F x := by rw [S.F]; unfold Raw.score squares; /-> ⊢ 0 ≤ ↑(s.count 10) * ∑ i ∈ range (s.count 0 * (s.arg 4).cols), J.out (1 + s.count 6 + 1 + (s.count 7 + s.count 8) + 1) x i ^ 2 + ↑(s.count 9) * ∑ i ∈ range (s.count 0 * (s.arg 4).cols), J.out (1 + s.count 6 + 1 + (s.count 7 + s.count 8) + 2) x i ^ 2 -/ positivity
  grw [S.N, ex_self, sub_self, zero_mul, zero_mul, add_zero, max_le (i.trans (S.F x).ge) this]

theorem Goal.Sound.chance {G : J.Goal} {P} (g : G.Sound 0 fun _ => P) (h : P X) (i : J.Inv (J.time 0) x) (B0 : 0 ≤ B) (X0 : 0 < X) :
    J.chance G.N x (fun y => (B / (G.c + G.F y)) ^ (G.n + 1)) ≤ B ^ (G.n + 1) * ((X ^ (G.n + 1))⁻¹ + G.N * J.floor * (G.c ^ (G.n + 1))⁻¹) := by
  have := G.c0
  --> this : 0 < G.c
  have g := g.2 x X i h
  --> g : J.ex (J.time 0) (J.time G.N) (fun y => ((G.c + G.F y) ^ (G.n + 1))⁻¹) x ≤ ((G.c + max X 0) ^ (G.n + 1))⁻¹ + (↑G.N - ↑0) * J.floor * (G.c ^ (G.n + 1))⁻¹
  grw [max_eq_left X0.le, Nat.cast_zero, sub_zero, ← le_add_of_nonneg_left (a := X) this.le] at g
  --> g : … ≤ (X ^ (G.n + 1))⁻¹ + ↑G.N * J.floor * (G.c ^ (G.n + 1))⁻¹
  grw [← g]
  --> ⊢ … ≤ B ^ (G.n + 1) * J.ex (J.time 0) (J.time G.N) (fun y => ((G.c + G.F y) ^ (G.n + 1))⁻¹) x
  exact markov i _ fun y => (div_pow ..).le

end Job

end
end R

end

section -- R.Stages




/-! The layout of a noisy test makes it a sequence of stages. -/
namespace R
open Finset Numerics Function
noncomputable section

variable {j a b c i k l m n r t u L par time base st e amp src : ℕ} {x y : ℕ → ℤ} {π v w : ℕ → ℝ}

def reader (b n : ℕ) : Reader := fun x m => (area b n x m : ℤ)

theorem reader_known (h : n ≤ a - b) : Known (32 * a) (reader b n) := fun x y e => by unfold reader; /-> ⊢ (fun m => ↑(area b n x m)) = fun m => ↑(area b n y m) -/ rw [area_known h x y e]
theorem reader_zero (h : n = 0) : reader b n = 0 := by ext; /-> x✝¹ : ℕ → ℤ  ⊢ reader b n x✝¹ x✝ = 0 x✝¹ x✝ -/ simp [reader, area, h]
theorem reader_eq (h : m < 32 * n) : reader b n x m = x (32 * b + m) := congrArg _ (cut_lt h)

/-- The circuit that computes lane `m` of a row, and the lane in it. -/
def callAt (n m : ℕ) : ℕ × ℕ := if h : opOf n = 18 then
  if m < 32 * advance (fst n) + cols (fst n) then callAt (fst n) m else callAt (snd n) (m - 32 * advance (fst n)) else (nameOf n, m)
termination_by n
decreasing_by exacts [(op_ne (by omega)).2.1, (op_ne (by omega)).2.2]

def ruleAt (n : ℕ) (π : ℕ → ℝ) (m : ℕ) (v : ℕ → ℝ) : ℝ := (circuit (callAt n m).1).rule π (callAt n m).2 fun k => v (m - (callAt n m).2 + k)

theorem callAt_le (n m) : (callAt n m).2 ≤ m := by fun_induction callAt <;> omega

theorem ruleAt_congr (h : ∀ i < m, v i = w i) : ruleAt e π m v = ruleAt e π m w :=
  Circuit.rule_congr _ (fun _ _ => rfl) fun _ _ => h _ (by have := callAt_le e m; /-> this : (callAt e m).2 ≤ m  ⊢ m - (callAt e m).2 + x✝¹ < m -/ omega)

theorem Placed.congr {S T} (p : Placed j par l r c u S) (h : ∀ i < u, S i = T i) : Placed j par l r c u T :=
  { p with total x := (p.total x).trans (Circuit.map_total _ (.id ℤ) (fun _ _ => rfl) fun i l => congrArg x (h i l)) }

structure Chain (n j L par time base : ℕ) (T : ℕ → ℕ → ℕ) : Prop extends Copies L (rows n) (advance n) (cols n) base T where
  placed : ∀ r < L, ∀ m < 32 * advance n + cols n, rows n ≤ m → T r m < 2 ^ 37 →
    par + circuitPars (callAt n m).1 ≤ time ∧ Placed j par (T r m) r (callAt n m).1 (callAt n m).2 fun k => T r (m - (callAt n m).2 + k)
  val (π v : ℕ → ℝ) : (∀ m < 32 * advance n + cols n, rows n ≤ m → v m = ruleAt n π m v) →
    ∀ m < cols n, v (32 * advance n + m) = ∑ i ∈ range (rows n), v i * (raw n).val (fun _ => π) i m

theorem calls_spec [Sane] (h : calls n j L par time base = 0) : ∃ T, Chain n j L par time base T := by
  induction n using Nat.strong_induction_on generalizing base with | _ n ih
  --> ih : ∀ m < n, ∀ {base : ℕ}, calls m j L par time base = 0 → ∃ T, Chain m j L par time base T
  rw [calls] at h
  split_ifs at h with n0 o k k
  --> n0 : ¬n = 0;  o : opOf n = 17
  --> k : rows n % 32 = 0 ∧ cols n % 32 = 0 ∧ opOf (snd n) = 16 ∧ 32 * circuitPars (nameOf n) ≤ cols (snd n) ∧ par + circuitPars (nameOf n) ≤ time
  --> h : copies j (nameOf n) (rows n / 32) (cols n / 32) L par base = 0
  · obtain ⟨r, c, var, pars, t⟩ := k
    --> r : rows n % 32 = 0;  c : cols n % 32 = 0;  var : opOf (snd n) = 16
    --> pars : 32 * circuitPars (nameOf n) ≤ cols (snd n);  t : par + circuitPars (nameOf n) ≤ time
    obtain ⟨T, C, p⟩ := copies_spec h
    --> T : ℕ → ℕ → ℕ
    --> C : Copies L (32 * (rows n / 32)) (circuitBlocks (nameOf n) - cols n / 32) (32 * (cols n / 32)) base T
    --> p : ∀ r < L, ∀ u < 32 * circuitBlocks (nameOf n), 32 * (rows n / 32) ≤ u → T r u < 2 ^ 37 → Placed j par (T r u) r (nameOf n) u (T r)
    have := (checked h).2.2.2.2.2.1
    --> this : rows n / 32 + cols n / 32 ≤ circuitBlocks (nameOf n)
    have ad : advance n = circuitBlocks (nameOf n) - cols n / 32 := by rw [advance]; /-> ⊢ (if n = 0 then 0 else if opOf n = 17 then … else if opOf n = 18 then advance (n - 1 - toFst n) + advance (n - 1 - toSnd n) else 0) = circuitBlocks (nameOf n) - cols n / 32 -/ simp [n0, o]
    have ca (m) : callAt n m = (nameOf n, m) := by rw [callAt]; /-> ⊢ (if h : opOf n = 18 then if m < 32 * advance (fst n) + cols (fst n) then callAt (fst n) m else callAt (snd n) (m - 32 * advance (fst n)) else (nameOf n, m)) = (nameOf n, m) -/ simp [o]
    rw [← ad, Nat.mul_div_cancel' (by omega), Nat.mul_div_cancel' (by omega)] at C
    --> C : Copies L (rows n) (advance n) (cols n) base T
    refine ⟨T, C, fun r hr m _ _ l => by simpa [ca, t] using p r hr m (by omega) (by omega) l, fun π v e m hm => ?_⟩
    --> π v : ℕ → ℝ;  e : ∀ m < 32 * advance n + cols n, rows n ≤ m → v m = ruleAt n π m v;  m : ℕ
    --> hm : m < cols n
    --> ⊢ v (32 * advance n + m) = ∑ i ∈ range (rows n), v i * Raw.val (fun x => π) (raw n) i m
    simp only [raw_val (n := n) (by omega), o, ad, show cols n / 32 = ceil32 (cols n) by unfold ceil32; /-> ⊢ cols n / 32 = (cols n + 31) / 32 -/ omega]
    refine (circuit _).output (show _ ≤ 32 * circuitBlocks _ by omega) hm fun i (hi : i < 32 * circuitBlocks _) => ?_
    --> i : ℕ;  hi : i < 32 * circuitBlocks (nameOf n)
    --> ⊢ v i = if i < 32 * ceil32 (rows n) then cut (rows n) v i else (circuit (nameOf n)).rule (cut (cols (snd n)) (Raw.val (fun x => π) (raw (snd n)) 0)) i (cut i v)
    unfold ceil32
    --> ⊢ v i = if i < 32 * ((rows n + 31) / 32) then cut (rows n) v i else …
    split
    --> h✝ : i < 32 * ((rows n + 31) / 32)  ⊢ v i = cut (rows n) v i
    · rw [cut_lt (by omega)]
    --> h✝ : ¬i < 32 * ((rows n + 31) / 32)
    --> ⊢ v i = (circuit (nameOf n)).rule (cut (cols (snd n)) (Raw.val (fun x => π) (raw (snd n)) 0)) i (cut i v)
    rw [e i (by omega) (by omega), ruleAt, ca]
    --> ⊢ ((circuit (nameOf n, i).1).rule π (nameOf n, i).2 fun k => v (i - (nameOf n, i).2 + k)) = …
    exact Circuit.rule_congr _ (fun m h => by simp [cut_lt (h.trans_le pars), raw_val, var, leafEntry, leafFactor]) (by simp +contextual [cut])
  --> n0 : ¬n = 0;  o : ¬opOf n = 17;  k : opOf n = 18 ∧ cols (fst n) = rows (snd n)
  --> h : calls (n - 1 - toFst n) j L par time base + calls (n - 1 - toSnd n) j L par time (base + L * advance (fst n)) = 0
  obtain ⟨A, B⟩ := Nat.add_eq_zero_iff.1 h
  --> A : calls (n - 1 - toFst n) j L par time base = 0
  --> B : calls (n - 1 - toSnd n) j L par time (base + L * advance (fst n)) = 0
  obtain ⟨S, A, pa, va⟩ := ih (fst n) (op_ne (by omega)).2.1 A
  --> S : ℕ → ℕ → ℕ;  A : Copies L (rows (fst n)) (advance (fst n)) (cols (fst n)) base S
  --> pa : ∀ r < L, ∀ m < 32 * advance (fst n) + cols (fst n), rows (fst n) ≤ m → S r m < 2 ^ 37 → par + circuitPars (callAt (fst n) m).1 ≤ time ∧ Placed j par (S r m) r (callAt (fst n) m).1 (callAt (fst n) m).2 fun k => S r (m - (callAt (fst n) m).2 + k)
  --> va : ∀ (π v : ℕ → ℝ), (∀ m < 32 * advance (fst n) + cols (fst n), rows (fst n) ≤ m → v m = ruleAt (fst n) π m v) → ∀ m < cols (fst n), v (32 * advance (fst n) + m) = ∑ i ∈ range (rows (fst n)), v i * Raw.val (fun x => π) (raw (fst n)) i m
  obtain ⟨T, B, pb, vb⟩ := ih (snd n) (op_ne (by omega)).2.2 B
  --> T : ℕ → ℕ → ℕ
  --> B : Copies L (rows (snd n)) (advance (snd n)) (cols (snd n)) (base + L * advance (fst n)) T
  --> pb : ∀ r < L, ∀ m < 32 * advance (snd n) + cols (snd n), rows (snd n) ≤ m → T r m < 2 ^ 37 → par + circuitPars (callAt (snd n) m).1 ≤ time ∧ Placed j par (T r m) r (callAt (snd n) m).1 (callAt (snd n) m).2 fun k => T r (m - (callAt (snd n) m).2 + k)
  --> vb : ∀ (π v : ℕ → ℝ), (∀ m < 32 * advance (snd n) + cols (snd n), rows (snd n) ≤ m → v m = ruleAt (snd n) π m v) → ∀ m < cols (snd n), v (32 * advance (snd n) + m) = ∑ i ∈ range (rows (snd n)), v i * Raw.val (fun x => π) (raw (snd n)) i m
  have := And.intro A.size B.size
  --> this : (rows (fst n) % 32 = 0 ∧ 0 < rows (fst n) ∧ 0 < cols (fst n) ∧ rows (fst n) ≤ 32 * advance (fst n)) ∧ rows (snd n) % 32 = 0 ∧ 0 < rows (snd n) ∧ 0 < cols (snd n) ∧ rows (snd n) ≤ 32 * advance (snd n)
  have ad : advance n = advance (fst n) + advance (snd n) := by rw [advance]; /-> ⊢ (if n = 0 then 0 else if opOf n = 17 then circuitBlocks (nameOf n) - cols n / 32 else if opOf n = 18 then advance (n - 1 - toFst n) + advance (n - 1 - toSnd n) else 0) = advance (fst n) + advance (snd n) -/ simp [n0, k]
  have sh : rows n = rows (fst n) ∧ cols n = cols (snd n) := by simpa [k] using shape_eq (n := n)
  have ca (m) := (callAt.eq_1 n m).trans (dif_pos k.1)
  --> ca : ∀ (m : ℕ), callAt n m = if m < 32 * advance (fst n) + cols (fst n) then callAt (fst n) m else callAt (snd n) (m - 32 * advance (fst n))
  obtain ⟨U, a, b⟩ : ∃ U : ℕ → ℕ → ℕ, (∀ r, ∀ m < 32 * advance (fst n) + cols (fst n), U r m = S r m) ∧ ∀ r m, U r (32 * advance (fst n) + m) = T r m := by
    refine ⟨fun r m => if m < 32 * advance (fst n) then S r m else T r (m - 32 * advance (fst n)), fun r m _ => ite_eq_left_iff.2 fun h => ?_, by simp⟩
    --> r m : ℕ;  x✝ : m < 32 * advance (fst n) + cols (fst n);  h : ¬m < 32 * advance (fst n)
    --> ⊢ T r (m - 32 * advance (fst n)) = S r m
    rw [B.inp _ _ (by omega), ← k.2, ← A.out _ _ (by omega), Nat.add_sub_cancel' (by omega)]
  have split (m) : m < 32 * advance (fst n) + cols (fst n) ∨ ∃ u ≥ rows (snd n), 32 * advance (fst n) + u = m :=
    (lt_or_ge ..).imp_right fun _ => ⟨m - 32 * advance (fst n), by omega⟩
  refine ⟨U, ⟨by omega, fun r m _ => by rw [a _ _ (by omega), A.inp _ _ (by omega), sh.1], fun r m _ => ?_, fun r hr m _ i l => ?_⟩, fun r hr m _ _ => ?_, fun π v e m hm => ?_⟩
  --> r m : ℕ;  x✝ : m < cols n
  --> ⊢ U r (32 * advance n + m) = 32 * (base + L * advance n) + (r * cols n + m)
  · simp only [ad, mul_add, add_assoc, b, B.out r m (by omega), sh]
  --> r : ℕ;  hr : r < L;  m : ℕ;  x✝ : m < 32 * advance n + cols n;  i : ℕ;  l : i < m  ⊢ U r i < U r m
  · obtain h | ⟨m, _, rfl⟩ := split m
    --> h : m < 32 * advance (fst n) + cols (fst n)
    · rw [a r m h, a r i (by omega)]; /-> ⊢ S r i < S r m -/ exact A.mono r hr m h i l
    --> left✝ : m ≥ rows (snd n);  x✝ : 32 * advance (fst n) + m < 32 * advance n + cols n
    --> l : i < 32 * advance (fst n) + m  ⊢ U r i < U r (32 * advance (fst n) + m)
    obtain h | h := lt_or_ge i (32 * advance (fst n))
    --> h : i < 32 * advance (fst n)
    · grw [b, ← B.mono r hr m (by omega) 0 (by omega), ← b, a r i (by omega), a r _ (by omega), A.mono r hr _ (by omega) i h]; /-> ⊢ S r (32 * advance (fst n)) ≤ S r (32 * advance (fst n) + 0) -/ rfl
    --> h : 32 * advance (fst n) ≤ i
    · obtain ⟨i, rfl⟩ := h.dest
      --> l : 32 * advance (fst n) + i < 32 * advance (fst n) + m
      --> h : 32 * advance (fst n) ≤ 32 * advance (fst n) + i
      --> ⊢ U r (32 * advance (fst n) + i) < U r (32 * advance (fst n) + m)
      rw [b, b]; /-> ⊢ T r i < T r m -/ exact B.mono r hr m (by omega) i (by omega)
  --> r : ℕ;  hr : r < L;  m : ℕ;  x✝¹ : m < 32 * advance n + cols n;  x✝ : rows n ≤ m
  --> ⊢ U r m < 2 ^ 37 → par + circuitPars (callAt n m).1 ≤ time ∧ Placed j par (U r m) r (callAt n m).1 (callAt n m).2 fun k => U r (m - (callAt n m).2 + k)
  · obtain h | ⟨m, h, rfl⟩ := split m
    --> h : m < 32 * advance (fst n) + cols (fst n)
    · rw [ca, if_pos h, a r m h]
      --> ⊢ S r m < 2 ^ 37 → par + circuitPars (callAt (fst n) m).1 ≤ time ∧ Placed j par (S r m) r (callAt (fst n) m).1 (callAt (fst n) m).2 fun k => U r (m - (callAt (fst n) m).2 + k)
      exact fun l => (pa r hr m h (by omega) l).imp_right (·.congr fun _ _ => (a _ _ (by have := callAt_le (fst n) m; omega)).symm)
    --> h : m ≥ rows (snd n);  x✝¹ : 32 * advance (fst n) + m < 32 * advance n + cols n
    --> x✝ : rows n ≤ 32 * advance (fst n) + m
    --> ⊢ U r (32 * advance (fst n) + m) < 2 ^ 37 → par + circuitPars (callAt n (32 * advance (fst n) + m)).1 ≤ time ∧ Placed j par (U r (32 * advance (fst n) + m)) r (callAt n (32 * advance (fst n) + m)).1 (callAt n (32 * advance (fst n) + m)).2 fun k => U r (32 * advance (fst n) + m - (callAt n (32 * advance (fst n) + m)).2 + k)
    · rw [ca, if_neg (by omega), b, Nat.add_sub_cancel_left]
      --> ⊢ T r m < 2 ^ 37 → par + circuitPars (callAt (snd n) m).1 ≤ time ∧ Placed j par (T r m) r (callAt (snd n) m).1 (callAt (snd n) m).2 fun k => U r (32 * advance (fst n) + m - (callAt (snd n) m).2 + k)
      exact fun l => (pb r hr m (by omega) h l).imp_right (·.congr fun _ _ => by rw [Nat.add_sub_assoc (callAt_le ..), add_assoc, b])
  --> π v : ℕ → ℝ;  e : ∀ m < 32 * advance n + cols n, rows n ≤ m → v m = ruleAt n π m v;  m : ℕ
  --> hm : m < cols n
  --> ⊢ v (32 * advance n + m) = ∑ i ∈ range (rows n), v i * Raw.val (fun x => π) (raw n) i m
  rw [ad, mul_add, add_assoc, vb π (fun m => v (_ + m)) (fun m _ _ => ?_) m (by omega), ← k.2,
    sum_congr rfl fun i h => by rw [va π v (fun m h _ => by simp only [e m (by omega) (by omega), ruleAt, ca, if_pos h]) i (mem_range.1 h)]]
  --> ⊢ ∑ i ∈ range (cols (fst n)), (∑ i_1 ∈ range (rows (fst n)), v i_1 * Raw.val (fun x => π) (raw (fst n)) i_1 i) * Raw.val (fun x => π) (raw (snd n)) i m = …
  · simp [raw_val (n := n), k.1, sh, sum_mul, mul_sum, mul_assoc]
    --> ⊢ ∑ x ∈ range (cols (fst n)), ∑ x_1 ∈ range (rows (fst n)), v x_1 * (Raw.val (fun x => π) (raw (fst n)) x_1 x * Raw.val (fun x => π) (raw (snd n)) x m) = ∑ x ∈ range (rows (fst n)), ∑ i ∈ range (cols (fst n)), v x * (Raw.val (fun x => π) (raw (fst n)) x i * …)
    exact sum_comm
  --> hm : m✝ < cols n;  x✝¹ : m < 32 * advance (snd n) + cols (snd n);  x✝ : rows (snd n) ≤ m
  --> ⊢ v (32 * advance (fst n) + m) = ruleAt (snd n) π m fun m => v (32 * advance (fst n) + m)
  · have := callAt_le (snd n) m
    --> this : (callAt (snd n) m).2 ≤ m
    rw [e _ (by omega) (by omega), ruleAt, ca, if_neg (by omega), Nat.add_sub_cancel_left, ruleAt]
    --> ⊢ ((circuit (callAt (snd n) m).1).rule π (callAt (snd n) m).2 fun k => v (32 * advance (fst n) + m - (callAt (snd n) m).2 + k)) = (circuit (callAt (snd n) m).1).rule π (callAt (snd n) m).2 fun k => v (32 * advance (fst n) + (m - (callAt (snd n) m).2 + k))
    congr! 3; /-> ⊢ 32 * advance (fst n) + m - (callAt (snd n) m).2 + x✝ = 32 * advance (fst n) + (m - (callAt (snd n) m).2 + x✝) -/ omega

def strength (e m : ℕ) : ℝ := if divIndex (callAt e m).1 (callAt e m).2 = 0 then 0 else 1

/-- The output of a row, if there is no more noise after its first `m` lanes. -/
def future (e : ℕ) (π : ℕ → ℝ) (m : ℕ) (v : ℕ → ℝ) : ℕ → ℝ := cut (cols e) fun i => solve (ruleAt e π) (max m (rows e)) v (32 * advance e + i)

def rounding (e : ℕ) (π : ℕ → ℝ) (Q : (ℕ → ℝ) → ℝ) : ℝ :=
  ∑ m ∈ Ico (rows e) (32 * advance e + cols e), strength e m * Q (future e π (m + 1) (Pi.single m 1))

theorem Chain.future {T} (C : Chain e j L par time base T) (h : m ≤ rows e) (π v) : future e π m v = ∑ i ∈ range (rows e), v i • (raw e).row π i := by
  ext k
  --> k : ℕ  ⊢ R.future e π m v k = (∑ i ∈ range (rows e), v i • (raw e).row π i) k
  simp only [R.future, max_eq_right h, Finset.sum_apply, Pi.smul_apply, Raw.row, cut, raw_cols]
  --> ⊢ (if k < cols e then solve (ruleAt e π) (rows e) v (32 * advance e + k) else 0) = ∑ c ∈ range (rows e), v c • if k < cols e then Raw.val (fun x => π) (raw e) c k else 0
  split
  swap; /-> h✝ : ¬k < cols e  ⊢ 0 = ∑ x ∈ range (rows e), v x • 0 -/ simp
  --> h✝ : k < cols e  ⊢ … = ∑ x ∈ range (rows e), v x • Raw.val (fun x => π) (raw e) x k
  refine (C.val π _ (fun m a b => ?_) k ‹_›).trans (sum_congr rfl fun i h => ?_) <;> rw [solve_eq]
  --> h : m✝ ≤ rows e;  a : m < 32 * advance e + cols e;  b : rows e ≤ m
  --> ⊢ (if m < rows e then v m else ruleAt e π m (cut m (solve (ruleAt e π) (rows e) v))) = ruleAt e π m (solve (ruleAt e π) (rows e) v)
  · exact (if_neg b.not_gt).trans (ruleAt_congr fun _ => cut_lt)
  --> i : ℕ;  h : i ∈ range (rows e)
  --> ⊢ (if i < rows e then v i else ruleAt e π i (cut i (solve (ruleAt e π) (rows e) v))) * Raw.val (fun x => π) (raw e) i k = v i • Raw.val (fun x => π) (raw e) i k
  · rw [if_pos (mem_range.1 h)]; /-> ⊢ v i * Raw.val (fun x => π) (raw e) i k = v i • Raw.val (fun x => π) (raw e) i k -/ rfl

theorem Placed.spreads [Sane] {T} (p : Placed j par l r c u T) (hπ : ∀ w < 32 * circuitPars c, y (32 * par + w) = π w) (hv : ∀ i < u, y (T i) = v i) :
    Spreads ((process j).N l) ((process j).f l y · - (circuit c).rule π u v) (if divIndex c u = 0 then 0 else 1) := by
  rw [Circuit.rule, ← (circuit c).map_total (Int.castRingHom ℝ) hπ hv, ← p.total]
  --> ⊢ Spreads ((process j).N l) (fun x => ↑((process j).f l y x) - (Int.castRingHom ℝ) (totalAt j l y) / ↑((circuit c).div u)) (if divIndex c u = 0 then 0 else 1)
  simp only [process, if_neg p.node, p.index, noisy, circuit, eq_intCast]
  --> ⊢ Spreads (128 * divisor (divIndex c u) * 2 ^ 24) (fun x => ↑(if divIndex c u = 0 then totalAt j l y else (128 * totalAt j l y + ↑(x / 2 ^ 24)) / ↑(128 * divisor (divIndex c u)) + kick x) - ↑(totalAt j l y) / ↑(divisor (divIndex c u))) (if divIndex c u = 0 then 0 else 1)
  split
  --> h✝ : divIndex c u = 0  ⊢ Spreads … (fun x => ↑(totalAt j l y) - …) 0
  · simpa only [‹_ = 0›, divisor_zero, Nat.cast_one, div_one, sub_self] using .zero
  --> h✝ : ¬divIndex c u = 0  ⊢ Spreads … (fun x => ↑(… + kick x) - …) 1
  · refine cast (congrArg (Spreads _ · _) (funext fun z => ?_)) ((isNoise Sane.bell).spreads (Nat.mul_pos (Nat.succ_pos 127) (divisor_pos (divIndex c u))) (128 * totalAt j l y))
    --> z : ℕ
    --> ⊢ ↑((128 * totalAt j l y + ↑(z / 2 ^ 24)) / ↑(Nat.succ 127 * divisor (divIndex c u))) - ↑(128 * totalAt j l y) / ↑(Nat.succ 127 * divisor (divIndex c u)) + (↑(noise (z % 2 ^ 24)) - 32) = ↑((128 * totalAt j l y + ↑(z / 2 ^ 24)) / ↑(128 * divisor (divIndex c u)) + kick z) - …
    push_cast [kick]; /-> ⊢ ↑((128 * totalAt j l y + ↑z / 16777216) / (128 * ↑(divisor (divIndex c u)))) - 128 * ↑(totalAt j l y) / (128 * ↑(divisor (divIndex c u))) + (↑(noise (z % 16777216)) - 32) = ↑((128 * totalAt j l y + ↑z / 16777216) / (128 * ↑(divisor (divIndex c u)))) + (↑(noise (z % 16777216)) - 32) - … -/ ring

theorem sourced_spec (h : sourced t b n src i amp k c = 0) (hl : l < 32 * n) (e : (if l < 32 * k then 0 else amp) = a) :
    recCircuit (recOf (layoutOf t) (32 * b + l)) = 3 ∧ ∀ y z, ((process (layoutOf t)).f (32 * b + l) y z : ℝ) =
      reader (stageOut t src) (stageSize t src) y (if i = 0 then l else pick i l) + (if a = 0 ∧ l = 0 then c else 0 : ℕ) + a * kick z := by
  obtain ⟨h, p⟩ := check_iff.1 h
  --> h : stageOut t src + stageSize t src ≤ b ∧ recCircuit (recordAt (layoutOf t) b) = 3 ∧ recBase (recordAt (layoutOf t) b) = b ∧ recFrom (recordAt (layoutOf t) b) = stageOut t src ∧ recSize (recordAt (layoutOf t) b) = stageSize t src ∧ recX (recordAt (layoutOf t) b) = i ∧ recY (recordAt (layoutOf t) b) = amp ∧ recRows (recordAt (layoutOf t) b) = k ∧ recOp (recordAt (layoutOf t) b) = c
  --> p : placed (layoutOf t) b n = 0
  simp [process, recOf, record_eq (b := (32 * b + l) / 32) p (by omega), sourceAt, ampAt, h, e, reader]

def timeOf (t st : ℕ) : ℕ := 32 * stageTime t (min st (stageCount t))

structure Noisy (t : ℕ) : Prop where
  numeric : t < numericTests
  laid : laidOut t = 0
  mono : ∀ st < stageCount t, stageTime t st ≤ stageTime t (st + 1)
  a0 : 0 < amplitude t
  B0 : 0 < ceiling t

namespace Noisy

theorem of (h : prepared t = 0) : Noisy t := let ⟨a, b, c, d, e⟩ := checked h; ⟨a, b, c, d, e⟩

variable (T : Noisy t)

def job : Job where
  toProcess := process (layoutOf t)
  h := exactRows t
  k := randomRows t
  time := timeOf t
  amp st := recY (recordAt (layoutOf t) (stageTime t st))
  inp st := reader (recFrom (recordAt (layoutOf t) (stageTime t st))) (recSize (recordAt (layoutOf t) (stageTime t st)))
  par st := reader (stagePar t st) (stageTime t st - stagePar t st)
  out st := reader (stageOut t st) (stageSize t st)
  mono := monotone_nat_of_le_succ fun st => by have := T.mono st; /-> this : st < stageCount t → stageTime t st ≤ stageTime t (st + 1)  ⊢ timeOf t st ≤ timeOf t (st + 1) -/ grind [timeOf]

theorem time_eq (h : st ≤ stageCount t) : T.job.time st = 32 * stageTime t st := by simp [job, timeOf, h]

theorem size (h : stage t st e amp src = 0) :
    squares ((T.job.h + T.job.k) * (raw e).cols) (T.job.out (st + 1) x) = ∑ m ∈ range (32 * stageSize t (st + 1)), (x (32 * stageOut t (st + 1) + m) : ℝ) ^ 2 :=
  sum_congr (by rw [(checked h).2.2.2.1, raw_cols]; rfl) fun _ h => congrArg (· ^ 2) (reader_eq (mem_range.1 h))

variable [Sane]

theorem uncut (h : l < T.job.time st) (le : st ≤ stageCount t) : l < 2 ^ 37 ∧ T.job.f l (cut l y) = (process (layoutOf t)).f l y := by
  grw [T.job.mono le, T.time_eq le_rfl] at h
  --> h : l < 32 * stageTime t (stageCount t)
  exact ⟨by have := (layout T.laid).1; unfold blocks at this; omega, (layout T.laid).known h _ _ (cut_cut le_rfl)⟩

theorem stage (h : stage t st e amp src = 0) : T.job.Stage st (raw e) (rounding e) ∧ T.job.amp st = amp ∧ T.job.inp st = T.job.out src := by
  obtain ⟨⟨lt, S, out, sz, le⟩, h⟩ := check_iff.1 h
  --> h : calls e (layoutOf t) (exactRows t + randomRows t) (stagePar t st) (stageTime t st) (stageTime t st) = 0
  --> lt : st < stageCount t
  --> S : sourced t (stageTime t st) ((exactRows t + randomRows t) * (rows e / 32)) src 0 amp (exactRows t * (rows e / 32)) (if amp = 0 then 0 else exactRows t * 536870912) = 0
  --> out : stageOut t (st + 1) = stageTime t st + (exactRows t + randomRows t) * advance e
  --> sz : 32 * stageSize t (st + 1) = (exactRows t + randomRows t) * cols e
  --> le : stageOut t (st + 1) + stageSize t (st + 1) ≤ stageTime t (st + 1)
  obtain ⟨U, C⟩ := calls_spec h
  --> U : ℕ → ℕ → ℕ
  --> C : Chain e (layoutOf t) (exactRows t + randomRows t) (stagePar t st) (stageTime t st) (stageTime t st) U
  obtain ⟨old, -, -, a, b, -, am, -⟩ := checked S
  --> old : stageOut t src + stageSize t src ≤ stageTime t st
  --> a : recFrom (recordAt (layoutOf t) (stageTime t st)) = stageOut t src
  --> b : recSize (recordAt (layoutOf t) (stageTime t st)) = stageSize t src
  --> am : recY (recordAt (layoutOf t) (stageTime t st)) = amp
  have fr : T.job.inp st = T.job.out src := congrArg₂ reader a b
  obtain ⟨d, r0, -, ad⟩ := C.size
  --> d : rows e % 32 = 0;  r0 : 0 < rows e;  ad : rows e ≤ 32 * advance e
  refine ⟨⟨T.time_eq lt ▸ reader_known (Nat.le_sub_of_add_le' le), by rwa [raw_rows], fun x Q s τ q s1 τ0 w => ?_⟩, am, fr⟩
  --> x : ℕ → ℤ;  Q : (ℕ → ℝ) → ℝ;  s τ : ℝ;  q : IsQ Q;  s1 : 0 < s;  τ0 : 0 ≤ τ
  --> w : 163 / 310 * (τ * T.job.width st (raw e) (rounding e) x Q T.job.h) ≤ s
  --> ⊢ T.job.ex (T.job.time st) (T.job.time (st + 1)) (fun y => ∏ r ∈ range (T.job.h + T.job.k), heat s (τ * Q (rowOf (raw e).cols r (T.job.out (st + 1) y)))) x ≤ ∏ r ∈ range (T.job.h + T.job.k), heat (s + 32.6 * (τ * T.job.width st (raw e) (rounding e) x Q r)) (τ * Q (T.job.centre st (raw e) x r))
  have wid (r) : ∑ m ∈ range (32 * advance e + cols e), (if m < rows e then ((if r < exactRows t then 0 else amp : ℕ) : ℝ) ^ 2 else strength e m) *
      (τ * Q (future e (T.job.par st x) (m + 1) (Pi.single m 1))) = τ * T.job.width st (raw e) (rounding e) x Q r := by
    rw [Job.width, abs_of_nonneg (a := rounding ..) (sum_nonneg fun _ _ => mul_nonneg (ite_nonneg le_rfl zero_le_one) (q.1 _))]
    --> ⊢ … = τ * (rounding e (T.job.par st x) Q + if r < T.job.h then 0 else T.job.spread st (raw e) x Q)
    simp only [mul_left_comm _ τ, ← mul_sum]
    --> ⊢ τ * ∑ i ∈ range (32 * advance e + cols e), (if i < rows e then … else strength e i) * Q (future e (T.job.par st x) (i + 1) (Pi.single i 1)) = …
    rw [← sum_range_add_sum_Ico _ (le_add_right ad), add_comm, sum_congr rfl fun m h => by rw [if_neg (mem_Ico.1 h).1.not_gt],
      sum_congr (s₁ := range _) rfl fun m h => by rw [if_pos (mem_range.1 h), C.future (mem_range.1 h)]]
    --> ⊢ τ * (∑ m ∈ Ico (rows e) (32 * advance e + cols e), strength e m * Q (future e (T.job.par st x) (m + 1) (Pi.single m 1)) + ∑ m ∈ range (rows e), … * Q (∑ i ∈ range (rows e), Pi.single m 1 i • (raw e).row (T.job.par st x) i)) = …
    congr 2
    --> ⊢ ∑ m ∈ range (rows e), ↑(if r < exactRows t then 0 else amp) ^ 2 * Q (∑ i ∈ range (rows e), Pi.single m 1 i • (raw e).row (T.job.par st x) i) = if r < T.job.h then 0 else T.job.spread st (raw e) x Q
    by_cases h : r < exactRows t <;> simp +contextual [h, Job.spread, mul_sum, Pi.single_apply, job, am, -mem_range]
  have mem (r) (hr : r < exactRows t + randomRows t) (m) (hm : m < 32 * advance e + cols e) : T.job.time st ≤ U r m ∧ U r m < T.job.time (st + 1) := by
    have := C.mem (r := r) (u := m) hr hm
    --> this : 32 * stageTime t st ≤ U r m ∧ U r m < 32 * (stageTime t st + (exactRows t + randomRows t) * advance e) + (exactRows t + randomRows t) * cols e
    rw [T.time_eq (st := st + 1) lt, T.time_eq lt.le]; /-> ⊢ 32 * stageTime t st ≤ U r m ∧ U r m < 32 * stageTime t (st + 1) -/ omega
  have k (a) : 32 * (a * (rows e / 32)) = a * rows e := by rw [mul_left_comm, Nat.mul_div_cancel' (by omega)]
  replace S {r m} (hr) (hm : m < rows e) := C.inp r m hm ▸ sourced_spec S ((index_lt hr hm).trans_eq (k _).symm)
    (if_congr (Q := r < exactRows t) (by rw [k, ← Nat.div_lt_iff_lt_mul r0, (index_eq r hm).1]) rfl rfl)
  have P {r m} (hr hm c) := C.placed r hr m hm c (T.uncut (y := x) (mem r hr m hm).2 lt).1
  --> P : ∀ {r m : ℕ}, r < exactRows t + randomRows t → m < 32 * advance e + cols e → rows e ≤ m → stagePar t st + circuitPars (callAt e m).1 ≤ stageTime t st ∧ Placed (layoutOf t) (stagePar t st) (U r m) r (callAt e m).1 (callAt e m).2 fun k => U r (m - (callAt e m).2 + k)
  have := T.job.rows (x := x) (K := exactRows t + randomRows t) (n := 32 * advance e + cols e) (s := fun _ => s)
    (Q := fun m v => τ * Q (future e (T.job.par st x) m v))
    (u := fun r i => T.job.inp st x (r * rows e + i) + if r * rows e + i = 0 ∧ amp ≠ 0 then (exactRows t * 2 ^ 29 : ℝ) else 0)
    (w := fun r m => if m < rows e then ((if r < exactRows t then 0 else amp : ℕ) : ℝ) ^ 2 else strength e m) (T.job.mono st.le_succ)
    (fun m => (q.comp (cutL _ ∘ₗ .funLeft ℝ ℝ _ ∘ₗ solveL (fun _ => Circuit.ruleL _ _ _ ∘ₗ .funLeft ℝ ℝ _) _)).mul τ0)
    C.mono mem (fun r hr m hm r' hr' m' hm' h => ?inj) (by unfold strength; intros; positivity) (fun r hr m hm y hy v hv => ?step) fun r => ⟨s1, ?small⟩
  · simp only [wid, C.future (Nat.zero_le _)] at this
    refine le_of_eq_of_le (congrArg (T.job.ex _ _ · x) (funext fun y => prod_congr rfl fun r hr => ?_)) (this.trans_eq ?_)
    --> y : ℕ → ℤ;  r : ℕ;  hr : r ∈ range (T.job.h + T.job.k)
    --> ⊢ … = heat s (τ * Q (future e (T.job.par st x) (32 * advance e + cols e) fun i => if i < 32 * advance e + cols e then ↑(y (U r i)) else T.job.inp st x (r * rows e + i) + if r * rows e + i = 0 ∧ amp ≠ 0 then ↑(exactRows t) * 2 ^ 29 else 0))
    · rw [raw_cols]
      --> ⊢ heat s (τ * Q (rowOf (cols e) r (T.job.out (st + 1) y))) = …
      refine congrArg (fun v => heat s (τ * Q v)) (cut_eq.2 fun i hi => ?_)
      --> i : ℕ;  hi : i < cols e
      --> ⊢ T.job.out (st + 1) y (r * cols e + i) = solve (ruleAt e (T.job.par st x)) (max (32 * advance e + cols e) (rows e)) (fun i => …) (32 * advance e + i)
      rw [solve_eq, if_pos (by omega), if_pos (by omega), C.out r i hi, ← out]
      --> ⊢ T.job.out (st + 1) y (r * cols e + i) = ↑(y (32 * stageOut t (st + 1) + (r * cols e + i)))
      exact reader_eq (sz ▸ index_lt (mem_range.1 hr) hi)
    --> ⊢ ∏ x_1 ∈ range (exactRows t + randomRows t), heat (s + 32.6 * (τ * T.job.width st (raw e) (rounding e) x Q x_1)) (τ * Q (∑ i ∈ range (rows e), (T.job.inp st x (x_1 * rows e + i) + if x_1 * rows e + i = 0 ∧ amp ≠ 0 then ↑(exactRows t) * 2 ^ 29 else 0) • (raw e).row (T.job.par st x) i)) = …
    · simp only [Job.centre, raw_rows, ← am]; rfl
  --> r : ℕ;  hr : r < exactRows t + randomRows t;  m : ℕ;  hm : m < 32 * advance e + cols e;  r' : ℕ
  --> hr' : r' < exactRows t + randomRows t;  m' : ℕ;  hm' : m' < 32 * advance e + cols e
  --> h : U r m = U r' m'  ⊢ r = r'
  case inj =>
    obtain a | a := lt_or_ge m (rows e) <;> obtain b | b := lt_or_ge m' (rows e)
    --> a : m < rows e;  b : m' < rows e
    · rw [C.inp _ _ a, C.inp _ _ b, add_right_inj] at h
      --> h : r * rows e + m = r' * rows e + m'
      rw [← (index_eq r a).1, h, (index_eq _ b).1]
    --> a : m < rows e;  b : rows e ≤ m'
    · exact absurd (h ▸ S hr a).1 (P hr' hm' b).2.node
    --> a : rows e ≤ m;  b : m' < rows e
    · exact absurd (h ▸ S hr' b).1 (P hr hm a).2.node
    --> a : rows e ≤ m;  b : rows e ≤ m'
    · rw [← (P hr hm a).2.copy, h, (P hr' hm' b).2.copy]
  case small =>
    --> r : ℕ
    --> ⊢ 163 / 310 * ∑ j ∈ range (32 * advance e + cols e), (if j < rows e then ↑(if r < exactRows t then 0 else amp) ^ 2 else strength e j) * (τ * Q (future e (T.job.par st x) (j + 1) (Pi.single j 1))) ≤ s
    have : 0 ≤ T.job.spread st (raw e) x Q := Job.spread_nonneg q
    grw [wid, ← w, Job.width, Job.width, if_neg (lt_irrefl _), ite_le_sup, max_eq_right this]
  --> r : ℕ;  hr : r < exactRows t + randomRows t;  m : ℕ;  hm : m < 32 * advance e + cols e;  y : ℕ → ℤ
  --> hy : cut (T.job.time st) y = cut (T.job.time st) x;  v : ℕ → ℝ
  --> hv : ∀ (i : ℕ), v i = if i < m then ↑(y (U r i)) else T.job.inp st x (r * rows e + i) + if r * rows e + i = 0 ∧ amp ≠ 0 then ↑(exactRows t) * 2 ^ 29 else 0
  --> ⊢ ∃ m_1, τ * Q (future e (T.job.par st x) m v) = τ * Q (future e (T.job.par st x) (m + 1) (update v m m_1)) ∧ Spreads (T.job.N (U r m)) (fun x => ↑(T.job.f (U r m) (cut (U r m) y) x) - m_1) (if m < rows e then ↑(if r < exactRows t then 0 else amp) ^ 2 else strength e m)
  rw [T.time_eq lt.le] at hy
  --> hy : cut (32 * stageTime t st) y = cut (32 * stageTime t st) x
  rw [(T.uncut (mem r hr m hm).2 lt).2]
  --> ⊢ ∃ m_1, … ∧ Spreads (T.job.N (U r m)) (fun x => ↑((process (layoutOf t)).f (U r m) y x) - m_1) …
  obtain c | c := le_or_gt (rows e) m
  --> c : rows e ≤ m
  · obtain ⟨_, p⟩ := P hr hm c
    --> left✝ : stagePar t st + circuitPars (callAt e m).1 ≤ stageTime t st
    --> p : Placed (layoutOf t) (stagePar t st) (U r m) r (callAt e m).1 (callAt e m).2 fun k => U r (m - (callAt e m).2 + k)
    refine ⟨ruleAt e (T.job.par st x) m (cut m v), by simp only [future, max_eq_left c, max_eq_left (Nat.le_add_right_of_le c), solve_succ], ?_⟩
    --> ⊢ Spreads (T.job.N (U r m)) (fun x_1 => ↑((process (layoutOf t)).f (U r m) y x_1) - ruleAt e (T.job.par st x) m (cut m v)) …
    rw [if_neg c.not_gt]
    --> ⊢ Spreads (T.job.N (U r m)) … (strength e m)
    exact p.spreads (fun _ _ => ((reader_eq (by omega)).trans (by rw [cut_eq.1 hy _ (by omega)])).symm) fun i _ => by
      --> i : ℕ;  x✝ : i < (callAt e m).2
      --> ⊢ ↑(y (U r (m - (callAt e m).2 + i))) = cut m v (m - (callAt e m).2 + i)
      rw [cut_lt, hv, if_pos] <;> have := callAt_le e m <;> omega
  --> c : m < rows e
  refine ⟨v m, by simp only [future, max_eq_right (a := m + 1) c, max_eq_right c.le, update_eq_self], ?_⟩
  --> ⊢ Spreads (T.job.N (U r m)) (fun x => … - v m) …
  have := ((isNoise Sane.bell).spreads (q := 128 * divisor (indexAt (layoutOf t) (U r m))) (by simp [divisor_pos]) 0).smul (if r < exactRows t then 0 else amp : ℕ)
  --> this : Spreads (128 * divisor (indexAt (layoutOf t) (U r m)) * 2 ^ 24) (fun x => ↑(if r < exactRows t then 0 else amp) * (↑((0 + ↑(x / 2 ^ 24)) / ↑(128 * divisor (indexAt (layoutOf t) (U r m)))) - ↑0 / ↑(128 * divisor (indexAt (layoutOf t) (U r m))) + (↑(noise (x % 2 ^ 24)) - 32))) (↑(if r < exactRows t then 0 else amp) ^ 2)
  simp only [(S hr c).2, reader_known (Nat.le_sub_of_add_le' old) y x hy, hv, lt_irrefl, if_false, fr, if_pos c]
  refine fun s a b c s0 c0 l p => (sum_congr rfl fun z hz => congrArg (fun t => heat s (a + 2 * b * t + c * t ^ 2)) ?_).trans_le (this s a b c s0 c0 l p)
  --> s1 : 0 < s✝;  w : 163 / 310 * (τ * T.job.width st (raw e) (rounding e) x Q T.job.h) ≤ s✝;  a b c : ℝ
  --> s0 : 0 < s;  c0 : 0 ≤ c;  l : 163 / 310 * (↑(if r < exactRows t then 0 else amp) ^ 2 * c) ≤ s
  --> p : ∀ (t : ℝ), 0 ≤ a + 2 * b * t + c * t ^ 2;  z : ℕ;  hz : z ∈ range (T.job.N (U r m))  ⊢ (long)
  rw [zero_add, ← Int.natCast_div, Nat.div_eq_of_lt ((Nat.div_lt_iff_lt_mul (by simp)).2 (mem_range.1 hz)), kick]
  generalize Numerics.noise _ = z
  --> hz : z✝ ∈ range (T.job.N (U r m))  ⊢ (long)
  clear * - r0
  by_cases r0 : r = 0 <;> by_cases h : r < exactRows t <;> by_cases a : amp = 0 <;> simp_all [ne_of_gt, job]
  --> r0 : r = 0;  h : 0 < exactRows t;  a : ¬amp = 0
  --> ⊢ ((if m = 0 then ↑(exactRows t) * 536870912 else 0) - if m = 0 then ↑(exactRows t) * 2 ^ 29 else 0) = 0
  norm_num

theorem takes {g} (h : takes t st g src = 0) : T.job.Takes st (raw g) src := fun x I m hm => by
  --> ⊢ T.job.par st x ((raw g).count 1 + m) = cut ((raw g).count 3) (T.job.out src x) (Cfg.pick ((raw g).count 0) m)
  obtain ⟨⟨lt, x0, sz, _, _⟩, S⟩ := check_iff.1 h
  --> S : sourced t (stagePar t st + number g 1 / 32) (number g 2) src (number g 0) 0 0 0 = 0
  --> lt : st < stageCount t;  x0 : number g 0 ≠ 0;  sz : number g 3 = 32 * stageSize t src
  --> left✝ : number g 1 % 32 = 0;  right✝ : stagePar t st + number g 1 / 32 + number g 2 ≤ stageTime t st
  simp only [raw_count] at hm ⊢
  --> hm : m < 32 * number g 2
  --> ⊢ T.job.par st x (number g 1 + m) = cut (number g 3) (T.job.out src x) (Cfg.pick (number g 0) m)
  have l : 32 * (stagePar t st + Numerics.number g 1 / 32) + m < T.job.time st := by rw [T.time_eq lt.le]; /-> ⊢ 32 * (stagePar t st + number g 1 / 32) + m < 32 * stageTime t st -/ omega
  obtain ⟨z, e⟩ := I _ l
  --> z : ℕ
  --> e : x (32 * (stagePar t st + number g 1 / 32) + m) = T.job.f (32 * (stagePar t st + number g 1 / 32) + m) (cut (32 * (stagePar t st + number g 1 / 32) + m) x) z
  replace S := (sourced_spec S hm (ite_self _)).2 x z
  --> S : ↑((process (layoutOf t)).f (32 * (stagePar t st + number g 1 / 32) + m) x z) = reader (stageOut t src) (stageSize t src) x (if number g 0 = 0 then m else pick (number g 0) m) + ↑(if 0 = 0 ∧ m = 0 then 0 else 0) + ↑0 * ↑(kick z)
  rw [← (T.uncut l lt.le).2, ← e] at S
  --> S : ↑(x (32 * (stagePar t st + number g 1 / 32) + m)) = reader (stageOut t src) (stageSize t src) x (if number g 0 = 0 then m else pick (number g 0) m) + ↑(if 0 = 0 ∧ m = 0 then 0 else 0) + ↑0 * ↑(kick z)
  refine (reader_eq (by omega)).trans ((congrArg (fun i => (x i : ℝ)) (by omega)).trans (S.trans ?_))
  --> ⊢ reader (stageOut t src) (stageSize t src) x (if number g 0 = 0 then m else pick (number g 0) m) + ↑(if 0 = 0 ∧ m = 0 then 0 else 0) + ↑0 * ↑(kick z) = …
  simp +contextual [x0, sz, job, reader, area, cut, Cfg.pick]

theorem has (h : Numerics.stage t st e amp src = 0) : T.job.Has st (raw e) amp (T.job.out src) := (T.stage h).imp_left (⟨_, ·⟩)

theorem walks (z : stageSize t 0 = 0) (h : walks t st m e = 0) : T.job.Walks st m (raw e) (amplitude t) := by
  obtain ⟨a, b⟩ := check_iff.1 h
  --> a : ∀ i < m, Numerics.stage t (st + 1 + i) (arg e 1) (amplitude t) 0 = 0 ∧ Numerics.takes t (st + 1 + i) (arg e 2) (st + 1 + i) = 0
  --> b : Numerics.stage t st (arg e 0) (amplitude t) 0 = 0
  simp only [Job.Walks, raw_arg, ← reader_zero (b := stageOut t 0) z]
  --> ⊢ T.job.Has st (raw (arg e 0)) (amplitude t) (reader (stageOut t 0) (stageSize t 0)) ∧ ∀ i < m, T.job.Has (st + 1 + i) (raw (arg e 1)) (amplitude t) (reader (stageOut t 0) (stageSize t 0)) ∧ T.job.Takes (st + 1 + i) (raw (arg e 2)) (st + 1 + i)
  exact ⟨T.has b, fun i l => (a i l).imp T.has T.takes⟩

theorem below {c} (c0 : t < 4 → 0 < cushion t) (h : ∀ x, T.job.Inv (T.job.time 0) x → T.job.chance (stageCount t) x (score t <| outputs t ·) ≤ c) : Below (outcome · t) c := by
  have p (x) : (0 : ℝ) ≤ outputs t x := by unfold outputs; /-> ⊢ 0 ≤ ↑(∑ i ∈ range 2, ↑(outWeight t i) * ∑ m ∈ range (32 * outSize t i), x (32 * outStart t i + m) ^ 2) -/ positivity
  have := T.B0
  --> this : 0 < ceiling t
  refine (seeds (j := layoutOf t) (B := blocks t) (F := (score t <| outputs t ·)) (fun x => by have := p x; unfold score cushion; positivity) fun d => ?_).mono (fun _ _ => le_rfl) ?_
  --> d : Chance.Draw
  --> ⊢ 0 < outcome d t → ∃ x, (∀ l < 32 * blocks t, x l = (process (layoutOf t)).f l (cut l x) (seedAt d (layoutOf t) l)) ∧ outcome d t ≤ score t ↑(outputs t (cut (32 * blocks t) x))
  · rw [outcome, if_pos T.numeric, rated]
    --> ⊢ (0 < if execute d t (layoutOf t) 0 < 9223372036854775808 then min (score t (65536 * ↑(execute d t (layoutOf t) 0))) 1 else 0) → ∃ x, … ∧ (if execute d t (layoutOf t) 0 < 9223372036854775808 then min (score t (65536 * ↑(execute d t (layoutOf t) 0))) 1 else 0) ≤ …
    split; swap; /-> h✝ : ¬execute d t (layoutOf t) 0 < 9223372036854775808  ⊢ 0 < 0 → ∃ x, … ∧ 0 ≤ … -/ simp
    --> h✝ : execute d t (layoutOf t) 0 < 9223372036854775808  ⊢ 0 < … → ∃ x, … ∧ … ≤ …
    obtain ⟨M, le⟩ := (layout T.laid).run (p := 0) (by simp) ‹_›
    --> M : Run d (layoutOf t) 0 (blocks t)
    --> le : outputs t (lane d (layoutOf t) 0) ≤ 2 ^ 16 * ↑(execute d t (layoutOf t) 0)
    refine fun _ => ⟨lane d (layoutOf t) 0, fun l h => (M.process h).trans (congrFun (M.layout.known h _ _ (cut_cut le_rfl).symm) _), min_le_of_left_le ?_⟩
    --> x✝ : 0 < min (score t (65536 * ↑(execute d t (layoutOf t) 0))) 1
    --> ⊢ score t … ≤ score t ↑(outputs t (cut (32 * blocks t) (lane d (layoutOf t) 0)))
    replace le : outputs t (cut (32 * blocks t) (lane d (layoutOf t) 0)) ≤ (65536 * execute d t (layoutOf t) 0 : ℝ) := mod_cast le.trans' <| by
      --> ⊢ outputs t (cut (32 * blocks t) (lane d (layoutOf t) 0)) ≤ outputs t (lane d (layoutOf t) 0)
      unfold outputs cut
      --> ⊢ ∑ i ∈ range 2, ↑(outWeight t i) * ∑ m ∈ range (32 * outSize t i), (if 32 * outStart t i + m < 32 * blocks t then lane d (layoutOf t) 0 (32 * outStart t i + m) else 0) ^ 2 ≤ ∑ i ∈ range 2, ↑(outWeight t i) * ∑ m ∈ range (32 * outSize t i), lane d (layoutOf t) 0 (32 * outStart t i + m) ^ 2
      gcongr ∑ _ ∈ _, _ * ∑ _ ∈ _, ?_
      --> a✝¹ : x✝¹ ∈ range 2;  a✝ : x✝ ∈ range (32 * outSize t x✝¹)
      --> ⊢ (if 32 * outStart t x✝¹ + x✝ < 32 * blocks t then lane d (layoutOf t) 0 (32 * outStart t x✝¹ + x✝) else 0) ^ 2 ≤ lane d (layoutOf t) 0 (32 * outStart t x✝¹ + x✝) ^ 2
      split <;> simp [sq_nonneg]
    have := p (cut (32 * blocks t) (lane d (layoutOf t) 0))
    --> this : 0 ≤ ↑(outputs t (cut (32 * blocks t) (lane d (layoutOf t) 0)))
    unfold score freedom
    --> ⊢ (if t < 4 then (ceiling t / (cushion t + 65536 * ↑(execute d t (layoutOf t) 0))) ^ (moment t + 1) else Real.exp (0.4895 * ↑(randomRows t) * (1 - 65536 * ↑(execute d t (layoutOf t) 0) / ceiling t))) ≤ if t < 4 then (ceiling t / (cushion t + …)) ^ (moment t + 1) else Real.exp (0.4895 * ↑(randomRows t) * (1 - ↑(outputs t (cut (32 * blocks t) (lane d (layoutOf t) 0))) / ceiling t))
    split; have := c0 ‹_›
    --> h✝ : t < 4;  this : 0 < cushion t
    --> ⊢ (ceiling t / (cushion t + 65536 * ↑(execute d t (layoutOf t) 0))) ^ (moment t + 1) ≤ (ceiling t / (cushion t + ↑(outputs t (cut (32 * blocks t) (lane d (layoutOf t) 0))))) ^ (moment t + 1)
    all_goals gcongr
  --> ⊢ (process (layoutOf t)).ex 0 (32 * blocks t) (fun x => score t ↑(outputs t x)) 0 ≤ c
  · rw [blocks, ← T.time_eq le_rfl, Process.ex_trans (Nat.zero_le _) (T.job.mono (Nat.zero_le _))]
    --> ⊢ (process (layoutOf t)).ex 0 (T.job.time 0) ((process (layoutOf t)).ex (T.job.time 0) (T.job.time (stageCount t)) fun x => score t ↑(outputs t x)) 0 ≤ c
    exact (Process.ex_mono (Nat.zero_le _) Process.inv_zero fun x i _ => (h x i).trans (by simp)).trans ((Process.ex_affine (F := 0) (Nat.zero_le _) 0 c).trans_le (by simp))

open Real
variable {X : ℝ}
include T

theorem iteration_risk {op} (t4 : 4 < t) (o : op = 41 ∨ op = 42) (h : iteration t op e = 0) (le : X ≤ logLevel t 1)
    (no : ¬ (raw e).Test op (exp X)) : Below (outcome · t) (risk t op X) := T.below (by omega) fun x I => by
  --> ⊢ (T.job.chance (stageCount t) x fun x => score t ↑(outputs t x)) ≤ risk t op X
  obtain ⟨w0, w1, S, k⟩ := checked h
  --> w0 : outWeight t 0 = 1;  w1 : outWeight t 1 = 0
  --> S : ∀ st < stageCount t, Numerics.stage t st e (amplitude t) st = 0 ∧ stagePar t st = stageTime t st
  --> k : if op = 41 then stageCount t = 1 ∧ 0 < randomRows t else 0 < stageCount t ∧ exactRows t = 0 ∧ randomRows t = 1 ∧ cols e = rows e ∧ 2 * logLevel t 1 ≤ log 62
  have p (j h) : T.job.par j = 0 := reader_zero (by rw [(S j h).2, Nat.sub_self])
  replace S (j h) := (S j h).1
  --> S : ∀ j < stageCount t, Numerics.stage t j e (amplitude t) j = 0
  simp only [risk, riskFloor, riskLog, riskPower, score, if_neg t4.asymm, outputs, sum_range_succ, sum_range_zero, zero_add, w0, w1, Nat.cast_one, Nat.cast_zero,
    one_mul, zero_mul, add_zero, Int.cast_sum, Int.cast_pow]
  obtain rfl | rfl := o
  --> h : iteration t 41 e = 0;  no : ¬Raw.Test 41 (raw e) (rexp X)
  --> k : if 41 = 41 then stageCount t = 1 ∧ 0 < randomRows t else …  ⊢ (long)
  · obtain ⟨c, k0⟩ := k
    --> c : stageCount t = 1;  k0 : 0 < randomRows t  ⊢ (long)
    replace S := S 0 (by omega)
    --> S : Numerics.stage t 0 e (amplitude t) 0 = 0  ⊢ (long)
    have := Job.frob (T.stage S).1 I (congrFun (p 0 (by omega)) x) k0 ((T.stage S).2.1 ▸ T.a0) T.B0 (exp_pos X) no
    --> this : (T.job.chance 1 x fun y => rexp (T.job.m * (1 - squares ((T.job.h + T.job.k) * (raw e).cols) (T.job.out 1 y) / ceiling t))) ≤ rexp T.job.m * T.job.floor + rexp (T.job.m * (1 + log (ceiling t / (32.6 * ↑(T.job.amp 0) ^ 2 * T.job.m))) - T.job.m * log (rexp X))
    --> ⊢ (long)
    simp only [T.size S] at this
    --> this : (T.job.chance 1 x fun y => rexp (T.job.m * (1 - (∑ m ∈ range (32 * stageSize t (0 + 1)), ↑(y (32 * stageOut t (0 + 1) + m)) ^ 2) / ceiling t))) ≤ …
    --> ⊢ (long)
    rwa [log_exp, (T.stage S).2.1, zero_add, ← c] at this
  --> h : iteration t 42 e = 0;  no : ¬Raw.Test 42 (raw e) (rexp X)
  --> k : if 42 = 41 then stageCount t = 1 ∧ 0 < randomRows t else …  ⊢ (long)
  · obtain ⟨c0, h0, k1, sq⟩ := k
    --> c0 : 0 < stageCount t;  h0 : exactRows t = 0;  k1 : randomRows t = 1
    --> sq : cols e = rows e ∧ 2 * logLevel t 1 ≤ log 62  ⊢ (long)
    obtain ⟨n, c⟩ := Nat.exists_eq_add_one.2 c0
    --> n : ℕ;  c : stageCount t = n + 1  ⊢ (long)
    have := Job.eig (J := T.job) (T := n) (fun j h => let S := T.stage (S j (by omega)); ⟨S.1, p j (by omega), S.2.symm⟩) I h0 k1 (by simp [sq]) T.a0 T.B0 (exp_pos X) no
    --> this : (T.job.chance (n + 1) x fun y => rexp (0.4895 * (1 - squares (raw e).cols (T.job.out (n + 1) y) / ceiling t))) ≤ rexp (0.4895 * (1 + log (1 + ceiling t / (15 * ↑(amplitude t) ^ 2)) - (↑n + 1) * log (min (rexp X ^ 2) 62)))
    --> ⊢ (long)
    rw [← exp_nat_mul, min_eq_left ((le_log_iff_exp_le (by simp)).1 (by push_cast; linarith)), log_exp] at this
    --> this : … ≤ rexp (0.4895 * (… - (↑n + 1) * (↑2 * X)))  ⊢ (long)
    simp only [outSize, outStart, Nat.sub_zero, c, ← T.size (S n (by omega)), show T.job.h + T.job.k = 1 from congr($h0 + $k1), freedom, k1, Nat.cast_one, one_mul, mul_one]
    exact this.trans_eq (by simp; /-> ⊢ 0.4895 * (1 + log (1 + ceiling t / (15 * ↑(amplitude t) ^ 2)) - (↑n + 1) * (2 * X)) = 0.4895 * (1 + log (1 + ceiling t / (15 * ↑(amplitude t) ^ 2))) - 0.979 * (↑n + 1) * X -/ ring)

theorem sketch_risk (t4 : t < 4) (h : Numerics.sketch t e = 0) (win : (raw e).Wins (exp X)) : Below (outcome · t) (risk t 43 X) := by
  obtain ⟨h1, c0, hm, hβ, z, r, l, far, near, tk, K, c, w0, w1⟩ := checked h
  --> h1 : exactRows t = 1;  c0 : 0 < cushion t;  hm : ↑(moment t) + 2 ≤ freedom t
  --> hβ : 1 ≤ ∏ i ∈ range (moment t + 1), 32.6 * ↑(amplitude t) ^ 2 / 2 ^ 46 * (freedom t - 1 - ↑i)
  --> z : stageSize t 0 = 0;  r : Numerics.walks t 0 (number e 6) (arg e 3) = 0
  --> l : Numerics.walks t (1 + number e 6) (number e 7 + number e 8) (arg e 2) = 0
  --> far : Numerics.stage t (1 + number e 6 + 1 + (number e 7 + number e 8)) (arg e 4) 0 (1 + number e 6 + 1 + (number e 7 + number e 8)) = 0
  --> near : Numerics.stage t (1 + number e 6 + 1 + (number e 7 + number e 8) + 1) (arg e 4) 0 (1 + number e 6 + 1 + number e 7) = 0
  --> tk : ∀ i < 2, Numerics.takes t (1 + number e 6 + 1 + (number e 7 + number e 8) + i) (arg e 5) (1 + number e 6) = 0
  --> K : number e 0 = exactRows t + randomRows t
  --> c : stageCount t = 1 + number e 6 + 1 + (number e 7 + number e 8) + 2
  --> w0 : outWeight t 0 = number e 9;  w1 : outWeight t 1 = number e 10
  refine T.below (fun _ => c0) fun x I => ?_
  --> x : ℕ → ℤ;  I : T.job.Inv (T.job.time 0) x
  --> ⊢ (T.job.chance (stageCount t) x fun x => score t ↑(outputs t x)) ≤ risk t 43 X
  simp only [risk, riskFloor, riskLog, riskPower, score, if_pos t4, Nat.reduceEqDiff, if_false]
  --> ⊢ (T.job.chance (stageCount t) x fun x => (ceiling t / (cushion t + ↑(outputs t x))) ^ (moment t + 1)) ≤ ceiling t ^ (moment t + 1) * (↑(stageCount t) * rexp (-(freedom t * log 63)) / cushion t ^ (moment t + 1)) + rexp (log (ceiling t ^ (moment t + 1)) - ↑(moment t + 1) * X)
  refine ((Job.Sketches.sound (J := T.job) (G := ⟨_, _, stageCount t, _, (outputs t ·), h1, T.a0, c0, hm, hβ⟩) ?_).chance win I T.B0.le (exp_pos X)).trans_eq ?_
  --> ⊢ Job.Sketches { n := moment t, a := amplitude t, N := stageCount t, c := cushion t, F := fun x => ↑(outputs t x), h1 := h1, a0 := ⋯, c0 := c0, hm := hm, hβ := hβ } (raw e) ((raw e).count 6) ((raw e).count 7) ((raw e).count 8)
  · constructor <;> simp only [raw_arg, raw_count, Raw.score]
    --> ⊢ T.job.Walks 0 (number e 6) (raw (arg e 3)) (amplitude t)
    exacts [T.walks z r, T.walks z l, T.has far, T.has near, fun i h => T.takes (tk i h), K, c, fun x => by
      --> I : T.job.Inv (T.job.time 0) x✝
      --> ⊢ ↑(outputs t x) = ↑(number e 10) * squares (number e 0 * (raw (arg e 4)).cols) (T.job.out (1 + number e 6 + 1 + (number e 7 + number e 8) + 1) x) + ↑(number e 9) * squares (number e 0 * (raw (arg e 4)).cols) (T.job.out (1 + number e 6 + 1 + (number e 7 + number e 8) + 2) x)
      erw [K, T.size far, T.size near]
      --> ⊢ ↑(outputs t x) = ↑(number e 10) * ∑ m ∈ range (32 * stageSize t …), ↑(x (32 * stageOut t (… + 1) + m)) ^ 2 + ↑(number e 9) * ∑ m ∈ range (32 * stageSize t (1 + number e 6 + 1 + (number e 7 + number e 8) + 1 + 1)), ↑(x (32 * stageOut t (1 + number e 6 + 1 + (number e 7 + number e 8) + 1 + 1) + m)) ^ 2
      simp [outputs, sum_range_succ_comm, outSize, outStart, c, w0, w1]]
  · rw [exp_sub, exp_log (pow_pos T.B0 _), exp_nat_mul, mul_add, add_comm]; rfl

end Noisy

end
end R

end

section -- R.Poly


/-! A small polynomial is unlikely to vanish at a random point modulo a random prime. -/
namespace R
open Finset Chance MvPolynomial MeasureTheory
noncomputable section

variable {A : Type} [CommRing A] (gen : ℕ → A)

/-- `a` is a polynomial in `gen`, of degree at most `g` and size at most `B`. -/
def Poly (g B : ℕ) (a : A) : Prop := ∃ f : MvPolynomial ℕ ℤ, f.totalDegree ≤ g ∧
  (∀ z : ℕ → ℕ, (∀ i, z i < 2 ^ 25) → (f.eval fun i => (z i : ℤ)).natAbs ≤ B) ∧ f.eval₂Hom (Int.castRingHom A) gen = a

namespace Poly
variable {gen} {g g' B B' : ℕ} {a b : A}

theorem mono : Poly gen g B a → g ≤ g' → B ≤ B' → Poly gen g' B' a
  | ⟨f, d, s, e⟩, h, k => ⟨f, d.trans h, fun z l => (s z l).trans k, e⟩

theorem int (c : ℤ) (h : c.natAbs ≤ B) : Poly gen g B c := ⟨C c, (totalDegree_C c).trans_le g.zero_le, by simp [h], by simp⟩

theorem var (i) (h : 2 ^ 25 ≤ B) : Poly gen 1 B (gen i) := ⟨X i, by simp, fun z l => by simpa using (l i).le.trans h, by simp⟩

theorem add : Poly gen g B a → Poly gen g B' b → Poly gen g (B + B') (a + b) := …  -- left out, as it's much like another proof

theorem mul : Poly gen g B a → Poly gen g' B' b → Poly gen (g + g') (B * B') (a * b) := …  -- left out, as it's much like another proof

theorem sum {n} {a b : ℕ → A} {c} (h : ∀ i < n, Poly gen g B (a i) ∧ Poly gen g' B' (c * b i)) :
    Poly gen (g + g') (n * (B * B')) (c * ∑ i ∈ range n, a i * b i) := …  -- left out, as it's much like another proof

theorem within {P f} {x : _ → A} (w : Within P B f) (h : ∀ t, P t → Poly gen g B' (a * x t)) : Poly gen g (B * B') (a * f.linearCombination ℤ x) := by
  induction w with
  --> ⊢ Poly gen g (B✝ * B') (a * (Finsupp.linearCombination ℤ x) 0)
  | zero => simpa using int 0 bot_le
  --> t✝ : Option ℕ × ℕ;  p : P t✝
  --> ⊢ Poly gen g (1 * B') (a * (Finsupp.linearCombination ℤ x) fun₀ | t✝ => 1)
  | single p => simpa using h _ p
  --> c✝ : ℤ;  a✝ : Within P B✝ f✝;  p : Poly gen g (B✝ * B') (a * (Finsupp.linearCombination ℤ x) f✝)
  --> ⊢ Poly gen g (c✝.natAbs * B✝ * B') (a * (Finsupp.linearCombination ℤ x) (c✝ • f✝))
  | smul _ p => simpa [mul_assoc, mul_left_comm a] using (int (g := 0) _ le_rfl).mul p
  --> a✝¹ : Within P B✝ f✝;  a✝ : Within P C✝ g✝
  --> p : Poly gen g (B✝ * B') (a * (Finsupp.linearCombination ℤ x) f✝)
  --> q : Poly gen g (C✝ * B') (a * (Finsupp.linearCombination ℤ x) g✝)
  --> ⊢ Poly gen g ((B✝ + C✝) * B') (a * (Finsupp.linearCombination ℤ x) (f✝ + g✝))
  | add _ _ p q => simpa [add_mul, mul_add] using p.add q

end Poly

theorem card_factors {n g : ℕ} (n0 : n ≠ 0) (h : n ≤ (2 ^ 190) ^ g) : 25 * #{p ∈ n.primeFactors | 2 ^ 25 < p} ≤ 190 * g := …  -- left out, as it's much like another proof

def seed (d : Draw) (i : ℕ) : ℕ := randint d (i + 1) (2 ^ 25)

theorem root_risk {f : MvPolynomial ℕ ℤ} {g N M : ℕ} (f0 : f ≠ 0) (deg : f.totalDegree ≤ g) (N0 : 0 < N) (M0 : 0 < M)
    (le : ∀ z : ℕ → ℕ, (∀ i, z i < N) → (f.eval fun i => (z i : ℤ)).natAbs ≤ (2 ^ 190) ^ g) (rank : ℕ → ℕ) :
    law.real {d | ∃ p : ℕ, p.Prime ∧ 2 ^ 25 < p ∧ rank p = randint d 0 M ∧ (p : ℤ) ∣ f.eval fun i => (randint d (i + 1) N : ℤ)} ≤ g / N + 7.6 * g / M := …  -- left out, as it's much like another proof

end
end R

end

section -- R.Modular




/-! A run modulo a prime evaluates the same polynomials as the meaning of a claim. -/
namespace R
open Finset Numerics Chance
noncomputable section

structure Setup where
  (j N : ℕ)
  env : ℕ → ℕ → ℝ
  small : N < 2 ^ 32
namespace Setup
variable (S : Setup)

structure Trial where
  d : Draw
  p : ℕ
  big : 2 ^ 25 < p
  run : Run d S.j p S.N

abbrev Res := ∀ r : S.Trial, ZMod r.p

def res (m : ℕ) : S.Res := fun r => lane r.d S.j r.p m
def start (acc m : ℕ) : S.Res := if acc = 0 then 0 else S.res (32 * acc + m)
def gen (i : ℕ) : ℝ × S.Res := (S.env (i % 16) (i / 16), fun r => seed r.d i)

def Near (h : ℕ) (a : ℝ × S.Res) : Prop := Poly S.gen h ((2 ^ 190) ^ h) (multiple ^ h * a)

variable {S} {h g : ℕ} {a b : ℝ × S.Res}

theorem Near.zero : S.Near h 0 := by simpa [Near] using Poly.int (gen := S.gen) 0 bot_le
theorem Near.one : S.Near 0 1 := by simpa [Near] using Poly.int (gen := S.gen) 1 le_rfl

theorem Near.mul (p : S.Near h a) (q : S.Near g b) : S.Near (h + g) (a * b) := by
  rw [Near, pow_add _ h, pow_add _ h, mul_mul_mul_comm]
  exact Poly.mul p q

theorem Near.div {B q} (d : q ∣ multiple) (p : Poly S.gen (h + 1) B (multiple ^ h * a)) (l : B ≤ 2 ^ 95 * (2 ^ 190) ^ h) (e : q * b = a) : S.Near (h + 1) b := by
  obtain ⟨c, d⟩ := d
  --> c : ℕ;  d : multiple = q * c
  rw [Near, show multiple ^ (h + 1) * b = multiple ^ h * a * (c : ℤ) by push_cast [← e, d]; /-> ⊢ (↑q * ↑c) ^ (h + 1) * b = (↑q * ↑c) ^ h * (↑q * b) * ↑c -/ ring]
  --> ⊢ Poly S.gen (h + 1) ((2 ^ 190) ^ (h + 1)) (↑multiple ^ h * a * ↑↑c)
  refine (p.mul (.int (g := 0) c ((Nat.le_of_dvd multiple_spec.1 (Dvd.intro_left q d.symm)).trans multiple_spec.2))).mono le_rfl ?_
  --> ⊢ B * 2 ^ 95 ≤ (2 ^ 190) ^ (h + 1)
  rw [pow_succ _ h]; /-> ⊢ B * 2 ^ 95 ≤ (2 ^ 190) ^ h * 2 ^ 190 -/ omega

theorem Near.mono (p : S.Near h a) (l : h ≤ g) : S.Near g a := by
  induction l with
  --> ⊢ S.Near h a
  | refl => exact p
  --> a✝ : h.le m✝;  p : S.Near m✝ a  ⊢ S.Near m✝.succ a
  | step _ p => exact .div (one_dvd _) (Poly.mono p le_self_add le_rfl) (by omega) (by simp)

theorem near_node {par l r c u T} {π x : ℕ → ℝ} (P : Placed S.j par l r c u T) (V : Valid c) (hl : l < 32 * S.N) (hu : u < 32 * circuitBlocks c)
    (hπ : ∀ w < 32 * circuitPars c, S.Near g (π w, S.res (32 * par + w))) (hx : ∀ i < u, height c i < height c u → S.Near h (x i, S.res (T i))) :
    S.Near (g + h + 1) ((circuit c).rule π u x, S.res l) := by
  refine .div (a := (circuit c).total (fun w => (π w, S.res (32 * par + w))) u fun i => (x i, S.res (T i))) (divisor_spec (divIndex c u)).1 ?_ le_rfl (Prod.ext ?_ (funext fun r => ?_))
  --> ⊢ Poly S.gen (g + h + 1) (2 ^ 95 * (2 ^ 190) ^ (g + h)) (↑multiple ^ (g + h) * (circuit c).total (fun w => (π w, S.res (32 * par + w))) u fun i => (x i, S.res (T i)))
  · rw [V.total hu]
    --> ⊢ Poly S.gen (g + h + 1) (2 ^ 95 * (2 ^ 190) ^ (g + h)) (↑multiple ^ (g + h) * (Finsupp.linearCombination ℤ fun t => (t.1.elim 1 fun w => (π w, S.res (32 * par + w))) * (x t.2, S.res (T t.2))) ((circuit c).terms u))
    refine .within (V.within hu) fun ⟨w, i⟩ p => Poly.mono (Near.mul ?_ (hx i p.2.1 p.2.2)) le_self_add le_rfl
    --> x✝ : Option ℕ × ℕ;  w : Option ℕ;  i : ℕ
    --> p : (∀ w_1 ∈ (w, i).1, w_1 < 32 * circuitPars c) ∧ (w, i).2 < u ∧ height c (w, i).2 < height c u
    --> ⊢ S.Near g ((w, i).1.elim 1 fun w => (π w, S.res (32 * par + w)))
    cases w; /-> p : (∀ w ∈ (none, i).1, w < 32 * circuitPars c) ∧ (none, i).2 < u ∧ height c (none, i).2 < height c u  ⊢ S.Near g ((none, i).1.elim 1 fun w => (π w, S.res (32 * par + w))) -/ exacts [Near.one.mono bot_le, hπ _ (p.1 _ rfl)]
  --> ⊢ (↑(divisor (divIndex c u)) * ((circuit c).rule π u x, S.res l)).1 = ((circuit c).total (fun w => (π w, S.res (32 * par + w))) u fun i => (x i, S.res (T i))).1
  · rw [Prod.fst_mul, Prod.fst_natCast, ← RingHom.coe_fst, Circuit.map_total _ (π' := π) (x' := x) _ (fun _ _ => rfl) fun _ _ => rfl]
    --> ⊢ ↑(divisor (divIndex c u)) * (RingHom.fst ℝ S.Res) ((circuit c).rule π u x, S.res l) = (circuit c).total π u x
    exact mul_div_cancel₀ _ (Nat.cast_ne_zero.2 (divisor_pos _).ne')
  --> P : Placed S.j par l r✝ c u T;  r : S.Trial
  --> ⊢ (↑(divisor (divIndex c u)) * ((circuit c).rule π u x, S.res l)).2 r = ((circuit c).total (fun w => (π w, S.res (32 * par + w))) u fun i => (x i, S.res (T i))).2 r
  have k := r.run.node hl P.node
  --> k : Makes r.p (indexAt S.j l) (totalAt S.j l (lane r.d S.j r.p)) (seedAt r.d S.j l) (lane r.d S.j r.p l)
  rw [Makes, if_neg r.big.pos.ne', P.index, P.total] at k
  --> k : ↑(divisor (divIndex c u)) * ↑(lane r.d S.j r.p l) = ↑((circuit c).total (fun w => lane r.d S.j r.p (32 * par + w)) u fun i => lane r.d S.j r.p (T i))
  simp only [Prod.snd_mul, Prod.snd_natCast, Pi.mul_apply, Pi.natCast_apply]
  --> ⊢ ↑(divisor (divIndex c u)) * S.res l r = …
  rw [res, k, ← eq_intCast (Int.castRingHom _), Circuit.map_total _ _ (fun _ _ => rfl) fun _ _ => rfl, eq_comm]
  --> ⊢ … = (circuit c).total (fun x => (Int.castRingHom (ZMod r.p)) (lane r.d S.j r.p (32 * par + x))) u fun x => (Int.castRingHom (ZMod r.p)) (lane r.d S.j r.p (T x))
  exact Circuit.map_total _ ((Pi.evalRingHom _ r).comp (.snd ℝ S.Res)) (fun _ _ => rfl) fun _ _ => rfl

theorem near_entry {op n m x y i j} (hx : x < 2 ^ 63) (hy : y < 2 ^ 63) (h : op < 16 ∨ x < 16) :
    Poly S.gen 1 (2 ^ 63) (leafEntry S.env op n m x y i j, leafEntry (fun x m => (S.gen (x + 16 * m)).2) op n m x y i j) := …  -- left out, as it's much like another proof

theorem Trial.leaf {m} (r : S.Trial) (h : m < 32 * S.N) (c : recCircuit (recOf S.j m) = 3) :
    S.res m r = Code.leaf r.d r.p (wordOf m) (past r.d S.j r.p (wordOf m)) (recOf S.j m) (m - 32 * recBase (recOf S.j m)) - (2 ^ 30 : ℕ) := by
  have N := (r.run.layout.2 (m / 32) (by omega)).source c
  --> N : recBase (recordAt S.j (m / 32)) + since (recordAt S.j (m / 32)) (m / 32) = m / 32 ∧ recFrom (recordAt S.j (m / 32)) + recSize (recordAt S.j (m / 32)) ≤ m / 32 ∧ recY (recordAt S.j (m / 32)) < 2 ^ 58
  have e := memory_word r.d S.j r.p m
  rw [if_neg (not_not_intro c), if_neg r.big.pos.ne'] at e
  --> e : memory r.d S.j r.p (wordOf m) = join (Code.leaf r.d r.p (wordOf m) (past r.d S.j r.p (wordOf m)) (recOf S.j m) (32 * since (recOf S.j m) (m / 32) + 2 * (m % 32 / 2))) (Code.leaf r.d r.p (wordOf m) (past r.d S.j r.p (wordOf m)) (recOf S.j m) (32 * since (recOf S.j m) (m / 32) + 2 * (m % 32 / 2) + 1))
  rw [res, (r.run.joined ⟨by omega, rfl⟩ e).2.2, ← apply_ite, show ite .. = m - 32 * recBase (recOf S.j m) by unfold recOf; /-> ⊢ (if m % 2 = 0 then 32 * since (recordAt S.j (m / 32)) (m / 32) + 2 * (m % 32 / 2) else 32 * since (recordAt S.j (m / 32)) (m / 32) + 2 * (m % 32 / 2) + 1) = m - 32 * recBase (recordAt S.j (m / 32)) -/ split <;> omega]
  --> ⊢ ↑(… - 2 ^ 30) = ↑(Code.leaf r.d r.p (wordOf m) (past r.d S.j r.p (wordOf m)) (recOf S.j m) (m - 32 * recBase (recOf S.j m))) - ↑(2 ^ 30)
  norm_num

variable (S) in
/-- Entry `k` of row `l` at `dst` is that at `acc`, plus that of `src` times `A`. -/
def Maps (n m : ℕ) (A : ℕ → ℕ → ℝ) (g src acc dst l k : ℕ) : Prop := ∀ ⦃h⦄ ⦃F : ℕ → ℝ⦄, (∀ i < n, S.Near h (F i, S.res (32 * src + (l * n + i)))) →
  S.Near (h + g) (∑ i ∈ range n, F i * A i k, S.res (32 * dst + (l * m + k)) - S.start acc (l * m + k))

variable {n m L src acc dst l k op x y : ℕ}

theorem simple_spec (d : simple S.j op n m x y S.N L src acc dst = 0) (hl : l < L) (hk : k < m) : S.Maps n m (leafEntry S.env op n m x y) 1 src acc dst l k := by
  have := index_lt hl hk
  --> this : l * m + k < L * m
  obtain ⟨d, p⟩ := check_iff.1 d
  --> p : placed S.j dst (Numerics.ceil32 (L * m)) = 0
  obtain ⟨e, hn, hx, hy, o, d⟩ := d.resolve_left this.pos.ne'
  --> e : recCircuit (recordAt S.j dst) = 3 ∧ recBase (recordAt S.j dst) = dst ∧ recOp (recordAt S.j dst) = op ∧ recRows (recordAt S.j dst) = n ∧ recCols (recordAt S.j dst) = m ∧ recX (recordAt S.j dst) = x ∧ recY (recordAt S.j dst) = y ∧ recCount (recordAt S.j dst) = L ∧ recFrom (recordAt S.j dst) = src ∧ recAcc (recordAt S.j dst) = acc
  --> hn : n < 4294967296;  hx : x < 9223372036854775808;  hy : y < 9223372036854775808
  --> o : op < 16 ∨ x < 16
  --> d : 0 < dst ∧ 32 * src + L * n ≤ 32 * dst ∧ 32 * dst + L * m ≤ 32 * S.N ∧ (acc = 0 ∨ 32 * acc + L * m ≤ 32 * dst)
  replace p : recOf S.j (32 * dst + (l * m + k)) = _ := record_eq p (by unfold Numerics.ceil32; /-> ⊢ dst ≤ (32 * dst + (l * m + k)) / 32 ∧ (32 * dst + (l * m + k)) / 32 < dst + (L * m + 31) / 32 -/ omega)
  --> p : recOf S.j (32 * dst + (l * m + k)) = recordAt S.j dst
  intro h F N
  --> h : ℕ;  F : ℕ → ℝ;  N : ∀ i < n, S.Near h (F i, S.res (32 * src + (l * n + i)))
  --> ⊢ S.Near (h + 1) (∑ i ∈ range n, F i * leafEntry S.env op n m x y i k, S.res (32 * dst + (l * m + k)) - S.start acc (l * m + k))
  refine .div (one_dvd _) ((Poly.sum fun i h => ⟨near_entry (n := n) (m := m) (i := i) (j := k) hx hy o, N i h⟩).mono (by omega) le_rfl) (by grw [hn]; omega) ?_
  --> ⊢ ↑1 * … = ∑ i ∈ range n, (leafEntry S.env op n m x y i k, leafEntry (fun x m => (S.gen (x + 16 * m)).2) op n m x y i k) * (F i, S.res (32 * src + (l * n + i)))
  simp only [Nat.cast_one, one_mul, Prod.mk_mul_mk, ← prod_mk_sum, mul_comm (F _)]
  --> ⊢ (∑ x_1 ∈ range n, leafEntry S.env op n m x y x_1 k * F x_1, …) = (∑ x_1 ∈ range n, leafEntry S.env op n m x y x_1 k * F x_1, ∑ x_1 ∈ range n, leafEntry (fun x m => (S.gen (x + 16 * m)).2) op n m x y x_1 k * S.res (32 * src + (l * n + x_1)))
  refine congrArg _ (funext fun r => sub_eq_of_eq_add' ?_)
  --> r : S.Trial  ⊢ S.res (32 * dst + (l * m + k)) r = S.start acc (l * m + k) r + (∑ x_1 ∈ range n, …) r
  have neg (a) : ((r.p - a % r.p : ℕ) : ZMod r.p) = -a := by simp [(Nat.mod_lt a r.big.pos).le]
  have f (m) : (if op < 13 then 1 else modFactor r.d op x y m r.p : ℕ) = leafFactor (fun x m => (S.gen (x + 16 * m)).2) op x y m r := by
    rw [leafFactor, modFactor]
    --> ⊢ ↑(if op < 13 then 1 else if op < 16 then (if op = 13 then x else Numerics.datum x m) % r.p + (r.p - y % r.p) else randint r.d (x + 16 * m + 1) 33554432) = (if op < 13 then 1 else if op = 13 then ↑x - ↑y else if op < 16 then ↑(datum x m) - ↑y else (S.gen (x + 16 * m)).2) r
    split_ifs <;> first | omega | simp [neg, sub_eq_add_neg, gen, seed]
  have get (u) (_ : u < 32 * dst) : (Code.get (past r.d S.j r.p (wordOf (32 * dst + (l * m + k)))) u + wsub (32 * r.p) (2 ^ 30) : ℕ) = S.res u r := by
    have := r.big
    --> this : 2 ^ 25 < r.p
    rw [wsub_eq, if_neg (by omega), Nat.cast_add, Nat.cast_sub (by omega), Code.get, ← Int.cast_natCast, (r.run.read (m := u) (by unfold wordOf; omega)).1]
    --> ⊢ ↑(2 ^ 30 + lane r.d S.j r.p u) + (↑(32 * r.p) - ↑(2 ^ 30)) = S.res u r
    simp [res]
  rw [r.leaf (by omega) (p ▸ e.1), Code.leaf, p, if_neg (by unfold wordOf; omega), Nat.cast_add, add_sub_cancel_left]
  simp only [e, Nat.add_sub_cancel_left, index_eq l hk, if_neg hl.not_ge, ZMod.natCast_mod]
  rw [Nat.cast_add, start, Finset.sum_apply]
  refine congrArg₂ _ (by split; simp; exact get _ (by omega)) ?_
  replace get (i) (h : i < n) := get (32 * src + (l * n + i)) (by have := index_lt hl h; /-> N : ∀ i < n, S.Near h✝ (F i, S.res (32 * src + (l * n + i)));  i : ℕ;  h : i < n;  this : l * n + i < L * n  ⊢ 32 * src + (l * n + i) < 32 * dst -/ omega)
  --> get : ∀ i < n, ↑(Code.get … (32 * src + (l * n + i)) + wsub (32 * r.p) (2 ^ 30)) = S.res (32 * src + (l * n + i)) r
  --> ⊢ (long)
  obtain o | o := lt_or_ge op 15
  --> o : op < 15  ⊢ (long)
  · rw [if_neg o.not_ge, Nat.cast_ite]
    --> ⊢ (if Numerics.leafIndex op n x y k < n then ↑((Code.get (past r.d S.j r.p (wordOf (32 * dst + (l * m + k)))) (32 * src + l * n + Numerics.leafIndex op n x y k) + wsub (32 * r.p) (2 ^ 30)) * if op < 13 then 1 else modFactor r.d op x y k r.p) else ↑0) = ∑ c ∈ range n, (leafEntry (fun x m => (S.gen (x + 16 * m)).2) op n m x y c k * S.res (32 * src + (l * n + c))) r
    simp +contextual only [Nat.cast_mul, f, add_assoc, get]
    --> ⊢ (if Numerics.leafIndex op n x y k < n then S.res (32 * src + (l * n + Numerics.leafIndex op n x y k)) r * leafFactor (fun x m => (S.gen (x + 16 * m)).2) op x y k r else ↑0) = …
    simp [leafEntry, o, ite_apply, mul_comm]; /-> ⊢ (if Numerics.leafIndex op n x y k < n then S.res (src * 32 + (n * l + Numerics.leafIndex op n x y k)) r * leafFactor (fun x m => (S.gen (x + m * 16)).2) op x y k r else 0) = if leafIndex op n x y k < n then S.res (src * 32 + (n * l + leafIndex op n x y k)) r * leafFactor (fun x m => (S.gen (x + m * 16)).2) op x y k r else 0 -/ rfl
  --> o : 15 ≤ op  ⊢ (long)
  · rw [if_pos o, Nat.cast_sum]
    --> ⊢ ∑ x_1 ∈ range n, ↑(((Code.get (past r.d S.j r.p (wordOf (32 * dst + (l * m + k)))) (32 * src + l * n + x_1) + wsub (32 * r.p) (2 ^ 30)) * if op < 13 then 1 else modFactor r.d op x y (x_1 * m + k) r.p) % r.p) = ∑ c ∈ range n, (leafEntry (fun x m => (S.gen (x + 16 * m)).2) op n m x y c k * S.res (32 * src + (l * n + c))) r
    exact sum_congr rfl fun i h => by rw [ZMod.natCast_mod, Nat.cast_mul, f, add_assoc, get i (mem_range.1 h), leafEntry, if_neg o.not_gt, mul_comm]; /-> N : ∀ i < n, S.Near h✝ (F i, S.res (32 * src + (l * n + i)));  i : ℕ;  h : i ∈ range n  ⊢ leafFactor (fun x m => (S.gen (x + 16 * m)).2) op x y (i * m + k) r * S.res (32 * src + (l * n + i)) r = (leafFactor (fun x m => (S.gen (x + 16 * m)).2) op x y (i * m + k) * S.res (32 * src + (l * n + i))) r -/ rfl

theorem sum_shift {F env} : ∑ i ∈ range n, F i * leafEntry (α := ℝ) env 10 n m 0 0 i k = cut n F k := by simp [leafEntry, leafIndex, leafFactor, cut]

variable [Sane]

theorem gate_spec {c} {π : ℕ → ℝ} (d : Numerics.gate S.j c n m S.N L src acc dst = 0) (hl : l < L) (hk : k < m)
    (P : ∀ i < 32 * circuitPars c, S.Near g (π i, S.res (32 * parameters S.j dst + i))) :
    S.Maps n m ((circuit c).entry π n m) (2 + circuitDepth c * (g + 1)) src acc dst l k := fun h F N => by
  --> ⊢ S.Near (h + (2 + circuitDepth c * (g + 1))) (∑ i ∈ range n, F i * (circuit c).entry π n m i k, S.res (32 * dst + (l * m + k)) - S.start acc (l * m + k))
  simp only [Numerics.gate, check_iff, Nat.add_eq_zero_iff, show Numerics.ceil32 = ceil32 from rfl] at d
  --> d : earlier S.j dst 1 + L * circuitBlocks c ≤ S.N ∧ (simple S.j 10 n (32 * ceil32 n) 0 0 S.N L src 0 (earlier S.j dst 1) = 0 ∧ copies S.j c (ceil32 n) (ceil32 m) L (parameters S.j dst) (earlier S.j dst 1) = 0) ∧ simple S.j 10 (32 * ceil32 m) m 0 0 S.N L (earlier S.j dst 1 + L * (circuitBlocks c - ceil32 m)) acc dst = 0
  obtain ⟨top, ⟨a, d⟩, b⟩ := d
  --> top : earlier S.j dst 1 + L * circuitBlocks c ≤ S.N
  --> b : simple S.j 10 (32 * ceil32 m) m 0 0 S.N L (earlier S.j dst 1 + L * (circuitBlocks c - ceil32 m)) acc dst = 0
  --> a : simple S.j 10 n (32 * ceil32 n) 0 0 S.N L src 0 (earlier S.j dst 1) = 0
  --> d : copies S.j c (ceil32 n) (ceil32 m) L (parameters S.j dst) (earlier S.j dst 1) = 0
  obtain ⟨V, -, -, -, -, le, -⟩ := checked d
  --> V : listed c = 0;  le : ceil32 n + ceil32 m ≤ circuitBlocks c
  obtain ⟨T, C, p⟩ := copies_spec d
  --> T : ℕ → ℕ → ℕ
  --> C : Copies L (32 * ceil32 n) (circuitBlocks c - ceil32 m) (32 * ceil32 m) (earlier S.j dst 1) T
  --> p : ∀ r < L, ∀ u < 32 * circuitBlocks c, 32 * ceil32 n ≤ u → T r u < 2 ^ 37 → Placed S.j (parameters S.j dst) (T r u) r c u (T r)
  have H (u) (_ : u < 32 * circuitBlocks c) : 0 < height c u ∧ height c u ≤ circuitDepth c := by
    obtain ⟨-, _, -, _, -⟩ := checked (valid V (u / 32) (by omega))
    --> left✝¹ : depth (cellOf c (u / 32)) ≤ circuitDepth c
    --> left✝ : 0 < depth (cellOf c (u / 32)) - min (double (cellOf c (u / 32))) 1
    unfold height; /-> ⊢ 0 < depth (cellOf c (u / 32)) - min (double (cellOf c (u / 32))) (1 - u % 2) ∧ depth (cellOf c (u / 32)) - min (double (cellOf c (u / 32))) (1 - u % 2) ≤ circuitDepth c -/ omega
  have all (u) (hu : u < 32 * circuitBlocks c) : S.Near (h + 1 + height c u * (g + 1)) (solve ((circuit c).rule π) (32 * ceil32 n) (cut n F) u, S.res (T l u)) := by
    induction u using Nat.strong_induction_on with | _ u ih
    --> ih : ∀ m < u, m < 32 * circuitBlocks c → S.Near (h + 1 + height c m * (g + 1)) (solve ((circuit c).rule π) (32 * ceil32 n) (cut n F) m, S.res (T l m))
    rw [solve_eq]
    --> ⊢ S.Near (h + 1 + height c u * (g + 1)) (if u < 32 * ceil32 n then cut n F u else (circuit c).rule π u (cut u (solve ((circuit c).rule π) (32 * ceil32 n) (cut n F))), S.res (T l u))
    split
    --> h✝ : u < 32 * ceil32 n  ⊢ S.Near (h + 1 + height c u * (g + 1)) (cut n F u, S.res (T l u))
    · simpa only [sum_shift, start, if_true, sub_zero, C.inp l u ‹_›] using (simple_spec a hl ‹_› N).mono le_self_add
    --> h✝ : ¬u < 32 * ceil32 n  ⊢ S.Near (h + 1 + height c u * (g + 1)) (…, S.res (T l u))
    have : T l u < 32 * S.N := (C.mem hl (by omega)).2.trans_le (by rw [mul_left_comm, ← mul_add, add_assoc, ← mul_add, Nat.sub_add_cancel] <;> omega)
    obtain ⟨e, k⟩ := Nat.exists_eq_add_one.2 (H u hu).1
    --> hk : k✝ < m;  e : ℕ;  k : height c u = e + 1
    refine (near_node (h := h + 1 + e * (g + 1)) (p l hl u hu (by omega) (by have := S.small; omega)) (valid V) this hu P fun i a _ => ?_).mono (by rw [k]; /-> ⊢ g + (h + 1 + e * (g + 1)) + 1 ≤ h + 1 + (e + 1) * (g + 1) -/ linarith only)
    --> i : ℕ;  a : i < u;  x✝ : height c i < height c u
    --> ⊢ S.Near (h + 1 + e * (g + 1)) (cut u (solve ((circuit c).rule π) (32 * ceil32 n) (cut n F)) i, S.res (T l i))
    exact cut_lt (α := ℝ) a ▸ (ih i a (by omega)).mono (by gcongr; /-> ⊢ height c i ≤ e -/ omega)
  have lt : k < 32 * ceil32 m := by unfold ceil32; /-> ⊢ k < 32 * ((m + 31) / 32) -/ omega
  have := simple_spec b hl hk (h := h + 1 + circuitDepth c * (g + 1)) fun i h => C.out l i h ▸ (all (32 * (circuitBlocks c - ceil32 m) + i) (by omega)).mono (by grw [(H _ (by omega)).2])
  --> this : S.Near (h + 1 + circuitDepth c * (g + 1) + 1) (∑ i ∈ range (32 * ceil32 m), solve ((circuit c).rule π) (32 * ceil32 n) (cut n F) (32 * (circuitBlocks c - ceil32 m) + i) * leafEntry S.env 10 (32 * ceil32 m) m 0 0 i k, S.res (32 * dst + (l * m + k)) - S.start acc (l * m + k))
  rw [sum_shift, cut_lt lt] at this
  --> this : S.Near … (solve ((circuit c).rule π) (32 * ceil32 n) (cut n F) (32 * (circuitBlocks c - ceil32 m) + k), …)
  rw [← (circuit c).output (show _ ≤ 32 * circuitBlocks c by unfold ceil32 at le; omega) hk fun i _ => solve_eq i]
  --> ⊢ S.Near … (solve ((circuit c).rule π) (32 * ceil32 n) (cut n F) (32 * ((circuit c).blocks - ceil32 m) + k), …)
  exact this.mono (by omega)

theorem walk_spec (one : S.res 0 = 1) (w : walk n S.j S.N L src acc dst = 0) (hl : l < L) (hk : k < cols n) :
    S.Maps (rows n) (cols n) ((raw n).val S.env) (cost n) src acc dst l k := …  -- left out, as it's much like another proof

theorem root (w : walk n S.j S.N 1 0 0 dst = 0) (r : rows n = 1) (c : cols n = 1) (l : 0 < S.N) (one : recCircuit (recordAt S.j 0) = 3) :
    S.Near (cost n) ((raw n).val S.env 0 0, S.res (32 * dst)) := by
  replace one : S.res 0 = 1 := funext fun r => by rw [r.leaf (m := 0) (by omega) one, Code.leaf, if_pos (by decide)]; /-> r : S.Trial  ⊢ ↑(2 ^ 30 + 1) - ↑(2 ^ 30) = 1 r -/ norm_num
  simpa [r, start] using walk_spec (k := 0) one w one_pos (by omega) (h := 0) (F := 1) (by simpa [r, one] using! Near.one)

end Setup

open Setup MvPolynomial in
theorem identity_risk [Sane] {t e env} (h : identity t e = 0) (no : (raw e).val env 0 0 ≠ 0) : Below (outcome · t) ((cost e + 1 : ℕ) / 207000) := by
  obtain ⟨⟨num, -, L, r, c, w0, sz, lt, one⟩, w⟩ := check_iff.1 h
  --> w : walk e (layoutOf t) (blocks t) 1 0 0 (outStart t 0) = 0;  num : numericTests ≤ t
  --> L : laidOut t = 0;  r : rows e = 1;  c : cols e = 1;  w0 : outWeight t 0 = 1;  sz : 0 < outSize t 0
  --> lt : outStart t 0 < blocks t;  one : recCircuit (recordAt (layoutOf t) 0) = 3
  let S : Setup := ⟨layoutOf t, blocks t, env, (layout L).1⟩
  obtain ⟨f, deg, le, ev⟩ := root (S := S) w r c lt.pos one
  --> f : MvPolynomial ℕ ℤ;  deg : f.totalDegree ≤ cost e
  --> le : ∀ (z : ℕ → ℕ), (∀ (i : ℕ), z i < 2 ^ 25) → ((eval fun i => ↑(z i)) f).natAbs ≤ (2 ^ 190) ^ cost e
  --> ev : (eval₂Hom (Int.castRingHom (ℝ × S.Res)) S.gen) f = ↑multiple ^ cost e * (Raw.val S.env (raw e) 0 0, S.res (32 * outStart t 0))
  have f0 : f ≠ 0 := fun h => mul_ne_zero (pow_ne_zero _ (Nat.cast_ne_zero.2 multiple_spec.1.ne')) no (congrArg Prod.fst (ev.symm.trans ((congrArg _ h).trans (map_zero _))))
  refine (Below.event _ zero_le_one).mono (fun d p => ?_) ((one_mul _).trans_le ((root_risk (M := 1589248) f0 deg (by simp) (by simp) le primeRank).trans ?_))
  swap
  --> ⊢ ↑(cost e) / ↑(2 ^ 25) + 7.6 * ↑(cost e) / ↑1589248 ≤ ↑(cost e + 1) / 207000
  · push_cast; /-> ⊢ ↑(cost e) / 33554432 + 7.6 * ↑(cost e) / 1589248 ≤ (↑(cost e) + 1) / 207000 -/ linarith only [(cost e).cast_nonneg (α := ℝ)]
  --> d : Draw;  p : 0 < outcome d t
  --> ⊢ outcome d t ≤ {d | ∃ p, Nat.Prime p ∧ 2 ^ 25 < p ∧ primeRank p = randint d 0 1589248 ∧ ↑p ∣ (eval fun i => ↑(randint d (i + 1) (2 ^ 25))) f}.indicator (fun x => 1) d
  rw [outcome, if_neg num.not_gt] at p ⊢
  --> p : 0 < if vanishes d t (randint d 0 1589248) = 0 then 1 else 0
  --> ⊢ (if vanishes d t (randint d 0 1589248) = 0 then 1 else 0) ≤ …
  replace p := (ite_ne_right_iff.1 p.ne').1
  --> p : vanishes d t (randint d 0 1589248) = 0
  rw [if_pos p, Set.indicator_of_mem]
  --> ⊢ d ∈ {d | ∃ p, Nat.Prime p ∧ 2 ^ 25 < p ∧ primeRank p = randint d 0 1589248 ∧ ↑p ∣ (eval fun i => ↑(randint d (i + 1) (2 ^ 25))) f}
  simp only [vanishes, check_iff] at p
  --> p : (33554432 < nthPrime (randint d 0 1589248) ∧ nthPrime (randint d 0 1589248) < 67108864 ∧ (∀ q < 8192, q < 2 ∨ nthPrime (randint d 0 1589248) % q ≠ 0) ∧ primeRank (nthPrime (randint d 0 1589248)) = randint d 0 1589248) ∧ execute d t (layoutOf t) (nthPrime (randint d 0 1589248)) = 0
  generalize nthPrime _ = q at p
  --> q : ℕ
  --> p : (33554432 < q ∧ q < 67108864 ∧ (∀ q_1 < 8192, q_1 < 2 ∨ q % q_1 ≠ 0) ∧ primeRank q = randint d 0 1589248) ∧ execute d t (layoutOf t) q = 0
  obtain ⟨⟨big, top, pr, rank⟩, x⟩ := p
  --> x : execute d t (layoutOf t) q = 0;  big : 33554432 < q;  top : q < 67108864
  --> pr : ∀ q_1 < 8192, q_1 < 2 ∨ q % q_1 ≠ 0;  rank : primeRank q = randint d 0 1589248
  rename' q => p
  --> p : ℕ;  x : execute d t (layoutOf t) p = 0;  big : 33554432 < p;  top : p < 67108864
  --> pr : ∀ q < 8192, q < 2 ∨ p % q ≠ 0;  rank : primeRank p = randint d 0 1589248
  obtain ⟨M, z⟩ := (layout L).run top (x.trans_lt (by simp))
  --> M : Run d (layoutOf t) p (blocks t)
  --> z : outputs t (lane d (layoutOf t) p) ≤ 2 ^ 16 * ↑(execute d t (layoutOf t) p)
  refine ⟨p, Nat.prime_def_le_sqrt.2 ⟨by omega, fun q a b k => ?_⟩, big, rank, (ZMod.intCast_zmod_eq_zero_iff_dvd ..).1 ?_⟩
  --> a : 2 ≤ q;  b : q ≤ p.sqrt;  k : q ∣ p  ⊢ False
  · exact (pr q (b.trans_lt ((Nat.sqrt_lt (n := 8192)).2 top))).elim a.not_gt (· (Nat.mod_eq_zero_of_dvd k))
  --> ⊢ ↑((eval fun i => ↑(randint d (i + 1) (2 ^ 25))) f) = 0
  grw [x, outputs, ← single_le_sum (a := 0) (fun _ _ => by positivity) (by simp), ← single_le_sum (a := 0) (fun _ _ => sq_nonneg _) (by simpa)] at z
  --> z : ↑(outWeight t 0) * lane d (layoutOf t) p (32 * outStart t 0 + 0) ^ 2 ≤ 2 ^ 16 * ↑0
  simp [w0] at z
  --> z : lane d (layoutOf t) p (32 * outStart t 0) = 0
  replace ev := congrArg ((Pi.evalRingHom _ ⟨d, p, big, M⟩).comp (.snd ℝ S.Res)) ev
  --> ev : ((Pi.evalRingHom (fun i => ZMod i.p) { d := d, p := p, big := big, run := M }).comp (RingHom.snd ℝ S.Res)) (… f) = ((Pi.evalRingHom (fun i => ZMod i.p) { d := d, p := p, big := big, run := M }).comp (RingHom.snd ℝ S.Res)) (↑multiple ^ cost e * …)
  refine Eq.trans ?_ (ev.trans (by simp [res, z, S]))
  --> ⊢ … = ((Pi.evalRingHom (fun i => ZMod i.p) { d := d, p := p, big := big, run := M }).comp (RingHom.snd ℝ S.Res)) ((eval₂Hom (Int.castRingHom (ℝ × S.Res)) S.gen) f)
  rw [map_eval₂Hom, RingHom.ext_int (RingHom.comp ..) (Int.castRingHom _)]
  --> ⊢ … = (eval₂Hom (Int.castRingHom (ZMod ….p)) fun i => ((Pi.evalRingHom (fun i => ZMod i.p) { d := d, p := p, big := big, run := M }).comp (RingHom.snd ℝ S.Res)) (S.gen i)) f
  exact (eval₂_comp (Int.castRingHom (ZMod p)) ..).trans (by simp [gen, seed, Function.comp_def])

end
end R

end

section -- R.Cover


/-! However the four sketches share their luck, some combination of them bounds the error. -/
namespace R
open Finset Numerics Real
noncomputable section
variable {a b c d e k n t u : ℕ}

theorem between_mono {x y} (h : logLevel t 0 ≤ logLevel t 1) (l : x ≤ y) : exp (between t x) ≤ exp (between t y) := exp_le_exp.2 (by unfold between; /-> ⊢ (1 - x) * logLevel t 0 + x * logLevel t 1 ≤ (1 - y) * logLevel t 0 + y * logLevel t 1 -/ nlinarith)

theorem decayed_le (t n) : decayed t n ≤ 2147483648 * (decay t / 4294967296 : ℝ) ^ n := by
  induction n with rw [decayed]
  --> ⊢ ↑(if 0 = 0 then 2147483648 else decayed t (0 - 1) * decay t / 4294967296) ≤ 2147483648 * (↑(decay t) / 4294967296) ^ 0
  | zero => simp
  --> ih : ↑(decayed t n) ≤ 2147483648 * (↑(decay t) / 4294967296) ^ n
  --> ⊢ ↑(if n + 1 = 0 then 2147483648 else decayed t (n + 1 - 1) * decay t / 4294967296) ≤ 2147483648 * (↑(decay t) / 4294967296) ^ (n + 1)
  | succ n ih => grw [if_neg n.add_one_ne_zero, Nat.cast_div_le, Nat.cast_mul, Nat.add_sub_cancel, ih]; /-> ⊢ 2147483648 * (↑(decay t) / 4294967296) ^ n * ↑(decay t) / ↑4294967296 ≤ … -/ exact le_of_eq (by push_cast; /-> ⊢ … / 4294967296 = … -/ ring)

theorem covers_le (h : covers u = 0) (one : decay 3 = 4294967296) (l : n = 0 ∨ leastGap ≤ n) :
    (n : ℝ)⁻¹ ≤ ∑ t ∈ range 4, covering u t / 16777216 * (decay t / 4294967296 : ℝ) ^ n := by
  obtain rfl | n0 := n.eq_zero_or_pos
  --> l : 0 = 0 ∨ leastGap ≤ 0
  --> ⊢ (↑0)⁻¹ ≤ ∑ t ∈ range 4, ↑(covering u t) / 16777216 * (↑(decay t) / 4294967296) ^ 0
  · simp; /-> ⊢ 0 ≤ ∑ x ∈ range 4, ↑(covering u x) / 16777216 -/ positivity
  --> n0 : n > 0
  obtain ⟨a, b⟩ := checked h
  --> a : 16777216 ≤ gapCount * covering u 3
  --> b : ∀ n < gapCount, n < leastGap ∨ 36028797018963968 ≤ n * ∑ t ∈ range 4, covering u t * decayed t n
  rw [inv_le_iff_one_le_mul₀' (by positivity)]
  --> ⊢ 1 ≤ ↑n * ∑ t ∈ range 4, ↑(covering u t) / 16777216 * (↑(decay t) / 4294967296) ^ n
  obtain c | c := le_or_gt gapCount n
  --> c : gapCount ≤ n
  · grw [← single_le_sum (a := 3) (fun _ _ => by positivity) (by simp), ← Nat.cast_le (α := ℝ) |>.2 c]
    --> ⊢ 1 ≤ ↑gapCount * (↑(covering u 3) / 16777216 * (↑(decay 3) / 4294967296) ^ n)
    rify at a; norm_num [one]; /-> a : 16777216 ≤ ↑gapCount * ↑(covering u 3)  ⊢ 1 ≤ ↑gapCount * (↑(covering u 3) / 16777216) -/ linarith only [a]
  --> c : n < gapCount
  · replace b := (b n c).resolve_left (by omega)
    --> b : 36028797018963968 ≤ n * ∑ t ∈ range 4, covering u t * decayed t n
    rify at b; grw [decayed_le] at b
    --> b : 36028797018963968 ≤ ↑n * ∑ x ∈ range 4, ↑(covering u x) * (2147483648 * (↑(decay x) / 4294967296) ^ n)
    simp only [sum_range_succ, sum_range_zero] at b ⊢
    --> b : 36028797018963968 ≤ ↑n * (0 + ↑(covering u 0) * (2147483648 * (↑(decay 0) / 4294967296) ^ n) + ↑(covering u 1) * (2147483648 * (↑(decay 1) / 4294967296) ^ n) + ↑(covering u 2) * (2147483648 * (↑(decay 2) / 4294967296) ^ n) + ↑(covering u 3) * (2147483648 * (↑(decay 3) / 4294967296) ^ n))
    --> ⊢ 1 ≤ ↑n * (0 + ↑(covering u 0) / 16777216 * (↑(decay 0) / 4294967296) ^ n + ↑(covering u 1) / 16777216 * (↑(decay 1) / 4294967296) ^ n + ↑(covering u 2) / 16777216 * (↑(decay 2) / 4294967296) ^ n + ↑(covering u 3) / 16777216 * (↑(decay 3) / 4294967296) ^ n)
    linarith only [b]

theorem box_spec (l : a + b + c + d ≤ 1024) (h : box k (a / 2 ^ k) (b / 2 ^ k) (c / 2 ^ k) (d / 2 ^ k) = 0) : ∃ s > 0, «suffices» s (a / s) (b / s) (c / s) (d / s) = 0 := by
  by_contra! no
  --> no : ∀ s > 0, «suffices» s (a / s) (b / s) (c / s) (d / s) ≠ 0  ⊢ False
  induction k with rw [Numerics.box, if_neg (not_or_intro (not_lt.2 (by simp only [add_mul]; grw [← l]; gcongr <;> apply Nat.div_mul_le_self)) (no _ (by simp)))] at h
  --> h : (if 0 = 0 then 1 else ∑ e ∈ range 2, ∑ f ∈ range 2, ∑ g ∈ range 2, ∑ h ∈ range 2, Numerics.box (0 - 1) (2 * (a / 2 ^ 0) + e) (2 * (b / 2 ^ 0) + f) (2 * (c / 2 ^ 0) + g) (2 * (d / 2 ^ 0) + h)) = 0
  | zero => cases h
  | succ k ih =>
    --> ih : Numerics.box k (a / 2 ^ k) (b / 2 ^ k) (c / 2 ^ k) (d / 2 ^ k) = 0 → False
    --> h : (if k + 1 = 0 then 1 else ∑ e ∈ range 2, ∑ f ∈ range 2, ∑ g ∈ range 2, ∑ h ∈ range 2, Numerics.box (k + 1 - 1) (2 * (a / 2 ^ (k + 1)) + e) (2 * (b / 2 ^ (k + 1)) + f) (2 * (c / 2 ^ (k + 1)) + g) (2 * (d / 2 ^ (k + 1)) + h)) = 0
    simp only [k.add_one_ne_zero, if_false, sum_eq_zero_iff, mem_range, pow_succ, ← Nat.div_div_eq_div_mul] at h
    --> h : ∀ i < 2, ∀ i_1 < 2, ∀ i_2 < 2, ∀ i_3 < 2, Numerics.box (k + 1 - 1) (2 * (a / 2 ^ k / 2) + i) (2 * (b / 2 ^ k / 2) + i_1) (2 * (c / 2 ^ k / 2) + i_2) (2 * (d / 2 ^ k / 2) + i_3) = 0
    have m (a) := (a / 2 ^ k : ℕ).mod_lt two_pos
    --> m : ∀ (a : ℕ), a / 2 ^ k % 2 < 2
    exact ih (by simpa only [Nat.div_add_mod, Nat.add_sub_cancel] using h _ (m a) _ (m b) _ (m c) _ (m d))

theorem cover_holds (h : cover e = 0) {θ : ℕ → ℝ} {x} (θ0 : ∀ t, 0 ≤ θ t) (le : θ 0 + θ 1 + θ 2 + θ 3 ≤ x) (x1 : x < 1)
    (lose : ∀ t < 4, levelled t 43 = 0 → Numerics.sketch t (arg e t) = 0 → ¬ (raw (arg e t)).Wins (exp (between t (θ t)))) : (raw e).Sketch (exp (between 4 x)) := by
  obtain ⟨⟨-, lev, one, C, gaps, R, T⟩, h⟩ := check_iff.1 h
  --> h : Numerics.box 10 0 0 0 0 = 0;  lev : logLevel 4 0 ≤ logLevel 4 1;  one : decay 3 = 4294967296
  --> C : ∀ u < coveringCount, covers u = 0
  --> gaps : ∀ p < number e 4, ((fun p => Numerics.datum (number e 5) p) p = 0 ∨ leastGap ≤ (fun p => Numerics.datum (number e 5) p) p) ∧ ∀ t < 4, (↑(decay t) / 4294967296) ^ (fun p => Numerics.datum (number e 5) p) p ≤ (↑(Numerics.datum (number (arg e t) 1) p) / 65536) ^ 2
  --> R : ∀ i < 1025, ↑(rung 4 i) * 4096 ≤ rexp (between 4 (↑i / 1024)) ∧ ∀ t < 4, rexp (between t (↑i / 1024)) ≤ ↑(rung t i / 16777216) * 68719476736
  --> T : ∀ t < 4, levelled t 43 = 0 ∧ sketch t (arg e t) = 0
  obtain ⟨n, lo, hi⟩ : ∃ n : ℕ → ℕ, (∀ t, n t ≤ θ t * 1024) ∧ ∀ t, θ t * 1024 < n t + 1 := ⟨_, fun t => Nat.floor_le (by linarith [θ0 t]), fun _ => Nat.lt_floor_add_one _⟩
  replace le : (n 0 + n 1 + n 2 + n 3 : ℕ) ≤ x * 1024 := by push_cast; grw [lo, lo, lo, lo]; /-> ⊢ θ 0 * 1024 + θ 1 * 1024 + θ 2 * 1024 + θ 3 * 1024 ≤ x * 1024 -/ linarith only [le]
  replace x1 : n 0 + n 1 + n 2 + n 3 < 1024 := Nat.cast_lt.1 (le.trans_lt (by simpa))
  obtain ⟨s, s0, h⟩ := box_spec (k := 10) x1.le (by simpa (disch := omega) only [Nat.div_eq_of_lt])
  --> s : ℕ;  s0 : s > 0;  h : «suffices» s (n 0 / s) (n 1 / s) (n 2 / s) (n 3 / s) = 0
  obtain ⟨u, m, h⟩ := prod_eq_zero_iff.1 h
  --> u : ℕ;  m : u ∈ range coveringCount
  --> h : (if ∑ t ∈ range 4, covering u t * (fun t => rung t (min (((if t = 0 then n 0 / s else if t = 1 then n 1 / s else if t = 2 then n 2 / s else n 3 / s) + 1) * s) 1024) / 16777216) t ≤ rung 4 ((n 0 / s + n 1 / s + n 2 / s + n 3 / s) * s) then 0 else 1) = 0
  have l : (n 0 / s + n 1 / s + n 2 / s + n 3 / s) * s ≤ n 0 + n 1 + n 2 + n 3 := by simp only [add_mul]; /-> ⊢ n 0 / s * s + n 1 / s * s + n 2 / s * s + n 3 / s * s ≤ n 0 + n 1 + n 2 + n 3 -/ gcongr <;> apply Nat.div_mul_le_self
  intro ι _ μ D τ w win
  --> ι : Type;  μ D : ι → ℝ;  τ : ι → ℕ → ℝ;  w : ∀ (i : ι), 0 ≤ μ i ∧ (raw e).Word (D i) (τ i)
  --> win : ∀ j < 4, ((raw e).arg j).Wins (∑ i, μ i * τ i j ^ 2)  ⊢ ∑ i, μ i / D i ≤ rexp (between 4 x)
  have word {D τ} (w : (raw e).Word D τ) : ∃ n : ℕ, D = n ∧ (n = 0 ∨ leastGap ≤ n) ∧ ∀ t < 4, (decay t / 4294967296 : ℝ) ^ n ≤ τ t ^ 2 := by
    induction w with
    --> w : ∀ (i : ι), 0 ≤ μ i ∧ (raw e).Word (D✝ i) (τ✝ i)
    --> ⊢ ∃ n, 0 = ↑n ∧ (n = 0 ∨ leastGap ≤ n) ∧ ∀ t < 4, (↑(decay t) / 4294967296) ^ n ≤ 1 t ^ 2
    | nil => exact ⟨0, by simp⟩
    | cons p _ ih =>
      --> w : ∀ (i : ι), 0 ≤ μ i ∧ (raw e).Word (D✝¹ i) (τ✝¹ i)
      --> win : ∀ j < 4, ((raw e).arg j).Wins (∑ i, μ i * τ✝¹ i j ^ 2);  p : p✝ < (raw e).count 4
      --> a✝ : (raw e).Word D✝ τ✝
      --> ih : ∃ n, D✝ = ↑n ∧ (n = 0 ∨ leastGap ≤ n) ∧ ∀ t < 4, (↑(decay t) / 4294967296) ^ n ≤ τ✝ t ^ 2
      --> ⊢ ∃ n, ↑(datum ((raw e).count 5) p✝) + D✝ = ↑n ∧ (n = 0 ∨ leastGap ≤ n) ∧ ∀ t < 4, (↑(decay t) / 4294967296) ^ n ≤ (fun j => ↑(datum (((raw e).arg j).count 1) p✝) / 65536 * τ✝ j) t ^ 2
      simp only [raw_arg, raw_count, raw_datum] at p ⊢
      --> p : p✝ < number e 4
      --> ⊢ ∃ n, ↑(Numerics.datum (number e 5) p✝) + D✝ = ↑n ∧ (n = 0 ∨ leastGap ≤ n) ∧ ∀ t < 4, (↑(decay t) / 4294967296) ^ n ≤ (↑(Numerics.datum (number (arg e t) 1) p✝) / 65536 * τ✝ t) ^ 2
      obtain ⟨⟨n, rfl, a, b⟩, c, d⟩ := And.intro ih (gaps _ p)
      --> lo : ∀ (t : ℕ), ↑(n✝ t) ≤ θ t * 1024;  hi : ∀ (t : ℕ), θ t * 1024 < ↑(n✝ t) + 1
      --> le : ↑(n✝ 0 + n✝ 1 + n✝ 2 + n✝ 3) ≤ x * 1024;  x1 : n✝ 0 + n✝ 1 + n✝ 2 + n✝ 3 < 1024
      --> h✝ : «suffices» s (n✝ 0 / s) (n✝ 1 / s) (n✝ 2 / s) (n✝ 3 / s) = 0
      --> h : (if ∑ t ∈ range 4, covering u t * (fun t => rung t (min (((if t = 0 then n✝ 0 / s else if t = 1 then n✝ 1 / s else if t = 2 then n✝ 2 / s else n✝ 3 / s) + 1) * s) 1024) / 16777216) t ≤ rung 4 ((n✝ 0 / s + n✝ 1 / s + n✝ 2 / s + n✝ 3 / s) * s) then 0 else 1) = 0
      --> l : (n✝ 0 / s + n✝ 1 / s + n✝ 2 / s + n✝ 3 / s) * s ≤ n✝ 0 + n✝ 1 + n✝ 2 + n✝ 3
      --> w : ∀ (i : ι), 0 ≤ μ i ∧ (raw e).Word (D✝ i) (τ✝¹ i);  n : ℕ;  a✝ : (raw e).Word (↑n) τ✝
      --> ih : ∃ n_1, ↑n = ↑n_1 ∧ (n_1 = 0 ∨ leastGap ≤ n_1) ∧ ∀ t < 4, (↑(decay t) / 4294967296) ^ n_1 ≤ τ✝ t ^ 2
      --> a : n = 0 ∨ leastGap ≤ n;  b : ∀ t < 4, (↑(decay t) / 4294967296) ^ n ≤ τ✝ t ^ 2
      --> c : (fun p => Numerics.datum (number e 5) p) p✝ = 0 ∨ leastGap ≤ (fun p => Numerics.datum (number e 5) p) p✝
      --> d : ∀ t < 4, (↑(decay t) / 4294967296) ^ (fun p => Numerics.datum (number e 5) p) p✝ ≤ (↑(Numerics.datum (number (arg e t) 1) p✝) / 65536) ^ 2
      --> ⊢ ∃ n_1, ↑(Numerics.datum (number e 5) p✝) + ↑n = ↑n_1 ∧ (n_1 = 0 ∨ leastGap ≤ n_1) ∧ ∀ t < 4, (↑(decay t) / 4294967296) ^ n_1 ≤ …
      exact ⟨_, (Nat.cast_add ..).symm, by dsimp only at c; omega, fun t l => by grw [pow_add, mul_pow, b t l, d t l]⟩
  grw [sum_le_sum (g := fun i => ∑ t ∈ range 4, covering u t / 16777216 * (μ i * τ i t ^ 2)) fun i _ => (by
    --> i : ι;  x✝ : i ∈ univ  ⊢ μ i / D i ≤ ∑ t ∈ range 4, ↑(covering u t) / 16777216 * (μ i * τ i t ^ 2)
    obtain ⟨n, e, a, b⟩ := word (w i).2
    --> h✝² : cover e✝ = 0
    --> lose : ∀ t < 4, levelled t 43 = 0 → sketch t (arg e✝ t) = 0 → ¬(raw (arg e✝ t)).Wins (rexp (between t (θ t)))
    --> gaps : ∀ p < number e✝ 4, ((fun p => Numerics.datum (number e✝ 5) p) p = 0 ∨ leastGap ≤ (fun p => Numerics.datum (number e✝ 5) p) p) ∧ ∀ t < 4, (↑(decay t) / 4294967296) ^ (fun p => Numerics.datum (number e✝ 5) p) p ≤ (↑(Numerics.datum (number (arg e✝ t) 1) p) / 65536) ^ 2
    --> T : ∀ t < 4, levelled t 43 = 0 ∧ sketch t (arg e✝ t) = 0;  lo : ∀ (t : ℕ), ↑(n✝ t) ≤ θ t * 1024
    --> hi : ∀ (t : ℕ), θ t * 1024 < ↑(n✝ t) + 1;  le : ↑(n✝ 0 + n✝ 1 + n✝ 2 + n✝ 3) ≤ x * 1024
    --> x1 : n✝ 0 + n✝ 1 + n✝ 2 + n✝ 3 < 1024
    --> h✝ : «suffices» s (n✝ 0 / s) (n✝ 1 / s) (n✝ 2 / s) (n✝ 3 / s) = 0
    --> h : (if ∑ t ∈ range 4, covering u t * (fun t => rung t (min (((if t = 0 then n✝ 0 / s else if t = 1 then n✝ 1 / s else if t = 2 then n✝ 2 / s else n✝ 3 / s) + 1) * s) 1024) / 16777216) t ≤ rung 4 ((n✝ 0 / s + n✝ 1 / s + n✝ 2 / s + n✝ 3 / s) * s) then 0 else 1) = 0
    --> l : (n✝ 0 / s + n✝ 1 / s + n✝ 2 / s + n✝ 3 / s) * s ≤ n✝ 0 + n✝ 1 + n✝ 2 + n✝ 3
    --> w : ∀ (i : ι), 0 ≤ μ i ∧ (raw e✝).Word (D i) (τ i)
    --> win : ∀ j < 4, ((raw e✝).arg j).Wins (∑ i, μ i * τ i j ^ 2)
    --> word : ∀ {D : ℝ} {τ : ℕ → ℝ}, (raw e✝).Word D τ → …;  n : ℕ;  e : D i = ↑n;  a : n = 0 ∨ leastGap ≤ n
    --> b : ∀ t < 4, (↑(decay t) / 4294967296) ^ n ≤ τ i t ^ 2
    have := (w i).1
    --> this : 0 ≤ μ i
    grw [e, div_eq_mul_inv, covers_le (C u (mem_range.1 m)) one a, mul_sum]
    --> ⊢ ∑ i_1 ∈ range 4, μ i * (↑(covering u i_1) / 16777216 * (↑(decay i_1) / 4294967296) ^ n) ≤ …
    exact sum_le_sum fun t m => by grw [b t (mem_range.1 m), mul_left_comm]), sum_comm]
  --> ⊢ ∑ y ∈ range 4, ∑ x, ↑(covering u y) / 16777216 * (μ x * τ x y ^ 2) ≤ rexp (between 4 x)
  refine le_trans ?_ ((R _ (l.trans_lt (by omega))).1.trans (between_mono lev (by grw [l, le]; /-> ⊢ x * 1024 / 1024 ≤ x -/ simp)))
  --> ⊢ … ≤ ↑(rung 4 ((n 0 / s + n 1 / s + n 2 / s + n 3 / s) * s)) * 4096
  grw [← checked h, Nat.cast_sum, sum_mul]
  --> ⊢ … ≤ ∑ i ∈ range 4, ↑(covering u i * (fun t => rung t (min (((if t = 0 then n 0 / s else if t = 1 then n 1 / s else if t = 2 then n 2 / s else n 3 / s) + 1) * s) 1024) / 16777216) i) * 4096
  refine sum_le_sum fun t m => ?_
  --> t : ℕ;  m : t ∈ range 4
  --> ⊢ ∑ x, ↑(covering u t) / 16777216 * (μ x * τ x t ^ 2) ≤ ↑(covering u t * … t) * 4096
  rw [mem_range] at m
  --> m : t < 4
  obtain ⟨Q, b, b0, q, y, win⟩ := raw_arg t ▸ win t m
  --> Q : (ℕ → ℝ) → ℝ;  b : ℝ;  b0 : b ≥ 0;  q : IsQ Q
  --> win : ∀ («π» : ℕ → ℝ), ⊤ «π» → ∑ i, μ i * τ i t ^ 2 ≤ b + (((raw (arg e t)).arg 3).arg 0).mean «π» Q
  have := Nat.lt_mul_div_succ (n t) s0
  --> this : n t < s * (n t / s + 1)
  grw [← mul_sum, le_of_not_ge fun l => lose t m (T t m).1 (T t m).2 ⟨Q, b, b0, q, y, fun p o => le_trans l (win p o)⟩,
    between_mono (y := (min ((n t / s + 1) * s) 1024 : ℕ) / 1024) (checked (T t m).1).1 ((le_div_iff₀ (by simp)).2 ((hi t).le.trans
      (mod_cast le_min (by linarith only [this]) (by interval_cases t <;> omega)))), (R _ (by omega)).2 t m]
  --> ⊢ ↑(covering u t) / 16777216 * (↑(rung t (min ((n t / s + 1) * s) 1024) / 16777216) * 68719476736) ≤ …
  clear * - m
  interval_cases t <;> simp only [Nat.reduceEqDiff, one_ne_zero, if_true, if_false, Nat.cast_mul] <;> linarith

end
end R

end

section -- R.Convex


/-! Bounds are log-convex functions of the results of the tests. -/
namespace R
open Real
noncomputable section

/-- `z` is at most the geometric mean of `x` and `y`, with the weights `a` and `b`. -/
def Geo (a b x y z : ℝ) : Prop := 0 ≤ x ∧ 0 ≤ y ∧ 0 ≤ z ∧ z ≤ x ^ a * y ^ b

namespace Geo
variable {a b x y z x' y' z' : ℝ}

theorem exp (h : z = a * x + b * y) : Geo a b (exp x) (exp y) (exp z) := by
  simp [Geo, exp_nonneg, ← exp_mul, ← exp_add, h, mul_comm]

theorem mul : Geo a b x y z → Geo a b x' y' z' → Geo a b (x * x') (y * y') (z * z')
  | ⟨p, q, _, h⟩, ⟨p', q', _, k⟩ => ⟨by positivity, by positivity, by positivity, by grw [mul_rpow p p', mul_rpow q q', h, k, mul_mul_mul_comm]⟩

theorem rpow {c : ℝ} (c0 : 0 ≤ c) : Geo a b x y z → Geo a b (x ^ c) (y ^ c) (z ^ c)
  | ⟨p, q, _, h⟩ => ⟨by positivity, by positivity, by positivity, by
    grw [h, mul_rpow (by positivity) (by positivity)]; simp [← rpow_mul, p, q, mul_comm c]⟩

theorem max : Geo a b x y z → Geo a b x' y' z' → 0 ≤ a → 0 ≤ b → Geo a b (max x x') (max y y') (max z z')
  | ⟨p, q, _, h⟩, ⟨_, _, _, k⟩, _, _ => ⟨by positivity, by positivity, by positivity, by grw [h, k]; apply max_le <;> gcongr <;> simp⟩

variable (w : 0 ≤ a ∧ 0 ≤ b ∧ a + b = 1)
include w

theorem const (p : 0 ≤ x) : Geo a b x x x := ⟨p, p, p, by simp [← rpow_add' p, w]⟩

theorem le (h : Geo a b x y z) : z ≤ a * x + b * y := h.2.2.2.trans (geom_mean_le_arith_mean2_weighted w.1 w.2.1 h.1 h.2.1 w.2.2)

theorem lt_one (h : Geo a b x y z) (p : x < 1) (q : y < 1) : z < 1 := (h.le w).trans_lt (convex_Iio (1 : ℝ) p q w.1 w.2.1 w.2.2)

omit w in
theorem inv (p : 0 ≤ x) (q : 0 ≤ y) : Geo a b x⁻¹ y⁻¹ (x ^ a * y ^ b)⁻¹ :=
  ⟨by positivity, by positivity, by positivity, by rw [mul_inv, inv_rpow p, inv_rpow q]⟩

theorem add (h : Geo a b x y z) (k : Geo a b x' y' z') : Geo a b (x + x') (y + y') (z + z') := …  -- left out, as it's much like another proof

theorem geom (h : Geo a b x y z) (p : x < 1) (q : y < 1) : Geo a b (1 / |1 - x|) (1 / |1 - y|) (1 / |1 - z|) := …  -- left out, as it's much like another proof

end Geo

variable [Cfg]

def Raw.Tame (x : ℕ → ℝ) : Raw → Prop
  | lit _ => True
  | node op a b => a.Tame x ∧ b.Tame x ∧ (op = 38 → a.real x < 1)

theorem Raw.convex {a b : ℝ} {x y : ℕ → ℝ} (w : 0 ≤ a ∧ 0 ≤ b ∧ a + b = 1) (e : Raw) (p : e.Tame (exp ∘ x)) (q : e.Tame (exp ∘ y)) :
    e.Tame (exp ∘ (a • x + b • y)) ∧ Geo a b (e.real (exp ∘ x)) (e.real (exp ∘ y)) (e.real (exp ∘ (a • x + b • y))) := …  -- left out, as it's much like another proof

end
end R

end

section -- R.Check





/-! If the tests pass with probability above 10⁻⁹, all the claims hold. -/
namespace R
open Finset Numerics Chance Real MeasureTheory
noncomputable section

theorem raw_real (n v) : (raw n).real (exp ∘ vertex v) = estimate n v := …  -- left out, as it's much like another proof

theorem outcome_mem (d t) : 0 ≤ outcome d t ∧ outcome d t ≤ 1 := by
  unfold outcome rated
  split_ifs <;> simp
  --> h✝¹ : t < numericTests;  h✝ : execute d t (layoutOf t) 0 < 9223372036854775808
  --> ⊢ 0 ≤ score t (65536 * ↑(execute d t (layoutOf t) 0))
  unfold score cushion ceiling; /-> ⊢ 0 ≤ if t < 4 then (65536 * ↑(threshold t) / (65536 * ↑(offset t) + 65536 * ↑(execute d t (layoutOf t) 0))) ^ (moment t + 1) else rexp (freedom t * (1 - 65536 * ↑(execute d t (layoutOf t) 0) / (65536 * ↑(threshold t)))) -/ positivity

theorem below_one (t) : Below (outcome · t) 1 := (Below.event .univ zero_le_one).mono (by simp [outcome_mem]) (by simp)

theorem passes_le {t c} (h : Below (outcome · t) c) : passes t ≤ c := csInf_le ⟨0, fun _ h => h.1⟩ h

theorem below_passes (t) : Below (outcome · t) (passes t) := by
  obtain ⟨c, -, l, h⟩ := exists_seq_tendsto_sInf (S := {c | Below (outcome · t) c}) ⟨1, below_one t⟩ ⟨0, fun _ h => h.1⟩
  --> c : ℕ → ℝ;  l : Filter.Tendsto c Filter.atTop (nhds (sInf {c | Below (fun x => outcome x t) c}))
  --> h : ∀ (n : ℕ), c n ∈ {c | Below (fun x => outcome x t) c}
  choose p G m a b using h
  --> p : ∀ (n : ℕ), 0 ≤ c n;  G : ℕ → Draw → ENNReal;  m : ∀ (n : ℕ), Measurable (G n)
  --> a : ∀ (n : ℕ) (d : Draw), ENNReal.ofReal ((fun x => outcome x t) d) ≤ G n d
  --> b : ∀ (n : ℕ), ∫⁻ (d : Draw), G n d ∂law ≤ ENNReal.ofReal (c n)
  exact ⟨ge_of_tendsto' l p, (⨅ n, G n ·), .iInf m, fun d => le_iInf (a · d),
    ge_of_tendsto' (ENNReal.tendsto_ofReal l) fun n => (lintegral_mono fun _ => iInf_le _ n).trans (b n)⟩

theorem leniency_ge : (1 : ℝ) ≤ leniency := by simp [leniency]
theorem rare_pos : 0 < rare := div_pos (by simp) (one_pos.trans_le leniency_ge)
theorem rare_lt : rare < 1 := by grw [rare, ← leniency_ge]; /-> ⊢ 1 / 1000000000 / 1 < 1 -/ norm_num

theorem luck_nonneg (t) : 0 ≤ luck t :=
  div_nonneg_of_nonpos (log_nonpos (pow_nonneg (below_passes t).1 _) (pow_le_one₀ (below_passes t).1 (passes_le (below_one t)))) (log_neg rare_pos rare_lt).le

theorem bound_eq (key) : Cfg.bound key = exp (between (lookup key) (∑ t ∈ range numericTests with max t 4 = lookup key, luck t)) := by
  simp only [Cfg.bound, Function.comp, Finset.sum_apply, Pi.smul_apply, vertex, sum_range_succ', share, between]
  --> ⊢ rexp (∑ x ∈ range numericTests, luck x • logLevel (lookup key) (if x + 1 ≠ 0 ∧ max (x + 1 - 1) 4 = lookup key then 1 else 0) + (1 - ∑ t ∈ range numericTests, luck t) • logLevel (lookup key) (if 0 ≠ 0 ∧ max (0 - 1) 4 = lookup key then 1 else 0)) = rexp ((1 - ∑ t ∈ range numericTests with max t 4 = lookup key, luck t) * logLevel (lookup key) 0 + … * logLevel (lookup key) 1)
  rw [← sum_filter_add_sum_filter_not _ (max · 4 = lookup key) luck]
  --> ⊢ rexp (… + (1 - (∑ x ∈ range numericTests with max x 4 = lookup key, luck x + ∑ x ∈ range numericTests with ¬max x 4 = lookup key, luck x)) • …) = …
  simp [apply_ite (logLevel _), sum_ite, ← sum_mul]; ring

section
variable (P : 1 / 1000000000 < law.real {d | Passes d})
include P

theorem passes_prod {a} (a0 : 0 < a) (s : Finset ℕ) (h : ∀ d, let x := ∏ j ∈ range jobCount with testOf j ∈ s, outcome (part d j) (testOf j); 1 / leniency ≤ x → a ≤ x) :
    1 / 1000000000 * a < ∏ t ∈ s, passes t ^ repeats t := by
  have := Below.prod (below_passes <| testOf ·) (fun _ _ => (outcome_mem ..).1) a0 {j ∈ range jobCount | testOf j ∈ s}
  --> this : law.real {d | a ≤ ∏ i ∈ range jobCount with testOf i ∈ s, outcome (part d i) (testOf i)} ≤ (∏ i ∈ range jobCount with testOf i ∈ s, passes (testOf i)) / a
  refine (lt_div_iff₀ a0).1 (P.trans_le ((measureReal_mono fun d p => ?_).trans (this.trans_eq ?_)))
  --> d : Draw;  p : d ∈ {d | Passes d}
  --> ⊢ d ∈ {d | a ≤ ∏ i ∈ range jobCount with testOf i ∈ s, outcome (part d i) (testOf i)}
  · exact h d (p.1.trans (prod_le_prod_of_subset_of_le_one (filter_subset ..) (fun _ _ => (outcome_mem ..).1) fun _ _ _ => (outcome_mem ..).2))
  --> ⊢ (∏ i ∈ range jobCount with testOf i ∈ s, passes (testOf i)) / a = (∏ t ∈ s, passes t ^ repeats t) / a
  · simp [← prod_fiberwise_eq_prod_filter' _ _ _ passes, repeats]

theorem rare_prod (s) : rare < ∏ t ∈ s, passes t ^ repeats t := (mul_one_div ..).symm.trans_lt (passes_prod P (one_div_pos.2 (one_pos.trans_le leniency_ge)) s fun _ => id)

theorem passes_pos (t) : 0 < passes t ^ repeats t := rare_pos.trans (by simpa using rare_prod P {t})

theorem luck_lt (s) : ∑ t ∈ s, luck t < 1 := by
  simp only [luck]
  --> ⊢ ∑ t ∈ s, log (passes t ^ repeats t) / log rare < 1
  rw [← sum_div, div_lt_one_of_neg (log_neg rare_pos rare_lt), ← log_prod fun t _ => (passes_pos P t).ne']
  --> ⊢ log rare < log (∏ i ∈ s, passes i ^ repeats i)
  exact log_lt_log rare_pos (rare_prod P s)

theorem share_nonneg : ∀ v, 0 ≤ share v
  | 0 => sub_nonneg.2 (luck_lt P _).le
  | t + 1 => luck_nonneg t

theorem lucky {t op} (h : levelled t op = 0) : between t (luck t) ≤ logLevel t 1 ∧ ¬ Below (outcome · t) (risk t op (between t (luck t))) := by
  obtain ⟨le, lo, hi⟩ := checked h
  --> le : logLevel t 0 ≤ logLevel t 1;  lo : risk t op (logLevel t 0) ^ repeats t < 1
  --> hi : risk t op (logLevel t 1) ^ repeats t < 1 / 1000000000 / ↑leniency
  have w : 0 ≤ 1 - luck t ∧ 0 ≤ luck t ∧ 1 - luck t + luck t = 1 := ⟨by simpa using (luck_lt P {t}).le, luck_nonneg t, by ring⟩
  refine ⟨by rw [between]; nlinarith only [le, w.1], fun no => ?_⟩
  --> no : Below (fun x => outcome x t) (risk t op (between t (luck t)))  ⊢ False
  have f0 : 0 ≤ riskFloor t op := by unfold riskFloor cushion ceiling; /-> ⊢ 0 ≤ have floor := rexp (-(freedom t * log 63)); if op = 41 then rexp (freedom t) * floor else if op = 42 then 0 else (65536 * ↑(threshold t)) ^ (moment t + 1) * (↑(stageCount t) * floor / (65536 * ↑(offset t)) ^ (moment t + 1)) -/ positivity
  have B (x y) : Geo (1 - luck t) (luck t) (risk t op x) (risk t op y) (risk t op ((1 - luck t) * x + luck t * y)) :=
    (Geo.const w f0).add w (.exp (by ring))
  have := (((B ..).rpow (repeats t).cast_nonneg).mul (.inv zero_le_one rare_pos.le)).lt_one w
    (by simpa using lo) (by rwa [rpow_natCast, mul_inv_lt_iff₀ rare_pos, one_mul])
  --> this : risk t op ((1 - luck t) * logLevel t 0 + luck t * logLevel t 1) ^ ↑(repeats t) * (1 ^ (1 - luck t) * rare ^ luck t)⁻¹ < 1
  rw [one_rpow, one_mul, mul_inv_lt_iff₀ (rpow_pos_of_pos rare_pos _), one_mul, rpow_natCast] at this
  --> this : risk t op ((1 - luck t) * logLevel t 0 + luck t * logLevel t 1) ^ repeats t < rare ^ luck t
  exact (this.trans_le' (pow_le_pow_left₀ (below_passes t).1 (passes_le no) _)).ne' (rpow_logb rare_pos rare_lt.ne (passes_pos P t))

variable [Sane]

theorem test_holds {n} (C : claim n = 0) (o : 40 ≤ opOf n ∧ opOf n < 44) : (raw (fst n)).Test (opOf n) (Cfg.bound (nat n)) := by
  rw [claim] at C
  rw [bound_eq]
  --> ⊢ Raw.Test (opOf n) (raw (fst n)) (rexp (between (lookup (nat n)) (∑ t ∈ range numericTests with max t 4 = lookup (nat n), luck t)))
  generalize opOf n = op, lookup _ = t at *
  --> op t : ℕ;  o : 40 ≤ op ∧ op < 44
  --> ⊢ Raw.Test op (raw (fst n)) (rexp (between t (∑ t ∈ range numericTests with max t 4 = t, luck t)))
  rw [if_neg (by omega), if_neg (by omega)] at C
  --> C : (if op = 40 then identity t (fst n) else if op < 43 then if 4 < t ∧ levelled t op = 0 then iteration t op (fst n) else 1 else if op = 43 then if t = 4 then cover (fst n) else 1 else if op = 45 then weights (number (fst n) 0) (number (fst n) 1) (↑(number (fst n) 2) / ↑(number (fst n) 3)) (number (fst n) 4) (number (fst n) 5) (number (fst n) 6) (number (fst n) 7) else 0) = 0
  split at C
  --> h✝ : op = 40;  C : identity t (fst n) = 0
  · rw [Raw.Test, if_pos ‹_›]
    --> ⊢ ∀ (env : ℕ → ℕ → ℝ), Raw.val env (raw (fst n)) 0 0 = 0
    obtain ⟨num, small, -⟩ := checked C
    --> num : numericTests ≤ t;  small : (↑(cost (fst n) + 1) / 207000) ^ repeats t < 1 / 1000000000
    refine fun _ => by_contra fun no => (passes_prod P one_pos {t} fun d h => (prod_eq_one fun j m => ?_).ge).asymm ?_
    --> x✝ : ℕ → ℕ → ℝ;  no : ¬Raw.val x✝ (raw (fst n)) 0 0 = 0;  d : Draw
    --> h : 1 / ↑leniency ≤ ∏ j ∈ range jobCount with testOf j ∈ {t}, outcome (part d j) (testOf j);  j : ℕ
    --> m : j ∈ {j ∈ range jobCount | testOf j ∈ {t}}  ⊢ outcome (part d j) (testOf j) = 1
    · have := prod_ne_zero_iff.1 (h.trans_lt' (one_div_pos.2 (one_pos.trans_le leniency_ge))).ne' j m
      --> this : outcome (part d j) (testOf j) ≠ 0
      rw [mem_singleton.1 (mem_filter.1 m).2, outcome, if_neg num.not_gt] at this ⊢
      --> this : (if vanishes (part d j) t (randint (part d j) 0 1589248) = 0 then 1 else 0) ≠ 0
      --> ⊢ (if vanishes (part d j) t (randint (part d j) 0 1589248) = 0 then 1 else 0) = 1
      exact if_pos (ite_ne_right_iff.1 this).1
    --> x✝ : ℕ → ℕ → ℝ;  no : ¬Raw.val x✝ (raw (fst n)) 0 0 = 0
    --> ⊢ ∏ t ∈ {t}, passes t ^ repeats t < 1 / 1000000000 * 1
    · simpa using (pow_le_pow_left₀ (below_passes t).1 (passes_le (identity_risk C no)) _).trans_lt small
  --> h✝ : ¬op = 40;  C : (if op < 43 then … else …) = 0
  split at C
  --> h✝ : op < 43;  C : (if 4 < t ∧ levelled t op = 0 then iteration t op (fst n) else 1) = 0
  · obtain ⟨⟨t4, L⟩, C⟩ := check_iff.1 C
    --> C : iteration t op (fst n) = 0;  t4 : 4 < t;  L : levelled t op = 0
    have T := Noisy.of (check_iff.1 L).2
    --> T : Noisy t
    rw [sum_eq_single_of_mem t (by simp [T.numeric, t4.le]) (by simp; /-> ⊢ ∀ b < numericTests, max b 4 = t → ¬b = t → luck b = 0 -/ omega)]
    --> ⊢ Raw.Test op (raw (fst n)) (rexp (between t (luck t)))
    exact by_contra fun no => (lucky P L).2 (T.iteration_risk t4 (by omega) C (lucky P L).1 no)
  --> h✝ : ¬op < 43;  C : (if op = 43 then if t = 4 then cover (fst n) else 1 else …) = 0
  obtain rfl : op = 43 := by omega
  --> ⊢ Raw.Test 43 (raw (fst n)) (rexp (between t (∑ t ∈ range numericTests with max t 4 = t, luck t)))
  obtain ⟨rfl, C⟩ := check_iff.1 ((if_pos rfl).symm.trans C)
  --> C✝ : cover (fst n) = 0;  C : (if 43 = 43 then if 4 = 4 then cover (fst n) else 1 else …) = 0
  --> ⊢ Raw.Test 43 (raw (fst n)) (rexp (between 4 (∑ t ∈ range numericTests with max t 4 = 4, luck t)))
  refine cover_holds C luck_nonneg ?_ (luck_lt P _) fun t l L S w => (lucky P L).2 ((Noisy.of (check_iff.1 L).2).sketch_risk l S w)
  --> ⊢ luck 0 + luck 1 + luck 2 + luck 3 ≤ ∑ t ∈ range numericTests with max t 4 = 4, luck t
  refine le_trans (by simp [sum_range_succ]) (sum_le_sum_of_subset_of_nonneg (s := range 4) (fun t => ?_) fun t _ _ => luck_nonneg t)
  --> ⊢ t ∈ range 4 → t ∈ {t ∈ range numericTests | max t 4 = 4}
  have := (checked C).1
  --> this : 4 < numericTests
  simp; /-> ⊢ t < 4 → t < numericTests ∧ t ≤ 4 -/ omega

theorem claims_hold (C : ∀ n < nodeCount, claim n = 0) {n} (h : n < nodeCount) :
    (raw n).Holds ∧ ∀ v < numericTests + 1, (raw n).Tame (exp ∘ vertex v) := by
  fun_induction raw n with
  --> h✝ : opOf x✝ = 0;  h : x✝ < nodeCount
  --> ⊢ (Raw.lit (nat x✝)).Holds ∧ ∀ v < numericTests + 1, Raw.Tame (rexp ∘ vertex v) (Raw.lit (nat x✝))
  | case1 => exact ⟨trivial, fun _ _ => trivial⟩
  | case2 n o a b =>
    --> o : ¬opOf n = 0
    --> a : fst n < nodeCount → (raw (fst n)).Holds ∧ ∀ v < numericTests + 1, Raw.Tame (rexp ∘ vertex v) (raw (fst n))
    --> b : snd n < nodeCount → (raw (snd n)).Holds ∧ ∀ v < numericTests + 1, Raw.Tame (rexp ∘ vertex v) (raw (snd n))
    --> ⊢ (Raw.node (opOf n) (raw (fst n)) (raw (snd n))).Holds ∧ ∀ v < numericTests + 1, Raw.Tame (rexp ∘ vertex v) (Raw.node (opOf n) (raw (fst n)) (raw (snd n)))
    replace a := a ((op_ne o).2.1.trans h)
    --> a : (raw (fst n)).Holds ∧ ∀ v < numericTests + 1, Raw.Tame (rexp ∘ vertex v) (raw (fst n))
    replace b := b ((op_ne o).2.2.trans h)
    --> b : (raw (snd n)).Holds ∧ ∀ v < numericTests + 1, Raw.Tame (rexp ∘ vertex v) (raw (snd n))
    replace C := C n h
    --> C : claim n = 0
    have T := test_holds P C
    --> T : 40 ≤ opOf n ∧ opOf n < 44 → Raw.Test (opOf n) (raw (fst n)) (Cfg.bound (nat n))
    simp only [claim, ← raw_real] at C
    have lt (o) := checked ((if_pos o).symm.trans C)
    --> lt : opOf n = 38 ∨ opOf n = 44 → ∀ v < numericTests + 1, Raw.real (rexp ∘ vertex v) (raw (fst n)) < 1
    refine ⟨?_, fun v h => ⟨a.2 v h, b.2 v h, fun o => lt (.inl o) v h⟩⟩
    --> ⊢ (Raw.node (opOf n) (raw (fst n)) (raw (snd n))).Holds
    rw [Raw.Holds, ← raw_node o, raw_nat]
    --> ⊢ if opOf n < 40 then True else if opOf n < 44 then Raw.Test (opOf n) (raw (fst n)) (Cfg.bound (nat n)) else if opOf n = 44 then Raw.real Cfg.bound (raw (fst n)) < 1 else if opOf n = 45 then have v := (raw (fst n)).count; Weights (datum (v 0)) (datum (v 1)) (↑(v 2) / ↑(v 3)) (v 4) (v 5) (v 6) (v 7) else (raw (fst n)).Holds ∧ (raw (snd n)).Holds
    split_ifs with h1 h2 h3 h4
    --> h1 : ¬opOf n < 40;  h2 : opOf n < 44  ⊢ Raw.Test (opOf n) (raw (fst n)) (Cfg.bound (nat n))
    · exact T (by omega)
    --> h1 : ¬opOf n < 40;  h2 : ¬opOf n < 44;  h3 : opOf n = 44  ⊢ Raw.real Cfg.bound (raw (fst n)) < 1
    · refine (Convex.sum_mem (s := {x | (raw (fst n)).Tame (exp ∘ x) ∧ (raw (fst n)).real (exp ∘ x) < 1}) (fun x p y q a b a0 b0 e => ?_)
        (fun v _ => share_nonneg P v) (by simp [sum_range_succ', share]) fun v m => ⟨a.2 v (mem_range.1 m), lt (.inr h3) v (mem_range.1 m)⟩).2
      --> x : ℕ → ℝ;  p : x ∈ {x | Raw.Tame (rexp ∘ x) (raw (fst n)) ∧ Raw.real (rexp ∘ x) (raw (fst n)) < 1}
      --> y : ℕ → ℝ;  q : y ∈ {x | Raw.Tame (rexp ∘ x) (raw (fst n)) ∧ Raw.real (rexp ∘ x) (raw (fst n)) < 1}
      --> a b : ℝ;  a0 : 0 ≤ a;  b0 : 0 ≤ b;  e : a + b = 1
      --> ⊢ a • x + b • y ∈ {x | Raw.Tame (rexp ∘ x) (raw (fst n)) ∧ Raw.real (rexp ∘ x) (raw (fst n)) < 1}
      exact (Raw.convex ⟨a0, b0, e⟩ _ p.1 q.1).imp_right (·.lt_one ⟨a0, b0, e⟩ p.2 q.2)
    --> h1 : ¬opOf n < 40;  h2 : ¬opOf n < 44;  h3 : ¬opOf n = 44;  h4 : opOf n = 45
    --> ⊢ have v := (raw (fst n)).count; Weights (datum (v 0)) (datum (v 1)) (↑(v 2) / ↑(v 3)) (v 4) (v 5) (v 6) (v 7)
    · simp only [h4, Nat.reduceEqDiff, Nat.reduceLT, or_self, if_true, if_false] at C
      --> C : weights (number (fst n) 0) (number (fst n) 1) (↑(number (fst n) 2) / ↑(number (fst n) 3)) (number (fst n) 4) (number (fst n) 5) (number (fst n) 6) (number (fst n) 7) = 0
      simp only [raw_count, raw_datum]
      --> ⊢ Weights (Numerics.datum (number (fst n) 0)) (Numerics.datum (number (fst n) 1)) (↑(number (fst n) 2) / ↑(number (fst n) 3)) (number (fst n) 4) (number (fst n) 5) (number (fst n) 6) (number (fst n) 7)
      exact checked C
    --> h1 : ¬opOf n < 40;  h2 : ¬opOf n < 44;  h3 : ¬opOf n = 44;  h4 : ¬opOf n = 45
    --> ⊢ (raw (fst n)).Holds ∧ (raw (snd n)).Holds
    · exact ⟨a.1, b.1⟩

end

end
end R

end

section -- R.Given


/-! Proofs that keep a list of the claims they use. -/
namespace R

section
variable [Cfg]

class Holds (r : Raw) : Prop where out : r.Holds

theorem Holds.fst {a b} (h : Holds (.node 46 a b)) : Holds a := ⟨h.1.1⟩
theorem Holds.snd {a b} (h : Holds (.node 46 a b)) : Holds b := ⟨h.1.2⟩

structure Given (α : Sort*) where
  spec : Raw
  get [Holds spec] : α

def Raw.all (f : ℕ → Raw) : ℕ → Raw | 0 => .lit 0 | n + 1 => .node 46 (f n) (all f n)

theorem Holds.all {f i n} (l : i < n) (h : Holds (.all f n)) : Holds (f i) := by
  induction l with
  --> h : Holds (Raw.all f i.succ)
  | refl => exact h.fst
  --> a✝ : i.succ.le m✝;  ih : Holds (Raw.all f m✝) → Holds (f i);  h : Holds (Raw.all f m✝.succ)
  | step _ ih => exact ih h.snd

def Given.all {α : ℕ → Sort*} (n : ℕ) (g : ∀ i, Given (α i)) : Given (∀ i < n, α i) :=
  { spec := .all (g · |>.spec) n, get := @fun h i l => @Given.get _ _ (g i) (h.all l) }

-- Left out here: 145 repetitive declarations (Oracle, holds, «_aux_Proof___macroRules_R_term__⟪_⟫_1», …, instHotOfVarHot).
end
open Matrix Kronecker Finset
noncomputable section
variable {β ι κ μ ν : Type}
variable [Cfg] [Idx β] [Idx ι] [Idx κ] [Idx μ] [Idx ν] [Fintype β] [Fintype ι] [Fintype κ] [Fintype μ] [Fintype ν]
  [DecidableEq β] [DecidableEq ι] [DecidableEq κ] [DecidableEq μ] [DecidableEq ν] {E : Env}
variable {b : β} {i : ι} {j : κ}
instance : Hot E () := .via fun _ => 1
instance [Hot E i] [Hot E j] : Hot E (i, j) := .via (vk (Pi.single i 1) (Pi.single j 1)) (by ext; grind [vk])

abbrev tree (A : Mat ι κ) [a : Den [] A] := a.raw

namespace Den
variable {A A' : Mat ι κ} {B : Mat μ ν} {x : ι → ℝ}

instance [Den E A] [Hot E i] : Den E (rowM (A.row i)) := via (rowM (Pi.single i 1 ᵥ* A)) (by simp)
instance [Den E A] [Hot E j] : Den E (colM (A.col j)) := via (colM (A *ᵥ Pi.single j 1)) (by simp)
instance [Den E A] [Hot E i] [Hot E j] : Den E (scal (entry A i j)) := via (scal (A.row i ⬝ᵥ Pi.single j 1)) (by simp [entry])
instance {A : Mat (ι × β) κ} [Den E A] : Den E (swapRows A) := via (pm (.prodComm β ι) * A) (ext (pm_mul _ _))
instance {A : Mat ι (κ × β)} [Den E A] : Den E (swapCols A) := via (A * pm (.prodComm κ β)) (ext (mul_pm _ _))

instance {A : Mat (ι × μ) (κ × ν)} [Den E A] : Den E (up β A) := cast (A ⊗ₖ (1 : Mat β β) :) (Equiv.prodAssoc ..).symm (Equiv.prodAssoc ..).symm

instance {A : Mat ι ι} [Den E A] [Vect E (flat (1 : Mat ι ι))] : Den E (scal A.trace) :=
  via (scal (flat (1 : Mat ι ι) ᵥ* ((1 : Mat ι ι) ⊗ₖ A :) ⬝ᵥ flat (1 : Mat ι ι))) (by nth_rw 2 [← transpose_one]; /-> ⊢ scal (flat 1 ᵥ* kroneckerMap (fun x1 x2 => x1 * x2) 1ᵀ A ⬝ᵥ flat 1) = scal A.trace -/ simp [↓← flat_mul, flat_dot])

-- Left out here: 17 repetitive declarations (instRowMixOfProdOfUnitRowM, instColMixOfProdOfUnitColM, instRowAtOfProdOfHot, …, instProdTransposeRealSwapRows).
instance [Den E Aᵀ] [Den E (colM x)] : Den E (colM (x ᵥ* A)) := via _ (congrArg colM (mulVec_transpose A x))
instance {y} [Den E Aᵀ] [Den E (rowM y)] : Den E (rowM (A *ᵥ y)) := via _ (congrArg rowM (vecMul_transpose A y))

-- Left out here: 24 repetitive declarations (instTransposeRealDiagonal, unflatten, instUnflatOfUnitRowMOfHoldsSpecEqMatrixRealGateDimNodeOfNatNatTreeLitVecMulProdPicksUnflatten, …, list).
end Den

def weighted (w u a b t K A U : ℕ) [Cnt w] [Cnt u] [Cnt a] [Cnt b] [Cnt t] [Cnt K] [Cnt A] [Cnt U] : Given (Weights (datum w) (datum u) (a / b) t K A U) := given by
  --> ⊢ Weights (datum w) (datum u) (↑a / ↑b) t K A U
  simpa [Raw.Holds, Raw.count, Raw.list, Raw.arg, Raw.fst, Raw.snd] using
    Holds.out (r := .node 45 (.list [Cnt.raw w, Cnt.raw u, Cnt.raw a, Cnt.raw b, Cnt.raw t, Cnt.raw K, Cnt.raw A, Cnt.raw U]) (.lit 0))

-- Left out here: 252 repetitive declarations (row, call, call_shape, …, av_one).
end
end R
namespace R
open Finset Function
variable {S S' : Type} [DecidableEq S] [DecidableEq S']

theorem av_mix (Λ : Finset S) (P : S → Prop) [DecidablePred P] (φ : (S → Bool) → ℝ) :
    (av Λ fun h => av Λ fun k => φ fun p => if P p then k p else h p) = av Λ φ := by
  induction Λ using Finset.induction generalizing φ with
  --> ⊢ (av ∅ fun h => av ∅ fun k => φ fun p => if P p then k p else h p) = av ∅ φ
  | empty => simp
  | insert q Λ n ih =>
    --> q : S;  n : q ∉ Λ
    --> ih : ∀ (φ : (S → Bool) → ℝ), (av Λ fun h => av Λ fun k => φ fun p => if P p then k p else h p) = av Λ φ
    --> ⊢ (av (insert q Λ) fun h => av (insert q Λ) fun k => φ fun p => if P p then k p else h p) = av (insert q Λ) φ
    have e (h k : S → Bool) (a b) : (fun p => if P p then update k q a p else update h q b p) =
      update (fun p => if P p then k p else h p) q (if P q then a else b) := by grind
    simp only [av_insert n, e, div_eq_inv_mul, av_mul, av_add, fun b => ih fun h => φ (update h q b)]
    --> ⊢ 2⁻¹ * (2⁻¹ * ((av Λ fun h => φ (update h q (if P q then false else false))) + av Λ fun h => φ (update h q (if P q then true else false))) + 2⁻¹ * ((av Λ fun h => φ (update h q (if P q then false else true))) + av Λ fun h => φ (update h q (if P q then true else true)))) = 2⁻¹ * ((av Λ fun h => φ (update h q false)) + av Λ fun h => φ (update h q true))
    split <;> ring

theorem av_filter {f : S → S'} (hf : Injective f) (Λ : Finset S) (Λ' : Finset S') (φ : (S → Bool) → ℝ) :
    av Λ' (fun h => φ fun p => p ∈ Λ && h (f p)) = av (Λ.filter (f · ∈ Λ')) φ := …  -- left out, as it's much like another proof

theorem av_comp {f : S → S'} (hf : Injective f) {Λ : Finset S} {Λ' : Finset S'} (hΛ : ∀ p ∈ Λ, f p ∈ Λ')
    {φ : (S → Bool) → ℝ} (hφ : ∀ h k, (∀ p ∈ Λ, h p = k p) → φ h = φ k) :
    av Λ' (fun h => φ fun p => h (f p)) = av Λ φ := …  -- left out, as it's much like another proof

theorem av_univ [Fintype S] (φ : (S → Bool) → ℝ) : av univ φ = (∑ h, φ h) / Fintype.card (S → Bool) := …  -- left out, as it's much like another proof

end R

end

section -- R.Lat


/-! Strips between two combs, and how their energies bracket `value`. -/
namespace R
open Finset Function Filter Topology

def bit (b : Bool) : ℤ := if b then 1 else 0

/-- The price of an up spin. -/
def price (b : Bool) : ℕ := if b then 4 else 16

/-- Prepends an element to a sequence. -/
def pre {α : Type} (a : α) (s : ℕ → α) : ℕ → α
  | 0 => a
  | n + 1 => s n

@[simp] theorem pre_zero {α : Type} (a : α) (s : ℕ → α) : pre a s 0 = a := rfl
@[simp] theorem pre_succ {α : Type} (a : α) (s : ℕ → α) (n : ℕ) : pre a s (n + 1) = s n := rfl

def siteEn (p : ℤ) (l d s : Bool) : ℤ := bit s * (5 * bit l + 5 * bit d - p)

def en (W H : ℕ) (p : ℕ × ℕ → ℤ) (s : ℕ → ℕ → Bool) : ℤ :=
  ∑ y ∈ range H, ∑ x ∈ range W, siteEn (p (x, y)) (pre false (s · y) x) (pre false (s x) y) (s x y)

theorem exists_opt (W H p) : ∃ g, (∃ s, en W H p s = g) ∧ ∀ z, (∃ s, en W H p s = z) → z ≤ g := by
  have k (p l d s) : siteEn p l d s ≤ max 0 (10 - p) := by grind [siteEn, bit]
  exact Int.exists_greatest_of_bdd ⟨_, fun _ ⟨s, e⟩ => e.ge.trans (sum_le_sum fun y _ => sum_le_sum fun x _ => k (p (x, y)) ..)⟩ ⟨_, ⊥, rfl⟩

noncomputable def opt (W H : ℕ) (p : ℕ × ℕ → ℤ) : ℤ := (exists_opt W H p).choose

theorem opt_eq (W H p) : ∃ s, en W H p s = opt W H p := (exists_opt W H p).choose_spec.1
theorem le_opt (W H p s) : en W H p s ≤ opt W H p := (exists_opt W H p).choose_spec.2 _ ⟨s, rfl⟩

/-- What a site passes on, if it gets the message `m` and its neighbours above and below count as `κ`. -/
def relay (κ b : Bool) (m : ℕ) : ℕ := min 5 (m + cond κ 15 5 - price b)

def msg (κ : Bool) (f : ℕ → Bool) : ℕ := relay κ (f 0) <| relay κ (f 1) <| relay κ (f 2) <| relay κ (f 3) <| relay κ (f 4) 0

theorem msg_eq (κ f) : msg κ f = relay κ (f 0) (msg κ (f <| · + 1)) := by
  simp only [msg]
  --> ⊢ relay κ (f 0) (relay κ (f 1) (relay κ (f 2) (relay κ (f 3) (relay κ (f 4) 0)))) = relay κ (f 0) (relay κ (f (0 + 1)) (relay κ (f (1 + 1)) (relay κ (f (2 + 1)) (relay κ (f (3 + 1)) (relay κ (f (4 + 1)) 0)))))
  generalize f 0 = a, f 1 = b, f 2 = c, f 3 = d, f 4 = e, f 5 = g
  --> a b c d e g : Bool
  --> ⊢ relay κ a (relay κ b (relay κ c (relay κ d (relay κ e 0)))) = relay κ a (relay κ b (relay κ c (relay κ d (relay κ e (relay κ g 0)))))
  decide +revert +kernel

/-- The five columns on each side have no vertical bonds, and act through their messages. -/
def prices (κ : Bool) (W : ℕ) (h : ℕ × ℕ → Bool) : ℕ × ℕ → ℤ := fun (x, y) => if x < W then
  price (h (x + 5, y)) - (if x = 0 then msg κ (fun i => h (4 - i, y)) else 0) - if x + 1 = W then msg false (fun i => h (x + 6 + i, y)) else 0 else 0

def rect (W H : ℕ) : Finset (ℕ × ℕ) := range W ×ˢ range H

@[simp] theorem mem_rect {W H p} : p ∈ rect W H ↔ p.1 < W ∧ p.2 < H := by simp [rect]

noncomputable def meanOpt (κ : Bool) (W H : ℕ) : ℝ := av (rect (W + 10) H) fun h => opt W H (prices κ W h)

theorem en_prices (κ W H h s) : en (W + 1) H (prices κ (W + 1) h) s = en (W + 1) H (fun p => price (h (p.1 + 5, p.2))) s +
    ∑ y ∈ range H, (bit (s 0 y) * msg κ (fun i => h (4 - i, y)) + bit (s W y) * msg false (fun i => h (W + 6 + i, y))) := by
  have k (p m l d s) : siteEn (p - m) l d s = siteEn p l d s + bit s * m := by grind [siteEn]
  simp +contextual only [en, prices, ← mem_range, if_true, k]
  simp [sum_add_distrib, add_assoc]

theorem opt_congr (κ W H) (h k : ℕ × ℕ → Bool) (e : ∀ p ∈ rect (W + 10) H, h p = k p) : (opt W H (prices κ W h) : ℝ) = opt W H (prices κ W k) := by
  have : en W H (prices κ W h) = en W H (prices κ W k) := funext fun s => sum_congr rfl fun y hy => sum_congr rfl fun x hx => by
    --> s : ℕ → ℕ → Bool;  y : ℕ;  hy : y ∈ range H;  x : ℕ;  hx : x ∈ range W
    --> ⊢ siteEn (prices κ W h (x, y)) (pre false (fun x => s x y) x) (pre false (s x) y) (s x y) = siteEn (prices κ W k (x, y)) (pre false (fun x => s x y) x) (pre false (s x) y) (s x y)
    simp (disch := grind [mem_rect]) only [prices, msg, e]
  simp only [opt, this]

/-- What the column `u` adds when it takes the place of the messages to `t`. -/
def edge (κ : Bool) (H : ℕ) (f : ℕ → ℕ → Bool) (u t : ℕ → Bool) : ℤ :=
  ∑ y ∈ range H, (siteEn (price (f y 0) - msg κ (f y <| · + 1)) (t y) (pre false u y) (u y) - bit (t y) * msg κ (f y))

def toward (κ a b : Bool) := cond κ (a && b) (a || b)

theorem edge_mono (κ H f u) {t t' : ℕ → Bool} (e : ∀ y, toward κ (t y) (t' y) = t' y) : ∃ v, edge κ H f u t ≤ edge κ H f v t' := by
  have k : ∀ κ b, ∀ m ≤ 5, ∀ u t t', toward κ t t' = t' → ∃ v, toward κ u v = v ∧ ∀ a c, toward κ a c = c →
    siteEn (price b - (m : ℕ)) t a u - bit t * relay κ b m + 5 * bit κ * (bit u - bit a) ≤
    siteEn (price b - m) t' c v - bit t' * relay κ b m + 5 * bit κ * (bit v - bit c) := by decide +kernel
  choose v a b using fun y => k κ (f y 0) (msg κ (f y <| · + 1)) inf_le_left (u y) _ _ (e y)
  --> v : ℕ → Bool;  a : ∀ (y : ℕ), toward κ (u y) (v y) = v y
  --> b : ∀ (y : ℕ) (a c : Bool), toward κ a c = c → siteEn (↑(price (f y 0)) - ↑(msg κ fun x => f y (x + 1))) (t y) a (u y) - bit (t y) * ↑(relay κ (f y 0) (msg κ fun x => f y (x + 1))) + 5 * bit κ * (bit (u y) - bit a) ≤ siteEn (↑(price (f y 0)) - ↑(msg κ fun x => f y (x + 1))) (t' y) c (v y) - bit (t' y) * ↑(relay κ (f y 0) (msg κ fun x => f y (x + 1))) + 5 * bit κ * (bit (v y) - bit c)
  replace a : ∀ y, toward κ (pre false u y) (pre false v y) = pre false v y := fun | 0 => Bool.cond_self .. | y + 1 => a y
  suffices edge κ H f u t + 5 * bit κ * bit (pre false u H) ≤ edge κ H f v t' + 5 * bit κ * bit (pre false v H) from
    ⟨v, by have := a H; clear a b k e; /-> this✝ : edge κ H f u t + 5 * bit κ * bit (pre false u H) ≤ edge κ H f v t' + 5 * bit κ * bit (pre false v H);  this : toward κ (pre false u H) (pre false v H) = pre false v H  ⊢ edge κ H f u t ≤ edge κ H f v t' -/ grind [toward, bit]⟩
  induction H with
  --> ⊢ edge κ 0 f u t + 5 * bit κ * bit (pre false u 0) ≤ edge κ 0 f v t' + 5 * bit κ * bit (pre false v 0)
  | zero => rfl
  --> ih : edge κ H f u t + 5 * bit κ * bit (pre false u H) ≤ edge κ H f v t' + 5 * bit κ * bit (pre false v H)
  --> ⊢ edge κ (H + 1) f u t + 5 * bit κ * bit (pre false u (H + 1)) ≤ edge κ (H + 1) f v t' + 5 * bit κ * bit (pre false v (H + 1))
  | succ H ih => simp only [edge, sum_range_succ, pre_succ, msg_eq κ (f H)] at ih ⊢; /-> ih : ∑ y ∈ range H, (siteEn (↑(price (f y 0)) - ↑(msg κ fun x => f y (x + 1))) (t y) (pre false u y) (u y) - bit (t y) * ↑(msg κ (f y))) + 5 * bit κ * bit (pre false u H) ≤ ∑ y ∈ range H, (siteEn (↑(price (f y 0)) - ↑(msg κ fun x => f y (x + 1))) (t' y) (pre false v y) (v y) - bit (t' y) * ↑(msg κ (f y))) + 5 * bit κ * bit (pre false v H)  ⊢ (long) -/ linarith [b H _ _ (a H)]

theorem en_super (W H p a b) : en W H p a + en W H p b ≤ en W H p (a ⊓ b) + en W H p (a ⊔ b) := by
  have : ∀ p a b c d e f, siteEn p a b c + siteEn p d e f ≤ siteEn p (a ⊓ d) (b ⊓ e) (c ⊓ f) + siteEn p (a ⊔ d) (b ⊔ e) (c ⊔ f) := by
    simp [siteEn, bit]; /-> ⊢ ∀ (p : ℤ), p + (5 - p + (5 - p)) ≤ 10 - p ∧ 10 - p + (5 - p) ≤ 5 - p + (10 - p) -/ omega
  simp only [en, ← sum_add_distrib]
  refine sum_le_sum fun y _ => sum_le_sum fun x _ => (this ..).trans ?_
  --> y : ℕ;  x✝¹ : y ∈ range H;  x : ℕ;  x✝ : x ∈ range W  ⊢ (long)
  cases x <;> cases y <;> rfl

def shiftX (n : ℕ) (h : ℕ × ℕ → Bool) (p : ℕ × ℕ) : Bool := h (p.1 + n, p.2)

theorem en_first (κ W H h s) : en (W + 2) H (prices κ (W + 2) h) s =
    en (W + 1) H (prices κ (W + 1) (shiftX 1 h)) (s <| · + 1) + edge κ H (fun y i => h (5 - i, y)) (s 0) (s 1) := by
  rw [en_prices, en_prices]
  simp only [en, edge, ← sum_add_distrib]
  congr! 1
  --> a✝ : x✝ ∈ range H  ⊢ (long)
  simp only [sum_range_succ', pre_zero, pre_succ, shiftX, siteEn, show bit false = 0 from rfl, Nat.add_sub_add_right 4 1,
    show ∀ y, msg κ (fun i => h (4 - i + 1, y)) = msg κ fun i => h (5 - i, y) from fun _ => rfl]
  ring_nf

theorem en_last (κ W H h s u) : en (W + 2) H (prices κ (W + 2) h) (update s (W + 1) u) =
    en (W + 1) H (prices κ (W + 1) h) s + edge false H (fun y i => h (W + 6 + i, y)) u (s W) := by
  rw [en_prices, en_prices, show ∀ p, en (W + 1) H p s = en (W + 1) H p (update s (W + 1) u) from
    fun _ => sum_congr rfl fun y _ => sum_congr rfl fun x _ => by cases x <;> simp (disch := grind) [update_of_ne]]
  simp only [en, edge, ← sum_add_distrib]
  congr! 1
  --> a✝ : x✝ ∈ range H  ⊢ (long)
  simp [sum_range_succ _ (W + 1), siteEn]
  ring_nf

theorem opt_convex (κ W H h) : let E W h := opt W H (prices κ W h); 0 ≤ cond κ (-1) 1 * (E (W + 3) h + E (W + 1) (shiftX 1 h) - E (W + 2) h - E (W + 2) (shiftX 1 h)) := by
  let C := en (W + 1) H (prices κ (W + 1) (shiftX 1 h))
  let L (u) (s : ℕ → _) := edge κ H (fun y i => h (5 - i, y)) u (s 0)
  let R (u) (s : ℕ → _) := edge false H (fun y i => shiftX 1 h (W + 6 + i, y)) u (s W)
  have l (u s) : _ = C s + L u s := en_first κ W H h (pre u s)
  --> l : ∀ (u : ℕ → Bool) (s : ℕ → ℕ → Bool), en (W + 2) H (prices κ (W + 2) h) (pre u s) = C s + L u s
  have r (v s) : _ = C s + R v s := en_last ..
  --> r : ∀ (v : ℕ → Bool) (s : ℕ → ℕ → Bool), en (W + 2) H (prices κ (W + 2) (shiftX 1 h)) (update s (W + 1) v) = C s + R v s
  have lr (u v s) : en (W + 3) H (prices κ (W + 3) h) (pre u (update s (W + 1) v)) = C s + R v s + L u s := (en_first ..).trans (congrArg₂ _ (r ..) rfl)
  have p (s : ℕ → ℕ → Bool) : ∃ u t, pre u t = s := ⟨s 0, (s <| · + 1), funext fun | 0 | _ + 1 => rfl⟩
  have q (s : ℕ → ℕ → Bool) : ∃ u t, update t (W + 1) u = s := ⟨_, s, update_eq_self ..⟩
  have S (a b) : C a + C b ≤ C (a ⊓ b) + C (a ⊔ b) := en_super ..
  cases κ
  --> l : ∀ (u : ℕ → Bool) (s : ℕ → ℕ → Bool), en (W + 2) H (prices false (W + 2) h) (pre u s) = C s + L u s
  --> r : ∀ (v : ℕ → Bool) (s : ℕ → ℕ → Bool), en (W + 2) H (prices false (W + 2) (shiftX 1 h)) (update s (W + 1) v) = C s + R v s
  --> lr : ∀ (u v : ℕ → Bool) (s : ℕ → ℕ → Bool), en (W + 3) H (prices false (W + 3) h) (pre u (update s (W + 1) v)) = C s + R v s + L u s
  --> ⊢ let E := fun W h => opt W H (prices false W h); 0 ≤ (bif false then -1 else 1) * …
  · obtain ⟨⟨a, ea⟩, b, eb⟩ := And.intro (opt_eq (W + 2) H (prices false (W + 2) h)) (opt_eq (W + 2) H (prices false (W + 2) (shiftX 1 h)))
    --> a : ℕ → ℕ → Bool
    --> ea : en (W + 2) H (prices false (W + 2) h) a = opt (W + 2) H (prices false (W + 2) h)
    --> b : ℕ → ℕ → Bool
    --> eb : en (W + 2) H (prices false (W + 2) (shiftX 1 h)) b = opt (W + 2) H (prices false (W + 2) (shiftX 1 h))
    obtain ⟨⟨u, a, rfl⟩, v, b, rfl⟩ := And.intro (p a) (q b)
    --> u : ℕ → Bool
    --> ea : en (W + 2) H (prices false (W + 2) h) (pre u a) = opt (W + 2) H (prices false (W + 2) h)
    --> v : ℕ → Bool;  eb : en (W + 2) H (prices false (W + 2) (shiftX 1 h)) (update b (W + 1) v) = …
    obtain ⟨u', _⟩ : ∃ u', L u a ≤ L u' (a ⊔ b) := edge_mono _ _ _ _ (by simp [toward, max])
    obtain ⟨v', _⟩ : ∃ v', R v b ≤ R v' (a ⊔ b) := edge_mono _ _ _ _ (by simp +contextual [toward, max])
    dsimp only [cond]
    --> ⊢ 0 ≤ 1 * (opt (W + 3) H (prices false (W + 3) h) + opt (W + 1) H (prices false (W + 1) (shiftX 1 h)) - opt (W + 2) H (prices false (W + 2) h) - opt (W + 2) H (prices false (W + 2) (shiftX 1 h)))
    linarith [l u a, r v b, S a b, (lr u' v' (a ⊔ b)).ge.trans (le_opt ..), show C (a ⊓ b) ≤ _ from le_opt ..]
  --> l : ∀ (u : ℕ → Bool) (s : ℕ → ℕ → Bool), en (W + 2) H (prices true (W + 2) h) (pre u s) = C s + L u s
  --> r : ∀ (v : ℕ → Bool) (s : ℕ → ℕ → Bool), en (W + 2) H (prices true (W + 2) (shiftX 1 h)) (update s (W + 1) v) = C s + R v s
  --> lr : ∀ (u v : ℕ → Bool) (s : ℕ → ℕ → Bool), en (W + 3) H (prices true (W + 3) h) (pre u (update s (W + 1) v)) = C s + R v s + L u s
  --> ⊢ let E := fun W h => opt W H (prices true W h); 0 ≤ (bif true then -1 else 1) * …
  · obtain ⟨⟨a, ea⟩, b, eb : C b = _⟩ := And.intro (opt_eq (W + 3) H (prices true (W + 3) h)) (opt_eq (W + 1) H (prices true (W + 1) (shiftX 1 h)))
    --> a : ℕ → ℕ → Bool;  ea : en (W + 3) H (prices true (W + 3) h) a = opt (W + 3) H (prices true (W + 3) h)
    --> b : ℕ → ℕ → Bool;  eb : C b = opt (W + 1) H (prices true (W + 1) (shiftX 1 h))
    obtain ⟨u, a, rfl⟩ := p a
    --> u : ℕ → Bool
    --> ea : en (W + 3) H (prices true (W + 3) h) (pre u a) = opt (W + 3) H (prices true (W + 3) h)
    obtain ⟨v, a, rfl⟩ := q a
    --> v : ℕ → Bool
    --> ea : en (W + 3) H (prices true (W + 3) h) (pre u (update a (W + 1) v)) = opt (W + 3) H (prices true (W + 3) h)
    obtain ⟨u', _⟩ : ∃ u', L u a ≤ L u' (a ⊓ b) := edge_mono _ _ _ _ (by simp [toward, min])
    obtain ⟨v', _⟩ : ∃ v', R v a ≤ R v' (a ⊔ b) := edge_mono _ _ _ _ (by simp [toward, max])
    dsimp only [cond]
    --> ⊢ 0 ≤ -1 * (opt (W + 3) H (prices true (W + 3) h) + opt (W + 1) H (prices true (W + 1) (shiftX 1 h)) - opt (W + 2) H (prices true (W + 2) h) - opt (W + 2) H (prices true (W + 2) (shiftX 1 h)))
    linarith [lr u v a, S a b, (l u' (a ⊓ b)).ge.trans (le_opt ..), (r v' (a ⊔ b)).ge.trans (le_opt ..)]

theorem av_opt (κ W W' H n) (hW : W + 10 + n ≤ W') : av (rect W' H) (fun h => opt W H (prices κ W (shiftX n h))) = meanOpt κ W H :=
  av_comp (f := fun p : ℕ × ℕ => (p.1 + n, p.2)) (fun _ _ => by grind) (by simp; omega) (opt_congr κ W H)

/-- `1` for the lower bound and `-1` for the upper one. -/
def side (κ : Bool) : ℝ := if κ then -1 else 1

theorem meanOpt_mono (κ H) : Monotone fun W => side κ * (meanOpt κ (W + 1 + 1) H - meanOpt κ (W + 1) H) := by
  refine monotone_nat_of_le_succ fun W => ?_
  --> W : ℕ  ⊢ … ≤ side κ * (meanOpt κ (W + 1 + 1 + 1) H - meanOpt κ (W + 1 + 1) H)
  have := av_mono (rect (W + 13) H) fun h => Int.cast_le.2 (opt_convex κ W H (shiftX 0 h))
  --> this : (av (rect (W + 13) H) fun h => ↑0) ≤ av (rect (W + 13) H) fun h => ↑((bif κ then -1 else 1) * ((fun W h => opt W H (prices κ W h)) (W + 3) (shiftX 0 h) + (fun W h => opt W H (prices κ W h)) (W + 1) (shiftX 1 (shiftX 0 h)) - (fun W h => opt W H (prices κ W h)) (W + 2) (shiftX 0 h) - (fun W h => opt W H (prices κ W h)) (W + 2) (shiftX 1 (shiftX 0 h))))
  simp (disch := omega) only [sub_eq_add_neg, ← neg_one_mul (opt ..), Int.cast_add, Int.cast_mul, av_add, av_mul, av_opt,
    show ∀ h, shiftX 1 (shiftX 0 h) = shiftX 1 h from fun _ => rfl] at this
  --> this : (av (rect (W + 13) H) fun h => ↑0) ≤ ↑(bif κ then -1 else 1) * (meanOpt κ (W + 3) H + meanOpt κ (W + 1) H + ↑(-1) * meanOpt κ (W + 2) H + ↑(-1) * meanOpt κ (W + 2) H)
  cases κ <;> simp [side] at this ⊢ <;> linarith

theorem meanOpt_chord (κ H W D n) (hW : 0 < W) : side κ * (meanOpt κ (W + D) H - meanOpt κ W H) * n ≤
    side κ * (meanOpt κ (W + D + n) H - meanOpt κ (W + D) H) * D := by
  have e (W D) : meanOpt κ (W + D) H - meanOpt κ W H = ∑ i ∈ range D, (meanOpt κ (W + i + 1) H - meanOpt κ (W + i) H) :=
    (sum_range_sub (fun i => meanOpt κ (W + i) H) D).symm
  have := sum_le_sum (s := range D) fun i hi => sum_le_sum (s := range n) fun j _ =>
    meanOpt_mono κ H (show W + i - 1 ≤ W + D + j - 1 by grind)
  --> this : ∑ i ∈ range D, ∑ i_1 ∈ range n, (fun W => side κ * (meanOpt κ (W + 1 + 1) H - meanOpt κ (W + 1) H)) (W + i - 1) ≤ ∑ i ∈ range D, ∑ i ∈ range n, (fun W => side κ * (meanOpt κ (W + 1 + 1) H - meanOpt κ (W + 1) H)) (W + D + i - 1)
  simp (disch := omega) only [Nat.sub_add_cancel, sum_const, card_range, nsmul_eq_mul, ← mul_sum, ← e] at this
  --> this : ↑n * (side κ * (meanOpt κ (W + D) H - meanOpt κ W H)) ≤ ↑D * (side κ * (meanOpt κ (W + D + n) H - meanOpt κ (W + D) H))
  linarith

section
open Problem

theorem sign_eq (b) : sign b = 2 * bit b - 1 := by cases b <;> norm_num [sign, bit]

theorem line_eq (L : ℕ) (s : ℕ → Bool) :
    |∑ x ∈ range L, (if x + 1 < L then sign (s x) * sign (s (x + 1)) else 0) -
      ∑ x ∈ range L, (1 + 4 * bit (s x) * (bit (pre false s x) - 1) : ℝ)| ≤ 5 := …  -- left out, as it's much like another proof

theorem gain_range (L : ℕ) (h : ℕ × ℕ → Bool) (s : ℕ → ℕ → Bool) :
    gain (fun p : Site L => h (p.1, p.2)) (fun p => s p.1 p.2) = ∑ x ∈ range L, ∑ y ∈ range L,
      ((if x + 1 < L then sign (s x y) * sign (s (x + 1) y) else 0) +
      (if y + 1 < L then sign (s x y) * sign (s x (y + 1)) else 0) + 12 / 5 * (sign (h (x, y)) * sign (s x y))) := …  -- left out, as it's much like another proof

noncomputable def base (L : ℕ) (h : ℕ × ℕ → Bool) : ℝ := ∑ p ∈ rect L L, (2 - 12 / 5 * sign (h p))

theorem gain_en (L : ℕ) (h : ℕ × ℕ → Bool) (s : ℕ → ℕ → Bool) :
    |gain (fun p : Site L => h (p.1, p.2)) (fun p => s p.1 p.2) - (base L h + 4 / 5 * en L L (price <| h ·) s)| ≤ 10 * L := by
  have k (s : ℕ → ℕ → Bool) := (abs_sum_le_sum_abs _ (range L)).trans (sum_le_sum fun x _ => line_eq L (s x))
  --> k : ∀ (s : ℕ → ℕ → Bool), |∑ i ∈ range L, ((∑ x ∈ range L, if x + 1 < L then sign (s i x) * sign (s i (x + 1)) else 0) - ∑ x ∈ range L, (1 + 4 * ↑(bit (s i x)) * (↑(bit (pre false (s i) x)) - 1)))| ≤ ∑ i ∈ range L, 5
  refine le_of_eq_of_le ?_ (((abs_add_le _ _).trans (add_le_add (k s) (k fun y x => s x y))).trans_eq ?_)
  --> ⊢ … = |∑ i ∈ range L, ((∑ x ∈ range L, if x + 1 < L then sign (s i x) * sign (s i (x + 1)) else 0) - ∑ x ∈ range L, (1 + 4 * ↑(bit (s i x)) * (↑(bit (pre false (s i) x)) - 1))) + ∑ i ∈ range L, ((∑ x ∈ range L, if x + 1 < L then sign (s x i) * sign (s (x + 1) i) else 0) - ∑ x ∈ range L, (1 + 4 * ↑(bit (s x i)) * (↑(bit (pre false (fun x => s x i) x)) - 1)))|
  · congr 1
    simp only [← sum_sub_distrib, gain_range]
    nth_rw 1 [sum_comm, eq_comm, sum_comm]
    simp only [base, rect, sum_product_right, en, Int.cast_sum, mul_sum, ← sum_add_distrib, ← sum_sub_distrib]
    refine sum_congr rfl fun x _ => sum_congr rfl fun y _ => ?_
    --> x : ℕ;  x✝¹ : x ∈ range L;  y : ℕ;  x✝ : y ∈ range L  ⊢ (long)
    have e (b) : (price b : ℝ) = 16 - 12 * bit b := by cases b <;> norm_num [price, bit]
    simp only [siteEn, sign_eq]
    push_cast [e]
    ring
  --> ⊢ ∑ i ∈ range L, 5 + ∑ i ∈ range L, 5 = 10 * ↑L
  · simp; /-> ⊢ ↑L * 5 + ↑L * 5 = 10 * ↑L -/ ring

theorem en_close (κ W) (H : ℕ) (h s) : en W H (prices κ W h) s - en W H (price <| shiftX 5 h ·) s ∈ Set.Icc 0 (H * 10 : ℤ) := by
  obtain _ | W := W
  --> ⊢ en 0 H (prices κ 0 h) s - en 0 H (fun x => ↑(price (shiftX 5 h x))) s ∈ Set.Icc 0 (↑H * 10)
  · simp [en]
  --> ⊢ en (W + 1) H (prices κ (W + 1) h) s - en (W + 1) H (fun x => ↑(price (shiftX 5 h x))) s ∈ Set.Icc 0 (↑H * 10)
  have k (b κ f) : 0 ≤ bit b * msg κ f ∧ bit b * msg κ f ≤ 5 := by cases b <;> simp [bit, msg, relay]
  rw [en_prices]
  --> ⊢ en (W + 1) H (fun p => ↑(price (h (p.1 + 5, p.2)))) s + ∑ y ∈ range H, (bit (s 0 y) * ↑(msg κ fun i => h (4 - i, y)) + bit (s W y) * ↑(msg false fun i => h (W + 6 + i, y))) - … ∈ Set.Icc 0 (↑H * 10)
  simp only [shiftX, add_sub_cancel_left]
  --> ⊢ … ∈ Set.Icc 0 (↑H * 10)
  exact ⟨sum_nonneg fun _ _ => add_nonneg (k ..).1 (k ..).1, by grw [(k ..).2, (k ..).2]; /-> ⊢ ∑ y ∈ range H, (5 + 5) ≤ ↑H * 10 -/ simp⟩

theorem meanBest_opt (κ : Bool) (L : ℕ) : |meanBest L - (2 * L ^ 2 + 4 / 5 * meanOpt κ L L)| ≤ (18 * L : ℝ) := by
  have k (h s) : |gain (fun p : Site L => shiftX 5 h (p.1, p.2)) (fun p => s p.1.1 p.2.1) - (base L (shiftX 5 h) + 4 / 5 * en L L (prices κ L h) s)| ≤ 18 * L := by
    obtain ⟨a, b⟩ := en_close κ L L h s
    --> a : 0 ≤ en L L (prices κ L h) s - en L L (fun x => ↑(price (shiftX 5 h x))) s
    --> b : en L L (prices κ L h) s - en L L (fun x => ↑(price (shiftX 5 h x))) s ≤ ↑L * 10
    rify at a b
    --> a : 0 ≤ ↑(en L L (prices κ L h) s) - ↑(en L L (fun x => ↑(price (shiftX 5 h x))) s)
    --> b : ↑(en L L (prices κ L h) s) - ↑(en L L (fun x => ↑(price (shiftX 5 h x))) s) ≤ ↑L * 10
    exact abs_le.2 (by constructor <;> linarith [abs_le.1 (gain_en L (shiftX 5 h) s)])
  replace k (h) : let a := best fun p : Site L => shiftX 5 h (p.1, p.2); let b := base L (shiftX 5 h) + 4 / 5 * opt L L (prices κ L h); a ≤ b + 18 * L ∧ b ≤ a + 18 * L := by
    refine ⟨sup'_le _ _ fun σ _ => ?_, ?_⟩
    --> σ : Site L → Bool;  x✝ : σ ∈ univ
    --> ⊢ gain (fun p => shiftX 5 h (↑p.1, ↑p.2)) σ ≤ base L (shiftX 5 h) + 4 / 5 * ↑(opt L L (prices κ L h)) + 18 * ↑L
    · obtain ⟨s, rfl⟩ : ∃ s : ℕ → ℕ → Bool, (fun p : Site L => s p.1 p.2) = σ :=
        ⟨fun x y => if e : x < L ∧ y < L then σ (⟨x, e.1⟩, ⟨y, e.2⟩) else false, by simp⟩
      --> ⊢ (gain (fun p => shiftX 5 h (↑p.1, ↑p.2)) fun p => s ↑p.1 ↑p.2) ≤ …
      linarith [abs_le.1 (k h s), (Int.cast_le (R := ℝ)).2 (le_opt L L (prices κ L h) s)]
    --> ⊢ base L (shiftX 5 h) + 4 / 5 * ↑(opt L L (prices κ L h)) ≤ (best fun p => shiftX 5 h (↑p.1, ↑p.2)) + 18 * ↑L
    · obtain ⟨s, f⟩ := opt_eq L L (prices κ L h)
      --> s : ℕ → ℕ → Bool;  f : en L L (prices κ L h) s = opt L L (prices κ L h)
      have : gain _ _ ≤ best fun p : Site L => shiftX 5 h (p.1, p.2) := le_sup' _ (mem_univ fun p => s p.1 p.2)
      --> this : (gain (fun p => shiftX 5 h (↑p.1, ↑p.2)) fun p => s ↑p.1 ↑p.2) ≤ best fun p => shiftX 5 h (↑p.1, ↑p.2)
      linarith [abs_le.1 (f ▸ k h s)]
  have h1 := av_mono (rect (L + 10) L) fun h => (k h).1
  --> h1 : (av (rect (L + 10) L) fun h => best fun p => shiftX 5 h (↑p.1, ↑p.2)) ≤ av (rect (L + 10) L) fun h => base L (shiftX 5 h) + 4 / 5 * ↑(opt L L (prices κ L h)) + 18 * ↑L
  have h2 := av_mono (rect (L + 10) L) fun h => (k h).2
  --> h2 : (av (rect (L + 10) L) fun h => base L (shiftX 5 h) + 4 / 5 * ↑(opt L L (prices κ L h))) ≤ av (rect (L + 10) L) fun h => (best fun p => shiftX 5 h (↑p.1, ↑p.2)) + 18 * ↑L
  have e1 : av (rect (L + 10) L) (fun h => best fun p : Site L => shiftX 5 h (p.1, p.2)) = meanBest L :=
    (av_comp (f := fun p : Site L => (p.1.1 + 5, p.2.1)) (fun _ _ => by grind) (by grind [mem_rect])
      fun h k e => congrArg best (funext fun p => e p (mem_univ p))).trans (av_univ _)
  have e2 : av (rect (L + 10) L) (base L <| shiftX 5 ·) = 2 * L ^ 2 := by
    unfold base shiftX
    --> ⊢ (av (rect (L + 10) L) fun x => ∑ p ∈ rect L L, (2 - 12 / 5 * sign (x (p.1 + 5, p.2)))) = 2 * ↑L ^ 2
    rw [av_sum, sum_congr rfl fun p hp => av_one (by grind [mem_rect]) fun b => 2 - 12 / 5 * sign b]
    --> ⊢ ∑ p ∈ rect L L, (2 - 12 / 5 * sign false + (2 - 12 / 5 * sign true)) / 2 = 2 * ↑L ^ 2
    simp [sign, rect]
    --> ⊢ ↑L * ↑L * 2 = 2 * ↑L ^ 2
    ring
  simp only [av_add, av_const, av_mul, e1, e2] at h1 h2
  --> h1 : meanBest L ≤ (2 * ↑L ^ 2 + 4 / 5 * av (rect (L + 10) L) fun h => ↑(opt L L (prices κ L h))) + 18 * ↑L
  --> h2 : (2 * ↑L ^ 2 + 4 / 5 * av (rect (L + 10) L) fun h => ↑(opt L L (prices κ L h))) ≤ meanBest L + 18 * ↑L
  rw [abs_le, meanOpt]
  --> ⊢ -(18 * ↑L) ≤ meanBest L - (2 * ↑L ^ 2 + 4 / 5 * av (rect (L + 10) L) fun h => ↑(opt L L (prices κ L h))) ∧ meanBest L - (2 * ↑L ^ 2 + 4 / 5 * av (rect (L + 10) L) fun h => ↑(opt L L (prices κ L h))) ≤ 18 * ↑L
  constructor <;> linarith

theorem meanOpt_le (κ W H) : 0 ≤ meanOpt κ W H ∧ meanOpt κ W H ≤ W * (H * 16) := by
  refine ⟨(av_const _ _).ge.trans (av_mono _ fun h => ?_), (av_mono _ fun h => ?_).trans (av_const _ _).le⟩ <;> norm_cast
  --> h : ℕ × ℕ → Bool  ⊢ 0 ≤ opt W H (prices κ W h)
  · simpa [en, siteEn, bit] using le_opt W H (prices κ W h) ⊥
  --> h : ℕ × ℕ → Bool  ⊢ opt W H (prices κ W h) ≤ ↑(W * (H * 16))
  obtain ⟨s, e⟩ := opt_eq W H (prices κ W h)
  --> s : ℕ → ℕ → Bool;  e : en W H (prices κ W h) s = opt W H (prices κ W h)
  have m (κ f) : msg κ f ≤ 5 := inf_le_left
  have k (p l d s) : siteEn (prices κ W h p) l d s ≤ 16 := by grind [siteEn, bit, prices, price]
  grw [← e, en, k]
  --> ⊢ ∑ y ∈ range H, ∑ x ∈ range W, 16 ≤ ↑(W * (H * 16))
  simp [mul_left_comm]

-- Left out here: 163 repetitive declarations (value_bound, Model, MP, …, Gate).
end
end R
namespace R
open Function Finset Ob
noncomputable section

def runG (h : ℕ × ℕ → ℤ) (l : List Gate) : Ob Γ0 → Ob Γ0 := run (l.map fun g => (g.1, h g.2))

-- Left out here: 9 repetitive declarations (runG_cons, Fits, cons, …, pull).
variable {N : ℕ} {Λ : Finset (ℕ × ℕ)} {l : List Gate} {y : Ob Γ0}

theorem Mx_snoc (h l g σ) :
    Mx h 0 (l ++ [g]) σ = max (Mx h (pull g.1 true) l σ - h g.2) (Mx h 0 l σ) := by
  induction l generalizing σ with
  --> ⊢ Mx h 0 ([] ++ [g]) σ = max (Mx h (pull g.1 true) [] σ - h g.2) (Mx h 0 [] σ)
  | nil => simp [Mx, siteEn, pull, bit]
  --> ih : ∀ (σ : ℕ → Bool), Mx h 0 (tail✝ ++ [g]) σ = max (Mx h (pull g.1 true) tail✝ σ - h g.2) (Mx h 0 tail✝ σ)
  --> ⊢ Mx h 0 (head✝ :: tail✝ ++ [g]) σ = max (Mx h (pull g.1 true) (head✝ :: tail✝) σ - h g.2) (Mx h 0 (head✝ :: tail✝) σ)
  | cons _ _ ih => simp only [List.cons_append, Mx, ih]; omega

def spin (s : Bool) : Bool → MP := tropT (5 * bit s)

theorem Fits.trop (f : Fits N Λ l) (t : Tr 0 N y) (h) {o F} (e : ∀ σ, y trop (spin ∘ σ) o = .exp (F σ)) (σ) :
    runG h l y trop (spin ∘ σ) o = .exp (Mx h F l σ) := …  -- left out, as it's much like another proof

def empty (m : Model) (x : m.M) : m.k := m.ε (m.T (-5) * x)

theorem exists_empty {i j} (h : i ≤ j) : ∃ y, Tr i j y ∧ ∀ m ρ, y m ρ = (∏ k ∈ Ico i j, empty m (ρ k)) • 1 := …  -- left out, as it's much like another proof

def probe (N g : ℕ) : Ob Γ0 := fun m ρ =>
  ((∏ k ∈ range g, empty m (ρ k)) * ∏ k ∈ Ico (g + 2) N, empty m (ρ k)) • (ρ g * ρ (g + 1))

theorem probe_tr {g} (h : g + 2 ≤ N) : Tr 0 N (probe N g) := …  -- left out, as it's much like another proof

theorem probe_trop (g o σ) : probe N g trop (spin ∘ σ) o = .exp (pull g o σ) := …  -- left out, as it's much like another proof

def siteT (β : ℤ) (a b c d : ℕ) : ℝ := Al.ε (Al.T (-β) * Al.B a * Al.B b * Al.dual d * Al.dual c)

/-- The mean over a price that is lowered by `s.1` messages from a comb of the first kind, and `s.2` of the second. -/
def meanPrice (s : ℕ × ℕ) (f : ℤ → ℝ) : ℝ := ∑ i : Fin 6 × Bool, (2 ^ (4 - i.1.1) / 64) * f (price i.2 - (s.1 * i.1 + s.2 * (5 - i.1) : ℕ))

def kind (κ : Bool) (W x : ℕ) : ℕ × ℕ := if x = 0 then (1 - κ.toNat, κ.toNat) else if x + 1 = W then (1, 0) else (0, 0)

def Fresh (Λ Ω : Finset (ℕ × ℕ)) (p : (ℕ × ℕ → Bool) → ℕ × ℕ → ℤ) (s : ℕ → ℕ × ℕ) : Prop :=
  ∀ x ∈ Λ, ∀ φ : _ → ℝ, av Ω (φ <| p ·) = av Ω fun h => meanPrice (s x.1) fun β => φ (update (p h) x β)

theorem av_price {Ω} {e : Fin 6 → ℕ × ℕ} (i : Injective e) (m : ∀ i, e i ∈ Ω) (κ c : Bool) {s} (hs : s = cond c (1 - κ.toNat, κ.toNat) (0, 0)) (f : ℤ → ℝ) :
    av Ω (fun h => f (price (h (e 0)) - cond c (msg κ fun i => h (e (.ofNat 6 (i + 1)))) 0)) = meanPrice s f := by
  have : univ.val.map (fun h : Fin 6 → Bool => (price (h 0) - cond c (msg κ fun i => h (.ofNat 6 (i + 1))) 0 : ℤ)) =
      ∑ i : Fin 6 × Bool, 2 ^ (4 - i.1.1) • {(price i.2 - (s.1 * i.1 + s.2 * (5 - i.1) : ℕ) : ℤ)} := by subst hs; clear * -; /-> ⊢ … = ∑ i, 2 ^ (4 - ↑i.1) • {↑(price i.2) - ↑((bif c then (1 - κ.toNat, κ.toNat) else (0, 0)).1 * ↑i.1 + (bif c then (1 - κ.toNat, κ.toNat) else (0, 0)).2 * (5 - ↑i.1))} -/ decide +revert +kernel
  replace := congrArg (Multiset.sumAddMonoidHom.comp (Multiset.mapAddMonoidHom f)) this
  --> this : (Multiset.sumAddMonoidHom.comp (Multiset.mapAddMonoidHom f)) (Multiset.map … univ.val) = (Multiset.sumAddMonoidHom.comp (Multiset.mapAddMonoidHom f)) (∑ i, …)
  rw [av_comp i (Λ := univ) (φ := fun h => f (price (h 0) - cond c (msg κ fun i => h (.ofNat 6 (i + 1))) 0)) (by simpa) (by simp +contextual), av_univ]
  --> ⊢ (∑ h, f (↑(price (h 0)) - ↑(bif c then msg κ fun i => h (Fin.ofNat 6 (i + 1)) else 0))) / ↑(Fintype.card (Fin 6 → Bool)) = meanPrice s f
  rw [map_sum] at this
  --> this : … = ∑ x, … (2 ^ (4 - ↑x.1) • {↑(price x.2) - ↑(s.1 * ↑x.1 + s.2 * (5 - ↑x.1))})
  simp only [meanPrice, div_mul_eq_mul_div, ← sum_div]
  --> ⊢ … = (∑ i, 2 ^ (4 - ↑i.1) * f (↑(price i.2) - ↑(s.1 * ↑i.1 + s.2 * (5 - ↑i.1)))) / 64
  simpa [Multiset.sum_nsmul, Multiset.map_nsmul] using this

theorem prices_congr {κ W h k x y} (e : ∀ i, x < W → min (i - 5) (W - 1) = x → h (i, y) = k (i, y)) : prices κ W h (x, y) = prices κ W k (x, y) := by
  simp only [prices]
  --> ⊢ (if x < W then ↑(price (h (x + 5, y))) - ↑(if x = 0 then msg κ fun i => h (4 - i, y) else 0) - ↑(if x + 1 = W then msg false fun i => h (x + 6 + i, y) else 0) else 0) = if x < W then ↑(price (k (x + 5, y))) - ↑(if x = 0 then msg κ fun i => k (4 - i, y) else 0) - ↑(if x + 1 = W then msg false fun i => k (x + 6 + i, y) else 0) else 0
  split_ifs <;> simp (disch := omega) only [e]

theorem fresh (κ W H) (hW : 1 < W) : Fresh (rect W H) (rect (W + 10) H) (prices κ W) (kind κ W) := fun (x, y) m φ => by
  --> ⊢ (av (rect (W + 10) H) fun x => φ (prices κ W x)) = av (rect (W + 10) H) fun h => meanPrice (kind κ W (x, y).1) fun β => φ (update (prices κ W h) (x, y) β)
  rw [mem_rect] at m
  --> m : (x, y).1 < W ∧ (x, y).2 < H
  rw [← av_mix _ fun q => q.2 = y ∧ min (q.1 - 5) (W - 1) = x]
  --> ⊢ (av (rect (W + 10) H) fun h => av (rect (W + 10) H) fun k => φ (prices κ W fun p => if p.2 = y ∧ min (p.1 - 5) (W - 1) = x then k p else h p)) = …
  refine congrArg _ (funext fun h => ?_)
  --> h : ℕ × ℕ → Bool  ⊢ (av (rect (W + 10) H) …) = …
  trans av (rect (W + 10) H) fun k => φ (update (prices κ W h) (x, y) (prices κ W k (x, y)))
  --> ⊢ … = av (rect (W + 10) H) fun k => φ (update (prices κ W h) (x, y) (prices κ W k (x, y)))
  · refine congrArg _ (funext fun k => congrArg φ (funext fun (a, b) => ?_))
    --> k : ℕ × ℕ → Bool;  a b : ℕ
    --> ⊢ prices κ W (fun p => …) (a, b) = update (prices κ W h) (x, y) (prices κ W k (x, y)) (a, b)
    rw [update_apply]
    --> ⊢ … = if (a, b) = (x, y) then prices κ W k (x, y) else prices κ W h (a, b)
    split_ifs with e
    --> e : (a, b) = (x, y)
    --> ⊢ prices κ W (fun p => if p.2 = y ∧ min (p.1 - 5) (W - 1) = x then k p else h p) (a, b) = prices κ W k (x, y)
    exacts [e ▸ prices_congr (by grind), prices_congr (by grind)]
  --> ⊢ (av (rect (W + 10) H) fun k => φ (update (prices κ W h) (x, y) (prices κ W k (x, y)))) = …
  have k {e} (i m a c s) := av_price (Ω := rect (W + 10) H) (e := e) i m a c (s := kind κ W x) s fun β => φ (update (prices κ W h) (x, y) β)
  --> k : ∀ {e : Fin 6 → ℕ × ℕ}, Injective e → (∀ (i : Fin 6), e i ∈ rect (W + 10) H) → ∀ (a c : Bool), (kind κ W x = bif c then (1 - a.toNat, a.toNat) else (0, 0)) → (av (rect (W + 10) H) fun h_1 => φ (update (prices κ W h) (x, y) (↑(price (h_1 (e 0))) - ↑(bif c then msg a fun i => h_1 (e (Fin.ofNat 6 (i + 1))) else 0)))) = meanPrice (kind κ W x) fun β => φ (update (prices κ W h) (x, y) β)
  obtain u | u | u : x = 0 ∨ x ≠ 0 ∧ x + 1 = W ∨ x ≠ 0 ∧ x + 1 ≠ W := by omega
  on_goal 1 => rw [← k (e := fun i => (5 - i, y)) (fun _ _ => by grind) (by grind [mem_rect]) κ true (by simp [kind, u])]
  on_goal 2 => rw [← k (e := fun i => (x + 5 + i, y)) (fun _ _ => by grind) (by grind [mem_rect]) false true (by simp [kind, u])]
  on_goal 3 => rw [← k (e := fun i => (x + 5 + i, y)) (fun _ _ => by grind) (by grind [mem_rect]) false false (by simp [kind, u])]
  --> ⊢ … = av (rect (W + 10) H) fun h_1 => φ (update (prices κ W h) (x, y) (↑(price (h_1 (5 - ↑0, y))) - ↑(bif true then msg κ fun i => h_1 (5 - ↑(Fin.ofNat 6 (i + 1)), y) else 0)))
  all_goals refine congrArg _ (funext fun k => congrArg φ (congrArg _ ?_)); simp (disch := omega) only [prices, if_pos, if_neg]; simp [msg, u, add_assoc]

/-- The averaged site tensor. -/
def meanT (s : ℕ × ℕ) (a b c d : ℕ) : ℝ := meanPrice s (siteT · a b c d)

def ell (s : ℕ × ℕ) : 𝔸 →ₗ[ℝ] ℝ := Al.lin fun k g => if g = 0 then meanPrice s fun β => (max (k - β) 0 : ℤ) else 0

variable {ι : Type} [Fintype ι] (n : ι ≃ Fin 21) (s : ℕ → ℕ × ℕ)

def elt (a : ι) : 𝔸 := Al.B (n a)

def gateA (g : Gate) (F : (ℕ → ι) → ℝ) (a : ℕ → ι) : ℝ :=
  ∑ c, ∑ d, meanT (s g.2.1) (n (a g.1)) (n (a (g.1 + 1))) (n c) (n d) * F (set2 a g.1 c d)

def GA (F : (ℕ → ι) → ℝ) : List Gate → (ℕ → ι) → ℝ
  | [] => F
  | g :: l => gateA n s g (GA F l)

def costA (N : ℕ) : List Gate → (ℕ → ι) → ℝ
  | [], _ => 0
  | g :: l, a => ell (s g.2.1) (probe N g.1 alg (elt n ∘ a)) + gateA n s g (costA N l) a

theorem costA_snoc (g a) :
    costA n s N (l ++ [g]) a = costA n s N l a + GA n s (fun a => ell (s g.2.1) (probe N g.1 alg (elt n ∘ a))) l a := by
  induction l generalizing a <;> simp [costA, GA, gateA, mul_add, sum_add_distrib, add_assoc, *]

variable {s} {Ω p} (r : Fresh Λ Ω p s)
include r

theorem Fits.alg (f : Fits N Λ l) (t : Tr 0 N y) (ell : 𝔸 →ₗ[ℝ] ℝ) (a) :
    av Ω (fun h => ell (runG (p h) l y alg (elt n ∘ a))) = GA n s (fun a => ell (y alg (elt n ∘ a))) l a := by
  induction l generalizing a with
  --> f : Fits N Λ []
  --> ⊢ (av Ω fun h => ell (runG (p h) [] y R.alg (elt n ∘ a))) = GA n s (fun a => ell (y R.alg (elt n ∘ a))) [] a
  | nil => simp [runG, run, GA]
  | cons g l ih =>
    --> g : Gate
    --> ih : Fits N Λ l → ∀ (a : ℕ → ι), (av Ω fun h => ell (runG (p h) l y R.alg (elt n ∘ a))) = GA n s (fun a => ell (y R.alg (elt n ∘ a))) l a
    --> f : Fits N Λ (g :: l)
    --> ⊢ (av Ω fun h => ell (runG (p h) (g :: l) y R.alg (elt n ∘ a))) = GA n s … (g :: l) a
    obtain ⟨hg, hp, nd, f⟩ := f.cons
    --> hg : g.1 + 2 ≤ N;  hp : g.2 ∈ Λ;  nd : ∀ k ∈ l, k.2 ≠ g.2;  f : Fits N Λ l
    have k (h) : ell (runG h (g :: l) y R.alg (elt n ∘ a)) = ∑ c, ∑ d,
        siteT (h g.2) (n (a g.1)) (n (a (g.1 + 1))) (n c) (n d) * ell (runG h l y R.alg (elt n ∘ set2 a g.1 c d)) := by
      rw [runG_cons, map_sum, sum_comm, ← n.sum_comp]
      --> ⊢ ∑ i, ell (runG h l y R.alg (set2 (elt n ∘ a) g.1 (R.alg.U (R.alg.T 5 * R.alg.D (R.alg.T (-h g.2) * (elt n ∘ a) g.1 * (elt n ∘ a) (g.1 + 1) * R.alg.e (n i)))) (R.alg.f (n i)))) = ∑ y_1, ∑ x, siteT (h g.2) ↑(n (a g.1)) ↑(n (a (g.1 + 1))) ↑(n x) ↑(n y_1) * ell (runG h l y R.alg (elt n ∘ set2 a g.1 x y_1))
      refine sum_congr rfl fun d _ => ?_
      --> d : ι;  x✝ : d ∈ univ
      --> ⊢ ell (runG h l y R.alg (set2 (elt n ∘ a) g.1 (R.alg.U (R.alg.T 5 * R.alg.D (… * R.alg.e (n d)))) (R.alg.f (n d)))) = ∑ x, siteT (h g.2) ↑(n (a g.1)) ↑(n (a (g.1 + 1))) ↑(n x) ↑(n d) * ell (runG h l y R.alg (elt n ∘ set2 a g.1 x d))
      obtain ⟨L, e⟩ := (f.ml t h g.1 (by omega)).set2 R.alg (elt n ∘ a) (elt n d)
      --> L : R.alg.M →ₗ[R.alg.k] R.alg.M
      --> e : ∀ (z : R.alg.M), runG h l y R.alg (set2 (elt n ∘ a) g.1 z (elt n d)) = L z
      rw [← R.alg.cupL, show R.alg.f (n d) = elt n d from rfl, ← n.sum_comp]
      --> ⊢ ell (runG h l y R.alg (set2 (elt n ∘ a) g.1 (∑ i, R.alg.ε (… * R.alg.e (n d) * R.alg.e (n i)) • R.alg.f (n i)) (elt n d))) = …
      simp only [comp_set2, e, map_sum, map_smul, siteT, ← elt.eq_1, comp_apply, smul_eq_mul]
    rw [r _ hp fun h => ell (runG h _ y R.alg _)]
    --> ⊢ (av Ω fun h => meanPrice (s g.2.1) fun β => ell (runG (update (p h) g.2 β) (g :: l) y R.alg (elt n ∘ a))) = …
    simp only [GA, gateA, ← ih f, ← av_mul, ← av_sum, k, runG_update nd]
    --> ⊢ (av Ω fun h => meanPrice (s g.2.1) fun β => ∑ x, ∑ x_1, siteT (update (p h) g.2 β g.2) ↑(n (a g.1)) ↑(n (a (g.1 + 1))) ↑(n x) ↑(n x_1) * ell (runG (p h) l y R.alg (elt n ∘ set2 a g.1 x x_1))) = av Ω fun h => ∑ i, ∑ i_1, meanT (s g.2.1) ↑(n (a g.1)) ↑(n (a (g.1 + 1))) ↑(n i) ↑(n i_1) * ell (runG (p h) l y R.alg (elt n ∘ set2 a g.1 i i_1))
    simp only [meanT, meanPrice, mul_sum, sum_mul, mul_assoc, update_self]
    exact congrArg _ (funext fun _ => sum_comm_cycle.symm)

theorem Fits.cost (f : Fits N Λ l) : av Ω (fun h => Mx (p h) 0 l ⊥) = costA n s N l fun _ => n.symm 0 := by
  induction l using List.reverseRecOn with
  --> f : Fits N Λ []  ⊢ (av Ω fun h => ↑(Mx (p h) 0 [] ⊥)) = costA n s N [] fun x => n.symm 0
  | nil => simp [Mx, costA]
  | append_singleton l g ih =>
    --> g : Gate;  ih : Fits N Λ l → (av Ω fun h => ↑(Mx (p h) 0 l ⊥)) = costA n s N l fun x => n.symm 0
    --> f : Fits N Λ (l ++ [g])
    --> ⊢ (av Ω fun h => ↑(Mx (p h) 0 (l ++ [g]) ⊥)) = costA n s N (l ++ [g]) fun x => n.symm 0
    obtain ⟨hg, hp, nd, f⟩ := f.snoc
    --> hg : g.1 + 2 ≤ N;  hp : g.2 ∈ Λ;  nd : ∀ k ∈ l, k.2 ≠ g.2;  f : Fits N Λ l
    have t := probe_tr hg
    --> t : Tr 0 N (probe N g.1)
    rw [costA_snoc, ← ih f, ← f.alg n r t, ← av_add, r _ hp fun h => Mx h 0 _ _]
    --> ⊢ (av Ω fun h => meanPrice (s g.2.1) fun β => ↑(Mx (update (p h) g.2 β) 0 (l ++ [g]) ⊥)) = av Ω fun h => ↑(Mx (p h) 0 l ⊥) + (ell (s g.2.1)) (runG (p h) l (probe N g.1) R.alg (elt n ∘ fun x => n.symm 0))
    congr! 2 with h
    --> h : ℕ × ℕ → Bool  ⊢ (meanPrice (s g.2.1) …) = …
    obtain ⟨c, m, a, b, d⟩ : Good (runG (p h) l _ R.alg fun _ => Al.B 0) (runG (p h) l _ R.trop (spin ∘ ⊥)) := (t.run _ (by have := f.1; grind)).good 0
    --> c m : ℤ;  a : (runG (p h) l (probe N g.1) R.alg fun x => Al.B 0) = Al.T m
    --> b : runG (p h) l (probe N g.1) R.trop (spin ∘ ⊥) false = MP.exp c
    --> d : runG (p h) l (probe N g.1) R.trop (spin ∘ ⊥) true = MP.exp (c + m)
    rw [f.trop t _ (probe_trop _ _), MP.exp_inj] at b d
    --> b : Mx (p h) (pull g.1 false) l ⊥ = c;  d : Mx (p h) (pull g.1 true) l ⊥ = c + m
    rw [show pull g.1 false = 0 from funext fun _ => mul_zero _] at b
    --> b : Mx (p h) 0 l ⊥ = c
    simp only [Mx_snoc, Mx_update nd, comp_def, elt, n.apply_symm_apply, Fin.val_zero, a, b, d, ell, Al.lin_mon, update_self, if_true, meanPrice,
      show ∀ β, max (c + m - β) c = c + max (m - β) 0 by omega, Int.cast_add, mul_add, sum_add_distrib, ← sum_mul, add_left_inj]
    --> ⊢ (∑ i, 2 ^ (4 - ↑i.1) / 64) * ↑c = ↑c
    norm_num [Fintype.sum_prod_type, Fin.sum_univ_succ]

-- Left out here: 11 repetitive declarations (Val, siteEn_false, Val_le, …, Val_rowG).
omit r

theorem Val_rowsG (h s W) (H y) (σ : ℕ → Bool) (a : ∀ v < H, σ v = false)
    (b : ∀ x < W, σ (H + x) = pre false (fun y => s (x, y)) y) :
    Val h s (rowsG W y H) σ = ∑ y ∈ Ico y (y + H), ∑ x ∈ range W,
      siteEn (h (x, y)) (pre false (fun x => s (x, y)) x) (pre false (fun y => s (x, y)) y) (s (x, y)) := by
  induction H generalizing y σ with
  --> a : ∀ v < 0, σ v = false;  b : ∀ x < W, σ (0 + x) = pre false (fun y => s (x, y)) y
  --> ⊢ Val h s (rowsG W y 0) σ = ∑ y ∈ Ico y (y + 0), …
  | zero => simp [rowsG, Val]
  | succ H ih =>
    --> ih : ∀ (y : ℕ) (σ : ℕ → Bool), (∀ v < H, σ v = false) → (∀ x < W, σ (H + x) = pre false (fun y => s (x, y)) y) → Val h s (rowsG W y H) σ = ∑ y ∈ Ico y (y + H), ∑ x ∈ range W, siteEn (h (x, y)) (pre false (fun x => s (x, y)) x) (pre false (fun y => s (x, y)) y) (s (x, y))
    --> a : ∀ v < H + 1, σ v = false;  b : ∀ x < W, σ (H + 1 + x) = pre false (fun y => s (x, y)) y
    --> ⊢ Val h s (rowsG W y (H + 1)) σ = ∑ y ∈ Ico y (y + (H + 1)), …
    rw [rowsG, Val_rowG (e := fun τ c d => ih _ τ (by grind) (by simpa using d)),
      sum_eq_sum_Ico_succ_bot (a := y) (by omega), add_comm, add_right_comm y]
    --> ⊢ ∑ i ∈ range W, siteEn (h (0 + i, y)) (pre (σ H) (fun i => s (0 + i, y)) i) (σ (H + 1 + i)) (s (0 + i, y)) + ∑ y ∈ Ico (y + 1) (y + H + 1), … = ∑ x ∈ range W, siteEn (h (x, y)) (pre false (fun x => s (x, y)) x) (pre false (fun y => s (x, y)) y) (s (x, y)) + ∑ k ∈ Ico (y + 1) (y + (H + 1)), ∑ x ∈ range W, siteEn (h (x, k)) (pre false (fun x => s (x, k)) x) (pre false (fun y => s (x, y)) k) (s (x, k))
    congr 1
    --> ⊢ ∑ i ∈ range W, siteEn (h (0 + i, y)) (pre (σ H) (fun i => s (0 + i, y)) i) (σ (H + 1 + i)) (s (0 + i, y)) = ∑ x ∈ range W, siteEn (h (x, y)) (pre false (fun x => s (x, y)) x) (pre false (fun y => s (x, y)) y) (s (x, y))
    exact sum_congr rfl fun x hx => by simp [a, b x (mem_range.1 hx)]

theorem opt_eq_Mx (W H h) : opt W H h = Mx h 0 (rowsG W 0 H) ⊥ := by
  have e (s : ℕ → ℕ → Bool) : en W H h s = Val h (fun p => s p.1 p.2) (rowsG W 0 H) ⊥ := by
    rw [Val_rowsG _ _ _ _ _ _ (by simp) (by simp)]
    --> ⊢ en W H h s = ∑ y ∈ Ico 0 (0 + H), ∑ x ∈ range W, siteEn (h (x, y)) (pre false (fun x => s (x, y).1 (x, y).2) x) (pre false (fun y => s (x, y).1 (x, y).2) y) (s (x, y).1 (x, y).2)
    simp [en]
  obtain ⟨⟨s, k⟩, t, l⟩ := And.intro ((fits_rowsG W H).val h ⊥) (opt_eq W H h)
  --> s : ℕ × ℕ → Bool;  k : Val h s (rowsG W 0 H) ⊥ = Mx h 0 (rowsG W 0 H) ⊥;  t : ℕ → ℕ → Bool
  --> l : en W H h t = opt W H h
  exact (l ▸ e t ▸ Val_le ..).antisymm (((e fun x y => s (x, y)).trans k).ge.trans (le_opt ..))

end
end R

end

section -- R.TN



/-! The mean optimum of a box is the energy of a tensor network. -/
namespace R
open Function Finset Matrix CategoryTheory MonoidalCategory
noncomputable section

/-- `X` is the averaged site of the kind `s`. -/
structure IsSite {V : Obj} (n : V.ι ≃ Fin 21) (X : V.ten V ⟶ V.ten V) (s : ℕ × ℕ) : Prop where
  m (a b c d) : X.m (a, b) (c, d) = meanT s (n a) (n b) (n c) (n d)
  cost : Cost X fun p => ell s (elt n p.1 * elt n p.2)
  w (a) : empty alg (elt n a) = V.w a
  v (a) : V.v a = if a = n.symm 0 then 1 else 0

variable {V : Obj} {n : V.ι ≃ Fin 21} {X : ℕ → (V.ten V ⟶ V.ten V)} {κ : ℕ → ℕ × ℕ}

def rowX (X : ℕ → (V ⊗ V ⟶ V ⊗ V)) (x : ℕ) : ∀ n, V ⊗ V.pow n ⟶ V.pow n
  | 0 => rowT (X x) V.cov 0
  | n + 1 => step (X x) (rowX X (x + 1) n)

def legs (a : ℕ → V.ι) (k : ℕ) : ∀ W, (V.pow W).ι
  | 0 => ()
  | W + 1 => (a k, legs a (k + 1) W)

theorem legs_congr {a b : ℕ → V.ι} {k j W} (h : ∀ i < W, a (k + i) = b (j + i)) : legs a k W = legs b j W := …  -- left out, as it's much like another proof

theorem w_legs (a : ℕ → V.ι) (k W) : (V.pow W).w (legs a k W) = ∏ i ∈ Ico k (k + W), V.w (a i) := …  -- left out, as it's much like another proof

theorem sum_pow_succ {W} (f : (V.pow (W + 1)).ι → ℝ) : ∑ p, f p = ∑ a, ∑ p, f (a, p) := Fintype.sum_prod_type f

theorem IsSite.row (s : ∀ x, IsSite n (X x) (κ x)) (N y rest x W) : ∃ φ, Cost (rowX X x W) φ ∧ ∀ k a (ψ : (V.pow W).ι → ℝ), k + W < N →
    (∀ b, (∀ v, v < k ∨ k + W < v → b v = a v) → costA n κ N rest b = V.w (b (k + W)) * ψ (legs b k W)) →
    costA n κ N (rowG y rest k x W) a = (∏ i ∈ range k, V.w (a i)) * (∏ i ∈ Ico (k + 1 + W) N, V.w (a i)) *
      φ (a k, legs a (k + 1) W) + ∑ q, (rowX X x W).m (a k, legs a (k + 1) W) q * ψ q := by
  induction W generalizing x with
  | zero =>
    --> ⊢ ∃ φ, Cost (rowX X x 0) φ ∧ ∀ (k : ℕ) (a : ℕ → V.ι) (ψ : (V.pow 0).ι → ℝ), k + 0 < N → (∀ (b : ℕ → V.ι), (∀ (v : ℕ), v < k ∨ k + 0 < v → b v = a v) → costA n κ N rest b = V.w (b (k + 0)) * ψ (legs b k 0)) → costA n κ N (rowG y rest k x 0) a = ((∏ i ∈ range k, V.w (a i)) * ∏ i ∈ Ico (k + 1 + 0) N, V.w (a i)) * φ (a k, legs a (k + 1) 0) + ∑ q, (rowX X x 0).m (a k, legs a (k + 1) 0) q * ψ q
    refine ⟨fun _ => 0, by simpa using! (Ren.right V).cost.comp .cov, fun k a ψ _ e => ?_⟩
    --> k : ℕ;  a : ℕ → V.ι;  ψ : (V.pow 0).ι → ℝ;  x✝ : k + 0 < N
    --> e : ∀ (b : ℕ → V.ι), (∀ (v : ℕ), v < k ∨ k + 0 < v → b v = a v) → costA n κ N rest b = V.w (b (k + 0)) * ψ (legs b k 0)
    --> ⊢ costA n κ N (rowG y rest k x 0) a = … * (fun x => 0) (a k, legs a (k + 1) 0) + …
    rw [Fintype.sum_eq_single (legs a k 0) fun _ h => absurd rfl h, rowX, rowT_zero, mul_zero, zero_add]
    --> ⊢ costA n κ N (rowG y rest k x 0) a = V.cov.m (a k, legs a (k + 1) 0).1 () * ψ (legs a k 0)
    exact e a (by simp)
  | succ W ih =>
    --> ih : ∀ (x : ℕ), ∃ φ, Cost (rowX X x W) φ ∧ ∀ (k : ℕ) (a : ℕ → V.ι) (ψ : (V.pow W).ι → ℝ), k + W < N → (∀ (b : ℕ → V.ι), (∀ (v : ℕ), v < k ∨ k + W < v → b v = a v) → costA n κ N rest b = V.w (b (k + W)) * ψ (legs b k W)) → costA n κ N (rowG y rest k x W) a = ((∏ i ∈ range k, V.w (a i)) * ∏ i ∈ Ico (k + 1 + W) N, V.w (a i)) * φ (a k, legs a (k + 1) W) + ∑ q, (rowX X x W).m (a k, legs a (k + 1) W) q * ψ q
    --> ⊢ (long)
    obtain ⟨φ, c, ih⟩ := ih (x + 1)
    --> φ : (V ⊗ V.pow W).ι → ℝ;  c : Cost (rowX X (x + 1) W) φ
    --> ih : ∀ (k : ℕ) (a : ℕ → V.ι) (ψ : (V.pow W).ι → ℝ), k + W < N → … → costA n κ N (rowG y rest k (x + 1) W) a = … + ∑ q, (rowX X (x + 1) W).m (a k, legs a (k + 1) W) q * ψ q
    --> ⊢ (long)
    replace s := s x
    --> s : IsSite n (X x) (κ x)  ⊢ (long)
    refine ⟨_, s.cost.step c, fun k a ψ hk e => ?_⟩
    --> k : ℕ;  a : ℕ → V.ι;  ψ : (V.pow (W + 1)).ι → ℝ;  hk : k + (W + 1) < N
    --> e : ∀ (b : ℕ → V.ι), (∀ (v : ℕ), v < k ∨ k + (W + 1) < v → b v = a v) → costA n κ N rest b = V.w (b (k + (W + 1))) * ψ (legs b k (W + 1))
    --> ⊢ (long)
    have key (c d) := ih (k + 1) (set2 a k c d) (fun q => ψ (c, q)) (by omega) fun b hb => by
      --> c d : V.ι;  b : ℕ → V.ι;  hb : ∀ (v : ℕ), v < k + 1 ∨ k + 1 + W < v → b v = set2 a k c d v
      --> ⊢ costA n κ N rest b = V.w (b (k + 1 + W)) * ψ (c, legs b (k + 1) W)
      rw [e b (by grind), legs, hb k (by omega)]
      --> ⊢ V.w (b (k + (W + 1))) * ψ (set2 a k c d k, legs b (k + 1) W) = V.w (b (k + 1 + W)) * ψ (c, legs b (k + 1) W)
      simp [set2, add_right_comm k, ← add_assoc]
    --> key : ∀ (c d : V.ι), costA n κ N (rowG y rest (k + 1) (x + 1) W) (set2 a k c d) = ((∏ i ∈ range (k + 1), V.w (set2 a k c d i)) * ∏ i ∈ Ico (k + 1 + 1 + W) N, V.w (set2 a k c d i)) * φ (set2 a k c d (k + 1), legs (set2 a k c d) (k + 1 + 1) W) + ∑ q, (rowX X (x + 1) W).m (set2 a k c d (k + 1), legs (set2 a k c d) (k + 1 + 1) W) q * ψ (c, q)
    --> ⊢ (long)
    have e1 (c d) : ∏ i ∈ range (k + 1), V.w (set2 a k c d i) = (∏ i ∈ range k, V.w (a i)) * V.w c := by
      rw [prod_range_succ]
      --> ⊢ (∏ x ∈ range k, V.w (set2 a k c d x)) * V.w (set2 a k c d k) = (∏ i ∈ range k, V.w (a i)) * V.w c
      exact congrArg₂ _ (prod_congr rfl (by grind)) (by simp [set2])
    have e2 (c d) : ∏ i ∈ Ico (k + 1 + 1 + W) N, V.w (set2 a k c d i) = ∏ i ∈ Ico (k + 2 + W) N, V.w (a i) :=
      prod_congr rfl (by grind)
    have e3 (c d) : legs (set2 a k c d) (k + 1 + 1) W = legs a (k + 2) W := legs_congr (by grind)
    have e4 (c d) : set2 a k c d (k + 1) = d := update_self ..
    have e5 (c q) : (rowX X x (W + 1)).m (a k, legs a (k + 1) (W + 1)) (c, q) =
      ∑ d, (X x).m (a k, a (k + 1)) (c, d) * (rowX X (x + 1) W).m (d, legs a (k + 2) W) q := step_m ..
    simp only [rowG, costA, gateA, key, e1, e2, e3, e4, probe, Function.comp_apply, s.w, map_smul, ← s.m, sum_pow_succ, e5,
      mul_add, sum_add_distrib, Fintype.sum_prod_type, ← add_assoc, add_right_comm (k + 1) W]
    rw [← prod_Ico_consecutive _ (le_self_add (b := W)) (by omega), ← w_legs]
    simp only [mul_sum, sum_mul, legs, smul_eq_mul]
    congr 2
    --> ⊢ (∏ x ∈ range k, V.w (a x)) * ((V.pow W).w (legs a (k + 2) W) * ∏ x ∈ Ico (k + 2 + W) N, V.w (a x)) * (ell (κ x)) (elt n (a k) * elt n (a (k + 1))) = ((∏ x ∈ range k, V.w (a x)) * ∏ x ∈ Ico (k + 1 + 1 + W) N, V.w (a x)) * ((ell (κ x)) (elt n (a k) * elt n (a (k + 1))) * (V.pow W).w (legs a (k + 1 + 1) W))
    · ring
    --> ⊢ ∑ x_1, ∑ x_2, (X x).m (a k, a (k + 1)) (x_1, x_2) * (((∏ x ∈ range k, V.w (a x)) * V.w x_1 * ∏ x ∈ Ico (k + 2 + W) N, V.w (a x)) * φ (x_2, legs a (k + 2) W)) = ∑ x_1, ∑ i, ((∏ x ∈ range k, V.w (a x)) * ∏ x ∈ Ico (k + 1 + 1 + W) N, V.w (a x)) * ((X x).m (a k, a (k + 1)) (x_1, i) * (V.w x_1 * φ (i, legs a (k + 1 + 1) W)))
    · exact sum_congr rfl fun _ _ => sum_congr rfl fun _ _ => by ring
    --> ⊢ (fun x_1 => ∑ x_2, ∑ i, (X x).m (a k, a (k + 1)) (x_1, x_2) * ((rowX X (x + 1) W).m (x_2, legs a (k + 2) W) i * ψ (x_1, i))) = fun x_1 => ∑ x_2, ∑ i, (X x).m (a k, a (k + 1)) (x_1, i) * (rowX X (x + 1) W).m (i, legs a (k + 2) W) x_2 * ψ (x_1, x_2)
    · ext c
      --> c : V.ι
      --> ⊢ ∑ x_1, ∑ i, (X x).m (a k, a (k + 1)) (c, x_1) * ((rowX X (x + 1) W).m (x_1, legs a (k + 2) W) i * ψ (c, i)) = ∑ x_1, ∑ i, (X x).m (a k, a (k + 1)) (c, i) * (rowX X (x + 1) W).m (i, legs a (k + 2) W) x_1 * ψ (c, x_1)
      rw [sum_comm]
      --> ⊢ ∑ y, ∑ x_1, (X x).m (a k, a (k + 1)) (c, x_1) * ((rowX X (x + 1) W).m (x_1, legs a (k + 2) W) y * ψ (c, y)) = …
      simp only [mul_assoc]

theorem IsSite.rows (s : ∀ x, IsSite n (X x) (κ x)) (N W H y) (hN : H + W ≤ N) :
    ∃ φ, Cost (iter (close V.vac (rowX X 0 W)) H) φ ∧ ∀ a : ℕ → V.ι, (∀ v < H, a v = n.symm 0) →
    costA n κ N (rowsG W y H) a = (∏ i ∈ Ico (H + W) N, V.w (a i)) * φ (legs a H W) := by
  induction H generalizing y with
  --> hN : 0 + W ≤ N
  --> ⊢ ∃ φ, Cost (iter (close V.vac (rowX X 0 W)) 0) φ ∧ ∀ (a : ℕ → V.ι), (∀ v < 0, a v = n.symm 0) → costA n κ N (rowsG W y 0) a = (∏ i ∈ Ico (0 + W) N, V.w (a i)) * φ (legs a 0 W)
  | zero => exact ⟨0, .id _, by simp [rowsG, costA]⟩
  | succ H ih =>
    --> ih : ∀ (y : ℕ), H + W ≤ N → ∃ φ, Cost (iter (close V.vac (rowX X 0 W)) H) φ ∧ ∀ (a : ℕ → V.ι), (∀ v < H, a v = n.symm 0) → costA n κ N (rowsG W y H) a = (∏ i ∈ Ico (H + W) N, V.w (a i)) * φ (legs a H W)
    --> hN : H + 1 + W ≤ N
    --> ⊢ ∃ φ, Cost (iter (close V.vac (rowX X 0 W)) (H + 1)) φ ∧ ∀ (a : ℕ → V.ι), (∀ v < H + 1, a v = n.symm 0) → costA n κ N (rowsG W y (H + 1)) a = (∏ i ∈ Ico (H + 1 + W) N, V.w (a i)) * φ (legs a (H + 1) W)
    obtain ⟨ψ, c, ih⟩ := ih (y + 1) (by omega)
    --> ψ : (V.pow W).ι → ℝ;  c : Cost (iter (close V.vac (rowX X 0 W)) H) ψ
    --> ih : ∀ (a : ℕ → V.ι), (∀ v < H, a v = n.symm 0) → costA n κ N (rowsG W (y + 1) H) a = (∏ i ∈ Ico (H + W) N, V.w (a i)) * ψ (legs a H W)
    obtain ⟨φ, d, e⟩ := row s N y (rowsG W (y + 1) H) 0 W
    --> φ : (V ⊗ V.pow W).ι → ℝ;  d : Cost (rowX X 0 W) φ
    --> e : ∀ (k : ℕ) (a : ℕ → V.ι) (ψ : (V.pow W).ι → ℝ), k + W < N → (∀ (b : ℕ → V.ι), (∀ (v : ℕ), v < k ∨ k + W < v → b v = a v) → costA n κ N (rowsG W (y + 1) H) b = V.w (b (k + W)) * ψ (legs b k W)) → costA n κ N (rowG y (rowsG W (y + 1) H) k 0 W) a = ((∏ i ∈ range k, V.w (a i)) * ∏ i ∈ Ico (k + 1 + W) N, V.w (a i)) * φ (a k, legs a (k + 1) W) + ∑ q, (rowX X 0 W).m (a k, legs a (k + 1) W) q * ψ q
    refine ⟨_, (d.close (l := V.vac) rfl).comp c, fun a ha => ?_⟩
    --> a : ℕ → V.ι;  ha : ∀ v < H + 1, a v = n.symm 0
    --> ⊢ costA n κ N (rowsG W y (H + 1)) a = … * ((fun i => ∑ h, V.vac.m () h * φ (h, i)) + (close V.vac (rowX X 0 W)).m *ᵥ ψ) (legs a (H + 1) W)
    rw [rowsG, e H a (fun q => (∏ i ∈ Ico (H + 1 + W) N, V.w (a i)) * ψ q) (by omega), prod_eq_one]
    --> ⊢ (1 * ∏ i ∈ Ico (H + 1 + W) N, V.w (a i)) * φ (a H, legs a (H + 1) W) + ∑ q, (rowX X 0 W).m (a H, legs a (H + 1) W) q * (… * ψ q) = (∏ i ∈ Ico (H + 1 + W) N, V.w (a i)) * …
    · simp [mulVec, dotProduct, close_m V.vac (rowX X 0 W), show V.vac.m () = V.v from rfl, (s 0).v, ha, mul_add, mul_sum, mul_left_comm]
    --> ⊢ ∀ x ∈ range H, V.w (a x) = 1
    · intro i hi
      --> i : ℕ;  hi : i ∈ range H  ⊢ V.w (a i) = 1
      rw [ha i (by grind), ← (s 0).w]
      --> ⊢ empty alg (elt n (n.symm 0)) = 1
      simp [empty, elt, Al.B]
    --> ⊢ ∀ (b : ℕ → V.ι), (∀ (v : ℕ), v < H ∨ H + W < v → b v = a v) → costA n κ N (rowsG W (y + 1) H) b = V.w (b (H + W)) * (… * ψ (legs b H W))
    · intro b hb
      --> b : ℕ → V.ι;  hb : ∀ (v : ℕ), v < H ∨ H + W < v → b v = a v
      rw [ih b (by grind), prod_eq_prod_Ico_succ_bot (by omega), mul_assoc, add_right_comm]
      --> ⊢ V.w (b (H + W)) * ((∏ k ∈ Ico (H + 1 + W) N, V.w (b k)) * ψ (legs b H W)) = …
      congr 2
      --> ⊢ ∏ k ∈ Ico (H + 1 + W) N, V.w (b k) = ∏ i ∈ Ico (H + 1 + W) N, V.w (a i)
      exact prod_congr rfl (by grind)

theorem IsSite.box {κ} (W H) (hW : 1 < W) (s : ∀ x, IsSite n (X x) (kind κ W x)) : meanOpt κ W H = (iter (close V.vac (rowX X 0 W)) H).c := by
  obtain ⟨φ, c, e⟩ := rows s (W + H) W H 0 (by omega)
  --> φ : (V.pow W).ι → ℝ;  c : Cost (iter (close V.vac (rowX X 0 W)) H) φ
  --> e : ∀ (a : ℕ → V.ι), (∀ v < H, a v = n.symm 0) → costA n (kind κ W) (W + H) (rowsG W 0 H) a = (∏ i ∈ Ico (H + W) (W + H), V.w (a i)) * φ (legs a H W)
  simp only [meanOpt, opt_eq_Mx]
  --> ⊢ (av (rect (W + 10) H) fun h => ↑(Mx (prices κ W h) 0 (rowsG W 0 H) ⊥)) = (iter (close V.vac (rowX X 0 W)) H).c
  rw [(fits_rowsG W H).cost n (fresh κ W H hW), e _ (by simp), c.c, add_comm, Ico_self, prod_empty, one_mul]
  --> ⊢ φ (legs (fun x => n.symm 0) H W) = (V.pow W).v ⬝ᵥ φ
  replace s := (s 0).v
  --> s : ∀ (a : V.ι), V.v a = if a = n.symm 0 then 1 else 0
  clear e c hW
  induction W generalizing H with
  --> φ : (V.pow 0).ι → ℝ  ⊢ φ (legs (fun x => n.symm 0) H 0) = (V.pow 0).v ⬝ᵥ φ
  | zero => exact ((Fintype.sum_unique (ι := Unit) (1 * φ ·)).trans (one_mul _)).symm
  | succ W ih =>
    --> ih : ∀ (H : ℕ) (φ : (V.pow W).ι → ℝ), φ (legs (fun x => n.symm 0) H W) = (V.pow W).v ⬝ᵥ φ
    --> φ : (V.pow (W + 1)).ι → ℝ  ⊢ φ (legs (fun x => n.symm 0) H (W + 1)) = (V.pow (W + 1)).v ⬝ᵥ φ
    have e (a p) : (V.pow (W + 1)).v (a, p) = V.v a * (V.pow W).v p := rfl
    simpa [dotProduct, sum_pow_succ, e, s, legs] using ih (H + 1) fun p => φ (n.symm 0, p)

theorem IsSite.meanOpt {X L R : V ⊗ V ⟶ V ⊗ V} {l r} {κ : Bool} (a : IsSite n L (1 - κ.toNat, κ.toNat)) (b : IsSite n X (0, 0)) (c : IsSite n R (1, 0))
    (hl : (V.vac : 𝟙_ _ ⟶ V) ▷ V ≫ L = l ▷ V ≫ X) (hr : R ≫ V ◁ V.cov = X ≫ V ◁ r) (W H) : meanOpt κ (W + 2) H = (iter (close l (rowT X r (W + 2))) H).c := by
  let Y (x) := if x = 0 then L else if x + 1 = W + 2 then R else X
  have u {I} (l : 𝟙_ _ ⟶ V) (X : V ⊗ V ⟶ V ⊗ V) (T : V ⊗ I ⟶ I) : close l (step X T) = (λ_ _).inv ≫ step (l ▷ V ≫ X) T := by simp [close, step]
  --> u : ∀ {I : Obj} (l : 𝟙_ Obj ⟶ V) (X : V ⊗ V ⟶ V ⊗ V) (T : V ⊗ I ⟶ I), close l (step X T) = (λ_ (V ⊗ I)).inv ≫ step (l ▷ V ≫ X) T
  have v (r : V ⟶ 𝟙_ _) (X : V ⊗ V ⟶ V ⊗ V) : step X ((ρ_ V).hom ≫ r) = V ◁ (ρ_ V).hom ≫ X ≫ V ◁ r := by simp [step]
  have e (x k) (h : x + k = W) : rowX Y (x + 1) (k + 1) = rowT X r (k + 1) := by
    induction k generalizing x with
    --> h : x + 0 = W  ⊢ rowX Y (x + 1) (0 + 1) = rowT X r (0 + 1)
    | zero => exact (v ..).trans (.trans (congrArg _ (.trans (by simp [Y, ← h]) hr)) (v ..).symm)
    --> ih : ∀ (x : ℕ), x + k = W → rowX Y (x + 1) (k + 1) = rowT X r (k + 1);  h : x + (k + 1) = W
    --> ⊢ rowX Y (x + 1) (k + 1 + 1) = rowT X r (k + 1 + 1)
    | succ k ih => exact congrArg₂ step (by simp [Y, ← h]) (ih _ (by omega))
  rw [box (n := n) (X := Y) _ H (by simp) fun x => by unfold kind Y; split_ifs <;> assumption, rowX, e 0 W (by simp)]
  --> ⊢ (iter (close V.vac (step (Y 0) (rowT X r (W + 1)))) H).c = (iter (close l (rowT X r (W + 2))) H).c
  exact congr((iter $((u V.vac L _).trans (congr(_ ≫ step $hl _).trans (u l X _).symm)) H).c)

end
end R

end

section -- R.Site



/-! The site tensor, from the multiplication table. -/
namespace R
open Matrix Kronecker Finset Al CategoryTheory
noncomputable section

theorem table_eq (k) (a b : Fin 4) : ∑ n ∈ range 9, (product a b n - 1 : ℝ) • mon (k + (n / 4 : ℕ)) (.ofNat 4 n) = Al.table k a b := …  -- left out, as it's much like another proof
theorem B_mul (a b N) (h : 4 * (a / 4 + b / 4) + 9 ≤ N) : ∑ n ∈ range N, (product a b n - 1 : ℝ) • B n = B a * B b := …  -- left out, as it's much like another proof

theorem counit_eq (k n : ℕ) : counit k n = ε (T (-k) * B n) := …  -- left out, as it's much like another proof

theorem copairing_eq (c d) : (copairing c d - 1 : ℝ) = cupT c d := by
  unfold copairing cupT
  split_ifs <;> norm_num

variable [Cfg]

theorem datum_eq (m) : datum 0 m = product (m / 49 / 21) (m / 49 % 21) (m % 49) ∧ datum 1 m = product (m / 105 / 49) (m / 105 % 49) (m % 105) ∧
    datum 2 m = copairing (m / 21) (m % 21) ∧ datum 3 m = counit 16 m + counit 4 m ∧ datum 4 m = counit 5 m := …  -- left out, as it's much like another proof

variable {ι : Type} [Idx ι] [Fintype ι]

variable (ι) in
abbrev times : Mat (ι × ι) (Fin 49) := table 0 1

abbrev lowered (s t m : ℕ) (x : Fin 125 → ℝ) : ι → ℝ := shift 0 (4 * (s * m + t * (5 - m))) *ᵥ x

abbrev combed (s t : ℕ) (x : Fin 125 → ℝ) : ι → ℝ := lowered s t 0 ((16 : ℕ) • x) + lowered s t 1 ((8 : ℕ) • x) + lowered s t 2 ((4 : ℕ) • x) +
  lowered s t 3 ((2 : ℕ) • x) + lowered s t 4 x + lowered s t 5 x

instance {x : ι → ℝ} {n} [DecidableEq ι] [Cnt n] [Den [] (colM x)] : Den [] (colM (n • x)) := .via ((n : ℝ) • colM x) (Nat.cast_smul_eq_nsmul ..)

theorem combed_eq {s t N x} {f : ℕ → ℤ → ℝ} [Cnt N] (l : s + t ≤ 1) (h : N ≤ 105) (e : ∀ n < 125, datum x n = f n 4 + f n 16) (k : ∀ n (m : ℕ) β, f (n + 4 * m) β = f n (β - m))
    (n : Fin N) : combed s t (datums x 0) n = 64 * meanPrice (s, t) (f n) := by
  have (m) (_ : m ≤ 5) : lowered s t m (datums x 0) n = f (n + 4 * (s * m + t * (5 - m))) 4 + f (n + 4 * (s * m + t * (5 - m))) 16 := by
    have lt : n + 4 * (s * m + t * (5 - m)) < 125 := by interval_cases m <;> omega
    exact (sum_idx (ι := Fin 125) fun j => (if n + 4 * (s * m + t * (5 - m)) = j then 1 else 0) * (datum x j - (0 : ℕ))).symm.trans (by simp [lt, e])
  simp only [lowered] at this
  --> this : ∀ m ≤ 5, (shift 0 (4 * (s * m + t * (5 - m))) *ᵥ datums x 0) n = …
  simp (disch := omega) only [combed, lowered, mulVec_smul, Pi.add_apply, Pi.smul_apply, ↓this]
  simp only [k, meanPrice, Fintype.sum_prod_type, Fin.sum_univ_six, Fintype.sum_bool]
  norm_num [price]
  ring

abbrev form (s t : ℕ) : Mat (Fin 49) (Fin 49) := colMix (swapCols (table 1 1)) (combed s t (datums 3 0) : Fin 105 → ℝ)

def meanε (s : ℕ × ℕ) : 𝔸 →ₗ[ℝ] ℝ := ⟨⟨fun x => meanPrice s fun β => ε (T (-β) * x), by simp [meanPrice, mul_add, sum_add_distrib]⟩, by simp [meanPrice, mul_sum, mul_left_comm]⟩

theorem digit_div {k} (m) (n : Fin k) : (m * k + n : ℕ) / k = m := letI : Cnt k := .lit k; idx_div m n

variable {s t : ℕ} (l : s + t ≤ 1)

include l in
theorem form_eq : form s t = of fun a b : Fin 49 => 64 * meanε (s, t) (B a * B b) := by
  have e : ∀ n : Fin 105, combed s t (datums 3 0) n = 64 * meanε (s, t) (B n) := combed_eq (f := fun n β => ε (T (-β) * B n)) l le_rfl
    (by simp [datum_eq, counit_eq, add_comm]) fun n m β => by simp only [B, T_mul]; /-> n m : ℕ;  β : ℤ  ⊢ ε (mon (-β + ↑((n + 4 * m) / 4)) (Fin.ofNat 4 (n + 4 * m))) = ε (mon (-(β - ↑m) + ↑(n / 4)) (Fin.ofNat 4 n)) -/ exact congrArg ε (congrArg₂ mon (by omega) (Fin.ext (n.add_mul_mod_self_left ..)))
  rw [form, funext e]
  --> ⊢ (colMix (swapCols (table 1 1)) fun x => 64 * (meanε (s, t)) (B ↑x)) = …
  ext a b
  --> a b : Fin 49
  --> ⊢ colMix (swapCols (table 1 1)) (fun x => 64 * (meanε (s, t)) (B ↑x)) a b = of (fun a b => 64 * (meanε (s, t)) (B ↑a * B ↑b)) a b
  rw [of_apply, ← B_mul a b 105 (by omega)]
  --> ⊢ … = 64 * (meanε (s, t)) (∑ n ∈ range 105, (↑(product (↑a) (↑b) n) - 1) • B n)
  simp [colMix, colAt, swapCols, table, unflat, datums, datum_eq, Matrix.sum_apply, sum_range, mul_sum, digit_div, Nat.mod_eq_of_lt,
    show ∀ a b c, a * 5145 + (b * 105 + c) = (a * 49 + b) * 105 + c by omega]
  --> ⊢ ∑ c, 64 * (meanε (s, t)) (B ↑c) * (↑(product ↑a ↑b ↑c) - 1) = ∑ i, 64 * ((↑(product ↑a ↑b ↑i) - 1) * (meanε (s, t)) (B ↑i))
  simp only [mul_assoc, mul_comm (_ - _)]

theorem times_eq (h : size ι = 21) (f : 𝔸 →ₗ[ℝ] ℝ) {x} (e : ∀ n : Fin 49, x n = f (B n)) (p) : (times ι *ᵥ x) p = f (B (idx p.1) * B (idx p.2)) := …  -- left out, as it's much like another proof

include l in
theorem site_eq (h : size ι = 21) (a b c d) : (times ι * (form s t * (swapCols (times ι)ᵀ * (table 2 1 : Mat ι ι) ⊗ₖ (table 2 1 : Mat ι ι)))) (a, b) (c, d) =
    256 * meanT (s, t) (idx a) (idx b) (idx c) (idx d) := by
  have e (m p) : (form s t * swapCols (times ι)ᵀ) m p = _ := (dotProduct_comm ..).trans
    (times_eq h ((64 : ℝ) • meanε (s, t) ∘ₗ .mulLeft ℝ (B m)) (congrFun₂ (form_eq l) m) p.swap)
  --> e : ∀ (m : Fin 49) (p : ι × ι), (form s t * swapCols (times ι)ᵀ) m p = (64 • meanε (s, t) ∘ₗ LinearMap.mulLeft ℝ (B ↑m)) (B (idx p.swap.1) * B (idx p.swap.2))
  refine (times_eq h ((256 : ℝ) • meanε (s, t) ∘ₗ .mulRight ℝ (dual (idx d) * dual (idx c))) (fun n => ?_) _).trans ?_
  --> n : Fin 49
  --> ⊢ … n (c, d) = (256 • meanε (s, t) ∘ₗ LinearMap.mulRight ℝ (dual (idx d) * dual (idx c))) (B ↑n)
  · rw [← Matrix.mul_assoc, mul_apply]
    --> ⊢ ∑ j, (form s t * swapCols (times ι)ᵀ) n j * kroneckerMap (fun x1 x2 => x1 * x2) (table 2 1) (table 2 1) j (c, d) = …
    simp only [dual, ← (Idx.e.trans (finCongr h)).sum_comp, Fintype.sum_prod_type, e]
    simp only [mul_sum, sum_mul, map_sum, LinearMap.smul_apply, LinearMap.comp_apply, LinearMap.mulRight_apply, smul_sum]
    congr! 2
    --> a✝¹ : x✝¹ ∈ univ;  a✝ : x✝ ∈ univ
    --> ⊢ 64 • (meanε (s, t)) ((LinearMap.mulLeft ℝ (B ↑n)) (B (idx (x✝¹, x✝).swap.1) * B (idx (x✝¹, x✝).swap.2))) * kroneckerMap (fun x1 x2 => x1 * x2) (table 2 1) (table 2 1) (x✝¹, x✝) (c, d) = 256 • (meanε (s, t)) (B ↑n * ((↑(cupT (↑((Idx.e.trans (finCongr h)) x✝)) (idx d)) / 2) • B ↑((Idx.e.trans (finCongr h)) x✝) * (↑(cupT (↑((Idx.e.trans (finCongr h)) x✝¹)) (idx c)) / 2) • B ↑((Idx.e.trans (finCongr h)) x✝¹)))
    simp [table, unflat, datums, datum_eq, ← h, copairing_eq, ← idx.eq_1]
    --> ⊢ 64 * (meanε (s, t)) (B ↑n * (B (idx x✝) * B (idx x✝¹))) * (↑(cupT (idx x✝¹) (idx c)) * ↑(cupT (idx x✝) (idx d))) = 256 * (↑(cupT (idx x✝¹) (idx c)) / 2 * (↑(cupT (idx x✝) (idx d)) / 2 * (meanε (s, t)) (B ↑n * (B (idx x✝) * B (idx x✝¹)))))
    ring
  --> ⊢ (256 • meanε (s, t) ∘ₗ LinearMap.mulRight ℝ (dual (idx d) * dual (idx c))) (B (idx (a, b).1) * B (idx (a, b).2)) = …
  · simp [meanT, siteT, meanε, mul_assoc]

include l in
theorem cost_eq (n : Fin 49) : combed s t (datums 5 0) n = ((64 : ℝ) • ell (s, t)) (B n) := by
  rw [combed_eq (f := fun n β => (if n % 4 = 0 then max (n / 4 - β) 0 else 0 : ℤ)) l (by simp) (fun n _ => ?_) fun _ _ _ => congrArg _ (by grind)]
  --> ⊢ (64 * meanPrice (s, t) fun β => ↑(if ↑n % 4 = 0 then max (↑↑n / 4 - β) 0 else 0)) = (64 • ell (s, t)) (B ↑n)
  · by_cases h : n.1 % 4 = 0 <;> simp [ell, B, lin_mon, Fin.ofNat, h, meanPrice]
  --> n : ℕ;  x✝ : n < 125
  --> ⊢ ↑(datum 5 n) = ↑(if n % 4 = 0 then max (↑n / 4 - 4) 0 else 0) + ↑(if n % 4 = 0 then max (↑n / 4 - 16) 0 else 0)
  rw [show datum 5 n = if n % 4 = 0 then n / 4 - 16 + (n / 4 - 4) else 0 from Nat.mod_eq_of_lt (by grind), ← Int.cast_add, ← Int.cast_natCast, Int.cast_inj]
  --> ⊢ ↑(if n % 4 = 0 then n / 4 - 16 + (n / 4 - 4) else 0) = … + if n % 4 = 0 then max (↑n / 4 - 16) 0 else 0
  grind

variable (V : Obj) [Idx V.ι] [Stored V] (x : Raw)

def tensor (h : size V.ι = 21) (s t : ℕ) [Cnt s] [Cnt t] : Given {X : Morph (V.ten V) (V.ten V) // s + t ≤ 1 → IsSite (Idx.e.trans (finCongr h)) X.f (s, t)} := given by
  --> ⊢ { X // s + t ≤ 1 → IsSite (Idx.e.trans (finCongr h)) X.f (s, t) }
  let X : Morph (V.ten V) (V.ten V) := (morph x).get
  letI := X.col
  refine ⟨X, fun l => ?_⟩
  --> l : s + t ≤ 1  ⊢ IsSite (Idx.e.trans (finCongr h)) X.f (s, t)
  let cup : Mat V.ι V.ι := table 2 1
  obtain ⟨m, c, w, v⟩ : times V.ι * (form s t * (swapCols (times V.ι)ᵀ * cup ⊗ₖ cup)) = ((256 : ℕ) : ℝ) • X.f.m ∧
    times V.ι *ᵥ combed s t (datums 5 0) = (64 : ℕ) • X.φ ∧ V.w = datums 4 0 ∧ V.v = var (Pi.single 0 1) := fact
  refine ⟨fun a b c d => ?_, Eq.subst (funext fun p => ?_) X.cost, fun a => ?_, fun a => ?_⟩
  --> a b c d : V.ι
  --> ⊢ X.f.m (a, b) (c, d) = meanT (s, t) ↑((Idx.e.trans (finCongr h)) a) ↑((Idx.e.trans (finCongr h)) b) ↑((Idx.e.trans (finCongr h)) c) ↑((Idx.e.trans (finCongr h)) d)
  · exact mul_left_cancel₀ (by simp) ((congrFun₂ m ..).symm.trans (site_eq l h a b c d))
  --> p : (V.ten V).ι
  --> ⊢ X.φ p = (ell (s, t)) (elt (Idx.e.trans (finCongr h)) p.1 * elt (Idx.e.trans (finCongr h)) p.2)
  · simpa using! (congrFun c p).symm.trans (times_eq h _ (cost_eq l) p)
  --> a : V.ι  ⊢ empty alg (elt (Idx.e.trans (finCongr h)) a) = V.w a
  · exact (counit_eq 5 (idx a)).symm.trans (by simp [w, datums, datum_eq])
  --> a : V.ι  ⊢ V.v a = if a = (Idx.e.trans (finCongr h)).symm 0 then 1 else 0
  · simp only [v, var, Pi.single_apply, Equiv.eq_symm_apply, Fin.ext_iff]; /-> ⊢ (if idx a = 0 then 1 else 0) = if ↑((Idx.e.trans (finCongr h)) a) = ↑0 then 1 else 0 -/ rfl

def site : Given {N : Link V (V.ten V) (V.ten V) // ∀ κ, num x⟪wall⟫ = κ.toNat → ∀ W H, meanOpt κ (W + 2) H = (iter (N.net.row (W + 2)) H).c} := given by
  --> ⊢ { N // ∀ (κ : Bool), num x⟪wall⟫ = κ.toNat → ∀ (W H : ℕ), meanOpt κ (W + 2) H = (iter (N.net.row (W + 2)) H).c }
  have h : size V.ι = 21 := fact
  let X := (tensor V x h 0 0).get; let L := (tensor V x⟪first⟫ h (1 - num x⟪wall⟫) (num x⟪wall⟫)).get; let R := (tensor V x⟪last⟫ h 1 0).get
  let w : Walls V := (walls x).get
  refine ⟨⟨⟨⟨{ w.l with c := w.l.c + (V.vac.ten (𝟙 V) ≫ L.1.f).c - (w.l.ten (𝟙 V) ≫ X.1.f).c },
    { w.r with c := w.r.c + (R.1.f ≫ Hom.ten (𝟙 V) V.cov).c - (X.1.f ≫ Hom.ten (𝟙 V) w.r).c }⟩, w.left, w.right⟩, X⟩, fun κ k => ?_⟩
  --> κ : Bool;  k : num x⟪wall⟫ = κ.toNat  ⊢ (long)
  have e : rowM V.v ⊗ₖ (1 : Mat V.ι V.ι) * L.1.f.m = rowM w.l.ket ⊗ₖ (1 : Mat V.ι V.ι) * X.1.f.m ∧
    R.1.f.m * (1 : Mat V.ι V.ι) ⊗ₖ colM V.w = X.1.f.m * (1 : Mat V.ι V.ι) ⊗ₖ colM w.r.bra := fact
  rw [ket_eq, bra_eq] at e
  --> e : … = kroneckerMap (fun x1 x2 => x1 * x2) (rowM (w.l.m ())) 1 * (↑X).f.m ∧ … = (↑X).f.m * kroneckerMap (fun x1 x2 => x1 * x2) 1 (colM (w.r.mᵀ ()))
  --> ⊢ (long)
  refine IsSite.meanOpt (k ▸ L.2 (by grind [κ.toNat_le])) (X.2 (by simp)) (R.2 (by simp)) (hom_ext e.1 ?_) (hom_ext e.2 ?_) <;> unmon <;> simp only [comp_c, ten_c, ten_m] <;> ring

-- Left out here: 14 repetitive declarations (fst, Twist, twisted, …, decays).
end
end R
namespace R
open Matrix Finset
noncomputable section
variable {ι κ : Type} [Fintype ι] [Fintype κ]

/-- `T` is symmetric for the form `G`, and contracts the seminorm `N`, which bounds that form. -/
structure Shrinks (T G : Mat ι ι) (N : Seminorm ℝ (ι → ℝ)) (c ρ : ℝ) : Prop where
  symm : T * G = G * Tᵀ
  step (x) : N (x ᵥ* T) ≤ ρ * N x
  form (x y) : |x ᵥ* G ⬝ᵥ y| ≤ c * (N x * N y)
  c0 : 0 ≤ c
  pos : 0 < ρ
  lt : ρ < 1

/-- The least norm of `y ᵥ* P` with `y ᵥ* S = x ᵥ* S`. -/
theorem least_norm (S : Mat ι ι) (P : Mat ι κ) :
    ∃ N : Seminorm ℝ (ι → ℝ), ∀ x c, c ≤ N x ↔ ∀ y, y ᵥ* S = x ᵥ* S → c ≤ nm (y ᵥ* P) := by
  have i (x) : Nonempty {y // y ᵥ* S = x ᵥ* S} := ⟨x, rfl⟩
  obtain ⟨N, e⟩ : ∃ N : _ → ℝ, ∀ x c, c ≤ N x ↔ ∀ y, y ᵥ* S = x ᵥ* S → c ≤ nm (y ᵥ* P) :=
    ⟨fun x => ⨅ y : {y // y ᵥ* S = x ᵥ* S}, nm (y.1 ᵥ* P), fun x c => (le_ciInf_iff ⟨0, by simp [lowerBounds, -Subtype.exists]⟩).trans Subtype.forall⟩
  --> N : (ι → ℝ) → ℝ
  --> e : ∀ (x : ι → ℝ) (c : ℝ), c ≤ N x ↔ ∀ (y : ι → ℝ), y ᵥ* S = x ᵥ* S → c ≤ nm (y ᵥ* P)
  have le (x) := (e x _).1 le_rfl
  --> le : ∀ (x y : ι → ℝ), y ᵥ* S = x ᵥ* S → N x ≤ nm (y ᵥ* P)
  refine ⟨.ofSMulLE N (le_antisymm (by simpa [nm] using le 0 0 rfl) ((e ..).2 (by simp))) (fun x y => ?_) fun c x => ?_, e⟩
  --> x y : ι → ℝ  ⊢ N (x + y) ≤ N x + N y
  · refine sub_le_iff_le_add.1 ((e ..).2 fun a p => sub_le_comm.1 ((e ..).2 fun b q => ?_))
    --> a : ι → ℝ;  p : a ᵥ* S = x ᵥ* S;  b : ι → ℝ;  q : b ᵥ* S = y ᵥ* S
    --> ⊢ N (x + y) - nm (a ᵥ* P) ≤ nm (b ᵥ* P)
    grw [le _ (a + b) (by simp [add_vecMul, p, q]), add_vecMul, nm_add, add_sub_cancel_left]
  --> c : ℝ;  x : ι → ℝ  ⊢ N (c • x) ≤ ‖c‖ * N x
  obtain rfl | n := eq_or_ne c 0
  --> ⊢ N (0 • x) ≤ ‖0‖ * N x
  · simpa [nm] using le 0 0 rfl
  --> n : c ≠ 0
  simp only [← div_le_iff₀' (norm_pos_iff.2 n)]
  --> ⊢ N (c • x) / ‖c‖ ≤ N x
  exact (e ..).2 fun a p => by grw [le _ (c • a) (by simp [smul_vecMul, p]), smul_vecMul, nm_smul]; /-> a : ι → ℝ;  p : a ᵥ* S = x ᵥ* S  ⊢ |c| * nm (a ᵥ* P) / ‖c‖ ≤ nm (a ᵥ* P) -/ simp [n]

theorem sum_head {m n} {f : ℕ → ℝ} (l : m < n) (p : ∀ i, 0 ≤ f i := by intro; positivity) : ∑ i ∈ range (m + 1), f i ≤ ∑ i ∈ range n, f i :=
  sum_mono_set_of_nonneg p (range_mono l)

theorem sum_crossed {m n K} {U V : ℝ} {w u : ℕ → ℝ} (r z : ℕ → ℝ) (l : m ≤ n) (lt : n < K) (U0 : 0 < U) (V0 : 0 < V)
    (h : ∀ s ≤ m, U * V ≤ w s * u (n - s)) (p : ∀ s, 0 ≤ r s * z (n - s) * U * V := by intro; positivity) :
    ∑ s ∈ range (m + 1), r s * z (n - s) ≤ (∑ s ∈ range K, (w s * r s) ^ 2) / V ^ 2 + (∑ s ∈ range K, (u s * z s) ^ 2) / (4 * U ^ 2) := by
  grw [← sum_head lt, ← sum_head (n := K) lt, ← sum_flip fun s => (u s * z s) ^ 2, sum_div, sum_div, ← sum_add_distrib, ← sum_head (Nat.lt_succ_of_le l)]
  --> ⊢ … ≤ ∑ i ∈ range (m + 1), ((w i * r i) ^ 2 / V ^ 2 + (u (n - i) * z (n - i)) ^ 2 / (4 * U ^ 2))
  gcongr with s m
  --> l : m✝ ≤ n;  h : ∀ s ≤ m✝, U * V ≤ w s * u (n - s);  s : ℕ;  m : s ∈ range (m✝ + 1)
  --> ⊢ r s * z (n - s) ≤ (w s * r s) ^ 2 / V ^ 2 + (u (n - s) * z (n - s)) ^ 2 / (4 * U ^ 2)
  have := mul_le_mul_of_nonneg_left (h s (mem_range_succ_iff.1 m)) (p s)
  --> this : r s * z (n - s) * U * V * (U * V) ≤ r s * z (n - s) * U * V * (w s * u (n - s))
  field_simp
  --> ⊢ r s * z (n - s) * V ^ 2 * 4 * U ^ 2 ≤ r s ^ 2 * w s ^ 2 * 4 * U ^ 2 + z (n - s) ^ 2 * V ^ 2 * u (n - s) ^ 2
  linarith only [this, sq_nonneg (2 * U * w s * r s - V * u (n - s) * z (n - s))]

/-- The errors of `Z` as an orbit of `ξ`. -/
def slip (T : Mat ι ι) (ξ : ι → ℝ) (Z : ℕ → ι → ℝ) : ℕ → ι → ℝ
  | 0 => ξ - Z 0
  | s + 1 => Z s ᵥ* T - Z (s + 1)

/-- The residuals of `Z`, as the differences between the orbit of `x` and its limit. -/
def defect (T : Mat ι ι) (x : ι → ℝ) (Z : ℕ → ι → ℝ) (s : ℕ) := Z (s - 1) ᵥ* T - Z s - if s = 0 then x ᵥ* T - x else 0

namespace Shrinks
variable {T G : Mat ι ι} {N : Seminorm ℝ (ι → ℝ)} {c ρ : ℝ} (h : Shrinks T G N c ρ)
include h

theorem move (x y) : x ᵥ* G ⬝ᵥ y ᵥ* T = x ᵥ* T ᵥ* G ⬝ᵥ y := by simp [dot_vecMul, h.symm]

theorem fixed (x) : N x ≤ geom ρ * N (x ᵥ* T - x) := by
  rw [geom, abs_of_pos (sub_pos.2 h.lt), le_inv_mul_iff₀ (sub_pos.2 h.lt), map_sub_rev]
  --> ⊢ (1 - ρ) * N x ≤ N (x - x ᵥ* T)
  linarith [h.step x, le_map_add_map_sub N x (x ᵥ* T)]

variable [DecidableEq ι]

theorem pow (x n) : N (x ᵥ* T ^ n) ≤ ρ ^ n * N x := by
  have := h.pos
  --> this : 0 < ρ
  induction n with
  --> ⊢ N (x ᵥ* T ^ 0) ≤ ρ ^ 0 * N x
  | zero => simp
  --> ih : N (x ᵥ* T ^ n) ≤ ρ ^ n * N x  ⊢ N (x ᵥ* T ^ (n + 1)) ≤ ρ ^ (n + 1) * N x
  | succ n ih => grw [pow_succ, ← vecMul_vecMul, h.step, ih, pow_succ', mul_assoc]

theorem series {x y} (e : ∀ n : ℕ, (x ᵥ* T - x) ᵥ* T ^ n ᵥ* G ⬝ᵥ (x ᵥ* T - x) = y ᵥ* T ^ n ᵥ* G ⬝ᵥ y) :
    |(x ᵥ* T - x) ᵥ* G ⬝ᵥ x| ≤ geom ρ * (c * N y ^ 2) := by
  have := h.c0
  --> this : 0 ≤ c
  have le (x y n) : |x ᵥ* T ^ n ᵥ* G ⬝ᵥ y| ≤ c * (N x * N y) * ρ ^ n := by grw [h.form, h.pow, mul_rotate, mul_assoc c]
  have := dist_le_of_le_geometric_of_tendsto₀ ρ (c * (N y * N y)) h.lt (f := fun n => (x ᵥ* T - x) ᵥ* T ^ n ᵥ* G ⬝ᵥ x)
    (fun n => by grw [← le, ← e, dotProduct_sub, h.move, abs_sub_comm, pow_succ, ← vecMul_vecMul]; /-> n : ℕ  ⊢ dist ((x ᵥ* T - x) ᵥ* T ^ n ᵥ* G ⬝ᵥ x) ((x ᵥ* T - x) ᵥ* T ^ n ᵥ* T ᵥ* G ⬝ᵥ x) ≤ |(x ᵥ* T - x) ᵥ* T ^ n ᵥ* G ⬝ᵥ x - (x ᵥ* T - x) ᵥ* T ^ n ᵥ* T ᵥ* G ⬝ᵥ x| -/ rfl)
    (squeeze_zero_norm (le _ _) (by simpa using (tendsto_pow_atTop_nhds_zero_of_lt_one h.pos.le h.lt).const_mul _))
  --> this : dist ((x ᵥ* T - x) ᵥ* T ^ 0 ᵥ* G ⬝ᵥ x) 0 ≤ c * (N y * N y) / (1 - ρ)
  simpa [geom, abs_of_pos (sub_pos.2 h.lt), sq, div_eq_inv_mul] using this

variable (ξ : ι → ℝ) (Z : ℕ → ι → ℝ)

theorem drift (n) : N (ξ ᵥ* T ^ n - Z n) ≤ ρ ^ n * ∑ s ∈ range (n + 1), N (slip T ξ Z s) / ρ ^ s := by
  have := h.pos
  --> this : 0 < ρ
  induction n with
  --> ⊢ N (ξ ᵥ* T ^ 0 - Z 0) ≤ ρ ^ 0 * ∑ s ∈ range (0 + 1), N (slip T ξ Z s) / ρ ^ s
  | zero => simp [slip]
  | succ n ih =>
    --> ih : N (ξ ᵥ* T ^ n - Z n) ≤ ρ ^ n * ∑ s ∈ range (n + 1), N (slip T ξ Z s) / ρ ^ s
    --> ⊢ N (ξ ᵥ* T ^ (n + 1) - Z (n + 1)) ≤ ρ ^ (n + 1) * ∑ s ∈ range (n + 1 + 1), N (slip T ξ Z s) / ρ ^ s
    grw [show ξ ᵥ* T ^ (n + 1) - Z _ = (ξ ᵥ* T ^ n - Z n) ᵥ* T + slip T ξ Z (n + 1) by simp [slip, sub_vecMul, pow_succ],
      map_add_le_add, h.step, ih, sum_range_succ _ (n + 1)]
    --> ⊢ ρ * (ρ ^ n * ∑ s ∈ range (n + 1), N (slip T ξ Z s) / ρ ^ s) + N (slip T ξ Z (n + 1)) ≤ ρ ^ (n + 1) * (∑ x ∈ range (n + 1), N (slip T ξ Z x) / ρ ^ x + N (slip T ξ Z (n + 1)) / ρ ^ (n + 1))
    exact le_of_eq (by field)

theorem expand {a b n} (e : a + b = n) : ξ ᵥ* T ^ n ᵥ* G ⬝ᵥ ξ - Z a ᵥ* G ⬝ᵥ Z b =
    ∑ s ∈ range (n + 1), slip T ξ Z s ᵥ* G ⬝ᵥ (ξ ᵥ* T ^ (n - s) - Z (n - s)) +
    (∑ s ∈ range (a + 1), slip T ξ Z s ᵥ* G ⬝ᵥ Z (n - s) + ∑ s ∈ range (b + 1), Z (n - s) ᵥ* G ⬝ᵥ slip T ξ Z s) := by
  induction b generalizing a with
  | zero =>
    --> e : a + 0 = n
    --> ⊢ ξ ᵥ* T ^ n ᵥ* G ⬝ᵥ ξ - Z a ᵥ* G ⬝ᵥ Z 0 = … + (… + ∑ s ∈ range (0 + 1), Z (n - s) ᵥ* G ⬝ᵥ slip T ξ Z s)
    have k (m) (l : m ≤ n) : ∑ s ∈ range (m + 1), slip T ξ Z s ᵥ* G ⬝ᵥ ξ ᵥ* T ^ (n - s) = ξ ᵥ* G ⬝ᵥ ξ ᵥ* T ^ n - Z m ᵥ* G ⬝ᵥ ξ ᵥ* T ^ (n - m) := by
      induction m with
      --> l : 0 ≤ n  ⊢ ∑ s ∈ range (0 + 1), … = ξ ᵥ* G ⬝ᵥ ξ ᵥ* T ^ n - Z 0 ᵥ* G ⬝ᵥ ξ ᵥ* T ^ (n - 0)
      | zero => simp [slip, sub_vecMul]
      --> ih : m ≤ n → ∑ s ∈ range (m + 1), slip T ξ Z s ᵥ* G ⬝ᵥ ξ ᵥ* T ^ (n - s) = ξ ᵥ* G ⬝ᵥ ξ ᵥ* T ^ n - Z m ᵥ* G ⬝ᵥ ξ ᵥ* T ^ (n - m)
      --> l : m + 1 ≤ n
      --> ⊢ ∑ s ∈ range (m + 1 + 1), … = ξ ᵥ* G ⬝ᵥ ξ ᵥ* T ^ n - Z (m + 1) ᵥ* G ⬝ᵥ ξ ᵥ* T ^ (n - (m + 1))
      | succ m ih => rw [sum_range_succ, ih (by omega), show n - m = n - (m + 1) + 1 by omega, pow_succ, ← vecMul_vecMul, h.move]; /-> ⊢ ξ ᵥ* G ⬝ᵥ ξ ᵥ* T ^ n - Z m ᵥ* T ᵥ* G ⬝ᵥ ξ ᵥ* T ^ (n - (m + 1)) + slip T ξ Z (m + 1) ᵥ* G ⬝ᵥ ξ ᵥ* T ^ (n - (m + 1)) = … -/ simp [slip, sub_vecMul]
    simp only [dotProduct_sub, sum_sub_distrib, k n le_rfl, dot_vecMul _ (T ^ n), vecMul_vecMul, transpose_pow, (SemiconjBy.pow_right h.symm.symm n).eq]
    --> ⊢ ξ ᵥ* (T ^ n * G) ⬝ᵥ ξ - Z a ᵥ* G ⬝ᵥ Z 0 = ξ ᵥ* (T ^ n * G) ⬝ᵥ ξ - Z n ᵥ* G ⬝ᵥ ξ ᵥ* T ^ (n - n) - ∑ x ∈ range (n + 1), slip T ξ Z x ᵥ* G ⬝ᵥ Z (n - x) + …
    simp [← e, slip.eq_1]; /-> ⊢ ξ ᵥ* (T ^ a * G) ⬝ᵥ ξ - Z a ᵥ* G ⬝ᵥ Z 0 = ξ ᵥ* (T ^ a * G) ⬝ᵥ ξ - Z a ᵥ* G ⬝ᵥ ξ - ∑ x ∈ range (a + 1), slip T ξ Z x ᵥ* G ⬝ᵥ Z (a - x) + (∑ x ∈ range (a + 1), slip T ξ Z x ᵥ* G ⬝ᵥ Z (a - x) + (Z a ᵥ* G ⬝ᵥ ξ - Z a ᵥ* G ⬝ᵥ Z 0)) -/ ring
  | succ b ih =>
    --> ih : ∀ {a : ℕ}, a + b = n → ξ ᵥ* T ^ n ᵥ* G ⬝ᵥ ξ - Z a ᵥ* G ⬝ᵥ Z b = ∑ s ∈ range (n + 1), slip T ξ Z s ᵥ* G ⬝ᵥ (ξ ᵥ* T ^ (n - s) - Z (n - s)) + (∑ s ∈ range (a + 1), slip T ξ Z s ᵥ* G ⬝ᵥ Z (n - s) + ∑ s ∈ range (b + 1), Z (n - s) ᵥ* G ⬝ᵥ slip T ξ Z s)
    --> e : a + (b + 1) = n
    --> ⊢ ξ ᵥ* T ^ n ᵥ* G ⬝ᵥ ξ - Z a ᵥ* G ⬝ᵥ Z (b + 1) = … + (… + ∑ s ∈ range (b + 1 + 1), Z (n - s) ᵥ* G ⬝ᵥ slip T ξ Z s)
    have := ih (a := a + 1) (by omega)
    --> this : ξ ᵥ* T ^ n ᵥ* G ⬝ᵥ ξ - Z (a + 1) ᵥ* G ⬝ᵥ Z b = ∑ s ∈ range (n + 1), slip T ξ Z s ᵥ* G ⬝ᵥ (ξ ᵥ* T ^ (n - s) - Z (n - s)) + (∑ s ∈ range (a + 1 + 1), slip T ξ Z s ᵥ* G ⬝ᵥ Z (n - s) + ∑ s ∈ range (b + 1), Z (n - s) ᵥ* G ⬝ᵥ slip T ξ Z s)
    simp only [sum_range_succ _ (a + 1), sum_range_succ _ (b + 1), show n - (a + 1) = b by omega, show n - (b + 1) = a by omega, slip.eq_2,
      sub_vecMul, sub_dotProduct, dotProduct_sub, h.move] at this ⊢
    --> this : … = ∑ x ∈ range (n + 1), (slip T ξ Z x ᵥ* G ⬝ᵥ ξ ᵥ* T ^ (n - x) - slip T ξ Z x ᵥ* G ⬝ᵥ Z (n - x)) + (∑ s ∈ range (a + 1), slip T ξ Z s ᵥ* G ⬝ᵥ Z (n - s) + (Z a ᵥ* T ᵥ* G ⬝ᵥ Z b - Z (a + 1) ᵥ* G ⬝ᵥ Z b) + …)
    --> ⊢ … = ∑ x ∈ range (n + 1), (slip T ξ Z x ᵥ* G ⬝ᵥ ξ ᵥ* T ^ (n - x) - slip T ξ Z x ᵥ* G ⬝ᵥ Z (n - x)) + (… + (∑ s ∈ range (b + 1), Z (n - s) ᵥ* G ⬝ᵥ slip T ξ Z s + (Z a ᵥ* T ᵥ* G ⬝ᵥ Z b - Z a ᵥ* G ⬝ᵥ Z (b + 1))))
    linarith

theorem second {n K} {q : ℝ} {w : ℕ → ℝ} (lt : n < K) (q0 : 0 < q) (le : q ≤ ρ) (w0 : ∀ s < K, w s ≠ 0) :
    ∑ s ∈ range (n + 1), N (slip T ξ Z s) * N (ξ ᵥ* T ^ (n - s) - Z (n - s)) ≤
      ρ ^ n * ((∑ s ∈ range K, (1 / (q ^ s * w s)) ^ 2) * ∑ s ∈ range K, (w s * N (slip T ξ Z s)) ^ 2) := by
  have := h.pos
  --> this : 0 < ρ
  grw [← sum_mul_sq_le_sq_mul_sq, sum_congr (.refl (range K)) (g := fun s => N (slip T ξ Z s) / q ^ s) fun s m => by field [w0 s (mem_range.1 m)],
    le, sq, ← mul_assoc, mul_sum _ _ (_ * _), ← sum_head lt]
  --> ⊢ … ≤ ∑ i ∈ range (n + 1), (ρ ^ n * ∑ s ∈ range K, N (slip T ξ Z s) / ρ ^ s) * (N (slip T ξ Z i) / ρ ^ i)
  gcongr ∑ s ∈ _, ?_ with s m
  --> s : ℕ;  m : s ∈ range (n + 1)  ⊢ … ≤ … * (N (slip T ξ Z s) / ρ ^ s)
  grw [h.drift, sum_head (n := K) (by omega), pow_sub₀ _ this.ne' (mem_range_succ_iff.1 m)]
  --> ⊢ N (slip T ξ Z s) * (ρ ^ n * (ρ ^ s)⁻¹ * ∑ i ∈ range K, N (slip T ξ Z i) / ρ ^ i) ≤ …
  exact le_of_eq (by ring)

theorem error {a b K} {q U V : ℝ} {w u : ℕ → ℝ} (lt : a + b < K) (q0 : 0 < q) (le : q ≤ ρ) (U0 : 0 < U) (V0 : 0 < V)
    (w0 : ∀ s < K, w s ≠ 0) (hu : ∀ s ≤ max a b, U * V ≤ w s * u (a + b - s)) :
    |ξ ᵥ* T ^ (a + b) ᵥ* G ⬝ᵥ ξ - Z a ᵥ* G ⬝ᵥ Z b| ≤ c * ((ρ ^ (a + b) * ∑ s ∈ range K, (1 / (q ^ s * w s)) ^ 2 + 2 / V ^ 2) *
      ∑ s ∈ range K, (w s * N (slip T ξ Z s)) ^ 2 + (∑ s ∈ range K, (u s * N (Z s)) ^ 2) / (2 * U ^ 2)) := by
  have := h.c0
  --> this : 0 ≤ c
  have f (n : ℕ) (x y : ℕ → _) : |∑ s ∈ range n, x s ᵥ* G ⬝ᵥ y s| ≤ c * ∑ s ∈ range n, N (x s) * N (y s) := by grw [abs_sum_le_sum_abs, h.form, mul_sum]
  have one (m) (l : m ≤ max a b) := sum_crossed (N <| slip T ξ Z ·) (N <| Z ·) (m := m) (by omega) lt U0 V0 fun s k => hu s (k.trans l)
  --> one : ∀ m ≤ max a b, ∑ s ∈ range (m + 1), N (slip T ξ Z s) * N (Z (a + b - s)) ≤ (∑ s ∈ range K, (w s * N (slip T ξ Z s)) ^ 2) / V ^ 2 + (∑ s ∈ range K, (u s * N (Z s)) ^ 2) / (4 * U ^ 2)
  grw [h.expand ξ Z rfl, abs_add_le, abs_add_le, f, f, f]
  --> ⊢ c * ∑ s ∈ range (a + b + 1), N (slip T ξ Z s) * N (ξ ᵥ* T ^ (a + b - s) - Z (a + b - s)) + (c * ∑ s ∈ range (a + 1), N (slip T ξ Z s) * N (Z (a + b - s)) + c * ∑ s ∈ range (b + 1), N (Z (a + b - s)) * N (slip T ξ Z s)) ≤ …
  simp only [mul_comm (N (Z _))]
  --> ⊢ … + (… + c * ∑ x ∈ range (b + 1), N (slip T ξ Z x) * N (Z (a + b - x))) ≤ …
  grw [h.second ξ Z lt q0 le w0, one a (by simp), one b (by simp)]
  exact le_of_eq (by ring)

theorem weights {w u q} {b d A U V : ℕ} (W : Weights w u q b (2 * b + 2 + d) A (U * V)) (pos : 0 < q ∧ q ≤ ρ ∧ ρ < 3 / 4 ∧ 0 < A ∧ 0 < U ∧ 0 < V) :
    |ξ ᵥ* T ^ (2 * b + 1 + d) ᵥ* G ⬝ᵥ ξ - ξ ᵥ* T ^ (2 * b + 1) ᵥ* G ⬝ᵥ ξ - Z (b + 1) ᵥ* G ⬝ᵥ (Z (b + d) - Z b)| ≤
    c * ((ρ ^ (2 * b + 1) * (1 + ρ ^ d) / A + 4 / V ^ 2) * ∑ j ∈ range (2 * b + 2 + d), (w j * N (defect T ξ Z j)) ^ 2 +
      (∑ j ∈ range (2 * b + 2 + d), (u j * N (Z j)) ^ 2) / U ^ 2) := by
  obtain ⟨⟨sum, W⟩, q0, le, lt, A0, U0, V0⟩ := And.intro W pos
  --> sum : ↑A * ∑ s ∈ range (2 * b + 2 + d), ((if s = 0 then 4 else 1) / (q ^ s * ↑(w s))) ^ 2 ≤ 1
  --> W : ∀ s < 2 * b + 2 + d, 0 < w s ∧ ∀ t < 2 * b + 2 + d, t < b ∨ s + t ≤ 2 * b ∨ (if s = 0 then 4 else 1) * ↑(U * V) ≤ ↑(w s) * ↑(u t)
  --> q0 : 0 < q;  le : q ≤ ρ;  lt : ρ < 3 / 4;  A0 : 0 < A;  U0 : 0 < U;  V0 : 0 < V
  have := h.c0; have := h.pos
  --> this✝ : 0 ≤ c;  this : 0 < ρ
  have e (i) (l : i ≤ d) := h.error ξ Z (a := b + 1) (b := b + i) (K := 2 * b + 2 + d) (U := U) (V := V) (u := (u ·)) (w := fun s => w s / if s = 0 then 4 else 1)
    (by omega) q0 le (by positivity) (by positivity) (fun s l => by have := (W s l).1; positivity) fun s l => by
      --> i : ℕ;  l✝ : i ≤ d;  s : ℕ;  l : s ≤ max (b + 1) (b + i)
      --> ⊢ ↑U * ↑V ≤ (↑(w s) / if s = 0 then 4 else 1) * ↑(u (b + 1 + (b + i) - s))
      rw [div_mul_eq_mul_div, le_div_iff₀' (by positivity), ← Nat.cast_mul]
      --> ⊢ (if s = 0 then 4 else 1) * ↑(U * V) ≤ ↑(w s) * ↑(u (b + 1 + (b + i) - s))
      exact (((W s (by omega)).2 (b + 1 + (b + i) - s) (by omega)).resolve_left (by omega)).resolve_left (by omega)
  --> e : ∀ i ≤ d, |ξ ᵥ* T ^ (b + 1 + (b + i)) ᵥ* G ⬝ᵥ ξ - Z (b + 1) ᵥ* G ⬝ᵥ Z (b + i)| ≤ c * ((ρ ^ (b + 1 + (b + i)) * ∑ s ∈ range (2 * b + 2 + d), (1 / (q ^ s * (↑(w s) / if s = 0 then 4 else 1))) ^ 2 + 2 / ↑V ^ 2) * ∑ s ∈ range (2 * b + 2 + d), ((↑(w s) / if s = 0 then 4 else 1) * N (slip T ξ Z s)) ^ 2 + (∑ s ∈ range (2 * b + 2 + d), (↑(u s) * N (Z s)) ^ 2) / (2 * ↑U ^ 2))
  have k (s) : (w s / if s = 0 then 4 else 1) * N (slip T ξ Z s) ≤ w s * N (defect T ξ Z s) := by
    obtain _ | s := s
    --> ⊢ (↑(w 0) / if 0 = 0 then 4 else 1) * N (slip T ξ Z 0) ≤ ↑(w 0) * N (defect T ξ Z 0)
    · grw [slip, map_sub_rev, h.fixed, geom, abs_of_pos (sub_pos.2 h.lt), lt]
      --> ⊢ (↑(w 0) / if 0 = 0 then 4 else 1) * ((1 - 3 / 4)⁻¹ * N ((Z 0 - ξ) ᵥ* T - (Z 0 - ξ))) ≤ ↑(w 0) * N (defect T ξ Z 0)
      norm_num [defect, sub_vecMul, sub_sub_sub_comm _ (Z 0), ← mul_assoc]
    --> ⊢ (↑(w (s + 1)) / if s + 1 = 0 then 4 else 1) * N (slip T ξ Z (s + 1)) ≤ ↑(w (s + 1)) * N (defect T ξ Z (s + 1))
    · simp [slip, defect]
  rw [← le_div_iff₀' (by positivity)] at sum
  --> sum : ∑ s ∈ range (2 * b + 2 + d), ((if s = 0 then 4 else 1) / (q ^ s * ↑(w s))) ^ 2 ≤ 1 / ↑A
  simp only [← mul_div_assoc (q ^ _), one_div_div] at e
  --> e : ∀ i ≤ d, … ≤ c * ((ρ ^ (b + 1 + (b + i)) * ∑ x ∈ range (2 * b + 2 + d), ((if x = 0 then 4 else 1) / (q ^ x * ↑(w x))) ^ 2 + 2 / ↑V ^ 2) * … + …)
  have e0 := e 0 d.zero_le
  --> e0 : |ξ ᵥ* T ^ (b + 1 + (b + 0)) ᵥ* G ⬝ᵥ ξ - Z (b + 1) ᵥ* G ⬝ᵥ Z (b + 0)| ≤ c * ((ρ ^ (b + 1 + (b + 0)) * ∑ x ∈ range (2 * b + 2 + d), ((if x = 0 then 4 else 1) / (q ^ x * ↑(w x))) ^ 2 + 2 / ↑V ^ 2) * ∑ s ∈ range (2 * b + 2 + d), ((↑(w s) / if s = 0 then 4 else 1) * N (slip T ξ Z s)) ^ 2 + (∑ s ∈ range (2 * b + 2 + d), (↑(u s) * N (Z s)) ^ 2) / (2 * ↑U ^ 2))
  rw [add_zero] at e0
  --> e0 : |ξ ᵥ* T ^ (b + 1 + b) ᵥ* G ⬝ᵥ ξ - Z (b + 1) ᵥ* G ⬝ᵥ Z b| ≤ c * ((ρ ^ (b + 1 + b) * … + 2 / ↑V ^ 2) * … + …)
  grw [dotProduct_sub, sub_sub_sub_comm, abs_sub, show 2 * b + 1 = b + 1 + b by omega, add_assoc _ b d, e d le_rfl, e0, sum]
  repeat grw [k]
  exact le_of_eq (by ring)

end Shrinks

end
end R

end

section -- R.Lateral



/-! The energy of a chain that can be turned round and contracts the odd states, from approximate fixed points and transients. -/
namespace R
open Matrix Finset CategoryTheory
noncomputable section
variable {X Y : Obj} {C : X ⟶ X} {Θ : Mat X.ι X.ι} {G : Mat X.ι Y.ι} {c ρ : ℝ}

namespace Obj
variable (X)

def fn (f : ℤ → ℝ) : Mat X.ι X.ι := diagonal fun i => f (X.q i)
def zero := X.fn (if · = 0 then 1 else 0)
def S₀ := X.zero * X.S
def D := X.d true + X.d false

theorem Sq : Hg X.q X.q 0 X.S := (X.deg _).mul (X.deg _) rfl
@[simp] theorem FT : X.Fᵀ = X.F := diagonal_transpose _
theorem zeroT : X.zeroᵀ = X.zero := diagonal_transpose _

end Obj

theorem Hg.fn {e} (a : Hg X.q Y.q e G) (f) : G * Y.fn f = X.fn (f <| · + e) * G := by
  ext i j
  --> i : X.ι;  j : Y.ι  ⊢ (G * Y.fn f) i j = ((X.fn fun x => f (x + e)) * G) i j
  by_cases h : G i j = 0 <;> simp [Obj.fn, a i j, h, mul_comm]

theorem Hg.zero (a : Hg X.q Y.q 0 G) : G * Y.zero = X.zero * G := by simp only [Obj.zero, a.fn, add_zero]

theorem Hg.lands {e} (a : Hg X.q Y.q e G) (f) : X.zero * G * Y.fn f = f e • (X.zero * G) := by
  rw [Matrix.mul_assoc, a.fn]
  --> ⊢ X.zero * ((X.fn fun x => f (x + e)) * G) = f e • (X.zero * G)
  ext
  --> i✝ : X.ι;  j✝ : Y.ι  ⊢ (X.zero * ((X.fn fun x => f (x + e)) * G)) i✝ j✝ = (f e • (X.zero * G)) i✝ j✝
  simp +contextual [Obj.zero, Obj.fn]

theorem Hg.fn_le (a : Hg X.q Y.q 0 G) {f} (h : ∀ n, f n * f n ≤ 1) (x) : nm (x ᵥ* X.fn f ᵥ* G) ≤ nm (x ᵥ* G) := by
  rw [vecMul_vecMul, ← show G * Y.fn f = X.fn f * G by simp [a.fn], ← vecMul_vecMul]
  --> ⊢ nm (x ᵥ* G ᵥ* Y.fn f) ≤ nm (x ᵥ* G)
  exact Real.sqrt_le_sqrt (sum_le_sum fun i _ => by
    --> i : Y.ι;  x✝ : i ∈ univ  ⊢ (x ᵥ* G ᵥ* Y.fn f) i * (x ᵥ* G ᵥ* Y.fn f) i ≤ (x ᵥ* G) i * (x ᵥ* G) i
    rw [Obj.fn, vecMul_diagonal, mul_mul_mul_comm]; /-> ⊢ (x ᵥ* G) i * (x ᵥ* G) i * (f (Y.q i) * f (Y.q i)) ≤ (x ᵥ* G) i * (x ᵥ* G) i -/ exact mul_le_of_le_one_right (mul_self_nonneg _) (h _))

theorem Hom.hS₀ (C : X ⟶ X) : C.m * X.S₀ = X.S₀ * C.m := Commute.mul_right C.hq.zero C.hS.symm
theorem Hom.hD (C : X ⟶ X) : C.m * (X.zero * X.D) = X.zero * X.D * C.m := Commute.mul_right C.hq.zero (.add_right (C.hd _).symm (C.hd _).symm)

theorem Obj.lands (f) : X.zero * X.D * X.fn f = X.zero * (f 1 • X.d true + f (-1) • X.d false) := by
  simp [D, mul_add, add_mul, (X.deg _).lands, dir]

theorem Obj.odd {A B : Mat X.ι X.ι} (h : (1 - X.F) * A = (1 - X.F) * B) (s) : X.zero * X.d s * A = X.zero * X.d s * B := by
  have : X.zero * X.d s * (1 - X.F) = (2 : ℝ) • (X.zero * X.d s) := by
    rw [mul_sub, show _ * X.F = _ from (X.deg s).lands _]
    --> ⊢ X.zero * X.d s * 1 - (-1) ^ dir s • (X.zero * X.d s) = 2 • (X.zero * X.d s)
    cases s <;> simp [dir, two_smul]
  simpa [← mul_assoc, this] using congr(X.zero * X.d s * $h)

structure Turn (C : X ⟶ X) (Θ : Mat X.ι X.ι) : Prop where
  S : X.S * Θ = Θ * X.Sᵀ
  T : C.m * Θ = Θ * C.mᵀ
  d : ∃ a b : ℝ, a * a = 1 ∧ b * b = 1 ∧ (a • X.d true + b • X.d false) * Θ * X.Dᵀ = ((2 : ℕ) : ℝ) • (X.F * X.S * Θ)

structure Contr (C : X ⟶ X) (Θ : Mat X.ι X.ι) (G : Mat X.ι Y.ι) (c ρ : ℝ) : Prop where
  q : Hg X.q Y.q 0 G
  thru : ∃ H : Mat Y.ι X.ι, Op (H * G) ρ ∧ (1 - X.F) * C.m = (1 - X.F) * (G * H)
  form : ∃ O : Mat Y.ι Y.ι, Op O c ∧ (1 - X.F) * (C.m * Θ) = (1 - X.F) * (G * O * Gᵀ)

theorem Op.transpose {ι κ} [Fintype ι] [Fintype κ] {A : Mat ι κ} (h : Op A c) : Op Aᵀ c := ⟨h.pos, fun x => by
  --> ⊢ nm (x ᵥ* Aᵀ) ≤ nm x * c
  have := (le_abs_self _).trans (abs_dot x (x ᵥ* Aᵀ ᵥ* A))
  --> this : x ⬝ᵥ x ᵥ* Aᵀ ᵥ* A ≤ nm x * nm (x ᵥ* Aᵀ ᵥ* A)
  grw [h.le, dot_vecMul, ← nm_sq] at this
  --> this : nm (x ᵥ* Aᵀ) ^ 2 ≤ nm x * (nm (x ᵥ* Aᵀ) * c)
  nlinarith only [this, mul_nonneg (Real.sqrt_nonneg (x ⬝ᵥ x)) h.pos]⟩

theorem Contr.of_halves {m : Mat X.ι Y.ι} {W O Φ : Mat Y.ι Y.ι} {N O' Θ' : Mat X.ι X.ι} {a c'} (q : Hg X.q Y.q 0 G) (mq : Hg X.q Y.q 0 m) (g : m * W = G)
    (i : Θ * Θ' = 1) (p : Θ * X.F = X.F * Θ) (t : C.m * Θ = m * Φ * mᵀ) (e : (1 - Y.F) * Φ = (1 - Y.F) * (W * O * Wᵀ))
    (e' : (1 - X.F) * Θ' = (1 - X.F) * (Nᵀ * O' * N)) (o : Op O c) (o' : Op O' c') (n : Op (N * G) a) (le : c * a * c' * a ≤ ρ) : Contr C Θ G c ρ := by
  have f : (1 - X.F) * m = m * (1 - Y.F) := by simp [Matrix.sub_mul, Matrix.mul_sub, Obj.F, mq.twist]
  replace t : (1 - X.F) * (C.m * Θ) = (1 - X.F) * (G * O * Gᵀ) := by simpa only [t, ← g, transpose_mul, ← Matrix.mul_assoc, f] using congr(m * $e * mᵀ)
  refine ⟨q, ⟨O * (N * G)ᵀ * O' * N, Matrix.mul_assoc _ N G ▸ (((o.mul n.transpose).mul o').mul n).mono le, ?_⟩, O, o, t⟩
  --> ⊢ (1 - X.F) * C.m = (1 - X.F) * (G * (O * (N * G)ᵀ * O' * N))
  have k := (Commute.one_right _).sub_right (Commute.mul_left C.hF.symm p)
  --> k : Commute (C.m * Θ) (1 - X.F)
  replace e' := congr(C.m * Θ * $e')
  --> e' : C.m * Θ * ((1 - X.F) * Θ') = C.m * Θ * ((1 - X.F) * (Nᵀ * O' * N))
  rw [k.left_comm, k.left_comm, mul_assoc, i, mul_one, ← mul_assoc, t] at e'
  --> e' : (1 - X.F) * C.m = (1 - X.F) * (G * O * Gᵀ) * (Nᵀ * O' * N)
  simp only [e', transpose_mul, Matrix.mul_assoc]

/-- `P` removes some states that lead to no others, and `Q` is its adjoint. -/
structure Prunes (C : X ⟶ X) (Θ P Q : Mat X.ι X.ι) : Prop where
  q : Hg X.q X.q 0 P ∧ Hg X.q X.q 0 Q
  S : P * X.S = X.S * P ∧ Q * X.S = X.S * Q
  adj : P * Θ = Θ * Qᵀ ∧ Q * Θ = Θ * Pᵀ
  T : P * C.m * P = C.m * P ∧ Q * C.m * Q = Q * C.m
  comm : P * Q = Q * P

/-- The pairing of exact vectors, in terms of their potentials. -/
def pairing (Θ : Mat X.ι X.ι) := X.S₀ * Θ * X.zero

theorem pairing_adj {P Q} (p : Hg X.q X.q 0 P) (q : Hg X.q X.q 0 Q) (s : P * X.S = X.S * P) (h : P * Θ = Θ * Qᵀ) :
    pairing Θ * Qᵀ = P * pairing Θ := ((SemiconjBy.mul_left p.zero.symm s.symm).mul_left h.symm).mul_left q.transpose.zero.symm

theorem Prunes.eq {P Q} (p : Prunes C Θ P Q) (x) (n : ℕ) :
    x ᵥ* Q ᵥ* C.m ^ n ᵥ* pairing Θ ⬝ᵥ x ᵥ* Q = x ᵥ* Q ᵥ* P ᵥ* C.m ^ n ᵥ* pairing Θ ⬝ᵥ x ᵥ* Q ᵥ* P ∨ n = 0 := by
  obtain _ | n := n
  --> ⊢ x ᵥ* Q ᵥ* C.m ^ 0 ᵥ* pairing Θ ⬝ᵥ x ᵥ* Q = x ᵥ* Q ᵥ* P ᵥ* C.m ^ 0 ᵥ* pairing Θ ⬝ᵥ x ᵥ* Q ᵥ* P ∨ 0 = 0
  · simp
  --> ⊢ x ᵥ* Q ᵥ* C.m ^ (n + 1) ᵥ* pairing Θ ⬝ᵥ x ᵥ* Q = x ᵥ* Q ᵥ* P ᵥ* C.m ^ (n + 1) ᵥ* pairing Θ ⬝ᵥ x ᵥ* Q ᵥ* P ∨ n + 1 = 0
  have a : P * C.m ^ (n + 1) * P = C.m ^ (n + 1) * P ∧ Q * C.m ^ (n + 1) * Q = Q * C.m ^ (n + 1) := by
    induction n with
    --> ⊢ P * C.m ^ (0 + 1) * P = C.m ^ (0 + 1) * P ∧ Q * C.m ^ (0 + 1) * Q = Q * C.m ^ (0 + 1)
    | zero => simpa using p.T
    | succ n ih =>
      --> ih : P * C.m ^ (n + 1) * P = C.m ^ (n + 1) * P ∧ Q * C.m ^ (n + 1) * Q = Q * C.m ^ (n + 1)
      --> ⊢ P * C.m ^ (n + 1 + 1) * P = C.m ^ (n + 1 + 1) * P ∧ Q * C.m ^ (n + 1 + 1) * Q = Q * C.m ^ (n + 1 + 1)
      constructor
      --> ⊢ P * C.m ^ (n + 1 + 1) * P = C.m ^ (n + 1 + 1) * P
      · rw [pow_succ, mul_assoc, mul_assoc, ← p.T.1]; /-> ⊢ P * (C.m ^ (n + 1) * (P * C.m * P)) = C.m ^ (n + 1) * (P * C.m * P) -/ simp only [← mul_assoc, ih]
      --> ⊢ Q * C.m ^ (n + 1 + 1) * Q = Q * C.m ^ (n + 1 + 1)
      · rw [pow_succ', ← mul_assoc, ← p.T.2]; /-> ⊢ Q * C.m * Q * C.m ^ (n + 1) * Q = Q * C.m * Q * C.m ^ (n + 1) -/ simpa only [mul_assoc] using congr(Q * C.m * $(ih.2))
  simp only [dot_vecMul, vecMul_vecMul _ (pairing Θ), pairing_adj p.q.1 p.q.2 p.S.1 p.adj.1, pairing_adj p.q.2 p.q.1 p.S.2 p.adj.2, ← vecMul_vecMul _ _ (pairing Θ)]
  --> ⊢ x ᵥ* Q ᵥ* C.m ^ (n + 1) ᵥ* P ᵥ* pairing Θ ⬝ᵥ x = x ᵥ* Q ᵥ* P ᵥ* C.m ^ (n + 1) ᵥ* Q ᵥ* P ᵥ* pairing Θ ⬝ᵥ x ∨ n + 1 = 0
  refine .inl (congrArg (· ᵥ* _ ⬝ᵥ x) ?_)
  --> ⊢ x ᵥ* Q ᵥ* C.m ^ (n + 1) ᵥ* P = x ᵥ* Q ᵥ* P ᵥ* C.m ^ (n + 1) ᵥ* Q ᵥ* P
  rw [vecMul_vecMul x, ← a.2, vecMul_vecMul _ Q P, ← p.comm]
  --> ⊢ x ᵥ* (Q * C.m ^ (n + 1) * Q) ᵥ* P = x ᵥ* Q ᵥ* P ᵥ* C.m ^ (n + 1) ᵥ* (P * Q)
  simpa [mul_assoc, p.comm] using congr(x ᵥ* (Q * $(a.1.symm) * Q))

namespace Turn
variable (t : Turn C Θ) (h : Contr C Θ G c ρ) (ρ0 : 0 < ρ) (ρ1 : ρ < 1)
include t

theorem right : pairing Θ = X.zero * Θ * X.S₀ᵀ := by simp only [pairing, Obj.S₀, transpose_mul, X.zeroT, mul_assoc, t.S]

theorem exact (a) : Θ *ᵥ (a ᵥ* X.S₀) = X.S *ᵥ Θ *ᵥ X.zero *ᵥ a := by simp [← mulVec_transpose, Obj.S₀, X.zeroT, ← mul_assoc, t.S]

theorem congr {x y x' y'} (a : x ᵥ* X.S₀ = x' ᵥ* X.S₀) (b : y ᵥ* X.S₀ = y' ᵥ* X.S₀) : x ᵥ* pairing Θ ⬝ᵥ y = x' ᵥ* pairing Θ ⬝ᵥ y' := by
  rw [t.right, dot_gram, b, ← dot_gram, ← t.right]
  --> ⊢ x ᵥ* pairing Θ ⬝ᵥ y' = x' ᵥ* pairing Θ ⬝ᵥ y'
  simp only [pairing, ← vecMul_vecMul, a]

theorem gain (s : Split X) {φ μ a} (k : Cost C φ) (v : Θ *ᵥ X.v = X.w + X.S *ᵥ μ) (f : (X.v + a ᵥ* X.S₀) ᵥ* C.m = X.v + a ᵥ* X.S₀) {x ξ} (e : x = X.v + a ᵥ* X.S₀ + ξ ᵥ* X.S₀) (n : ℕ) :
    x ᵥ* C.m ^ n ⬝ᵥ φ + (x ᵥ* C.m ^ (n + 1) - x ᵥ* C.m ^ n) ᵥ* s.K ⬝ᵥ (C.m *ᵥ Θ *ᵥ x - X.w) =
      (X.v + a ᵥ* X.S₀) ⬝ᵥ φ + (ξ ᵥ* C.m ^ (n + 1) - ξ ᵥ* C.m ^ n) ᵥ* (C.m * pairing Θ) ⬝ᵥ ξ := by
  have p (n : ℕ) : x ᵥ* C.m ^ n = X.v + a ᵥ* X.S₀ + ξ ᵥ* C.m ^ n ᵥ* X.S₀ := by
    induction n with
    --> ⊢ x ᵥ* C.m ^ 0 = X.v + a ᵥ* X.S₀ + ξ ᵥ* C.m ^ 0 ᵥ* X.S₀
    | zero => simpa
    --> ih : x ᵥ* C.m ^ n = X.v + a ᵥ* X.S₀ + ξ ᵥ* C.m ^ n ᵥ* X.S₀
    --> ⊢ x ᵥ* C.m ^ (n + 1) = X.v + a ᵥ* X.S₀ + ξ ᵥ* C.m ^ (n + 1) ᵥ* X.S₀
    | succ n ih => rw [pow_succ, ← vecMul_vecMul, ih, add_vecMul, f]; /-> ⊢ X.v + a ᵥ* X.S₀ + ξ ᵥ* C.m ^ n ᵥ* X.S₀ ᵥ* C.m = X.v + a ᵥ* X.S₀ + ξ ᵥ* (C.m ^ n * C.m) ᵥ* X.S₀ -/ simp [mul_assoc, C.hS₀]
  have u (a b) : a ᵥ* X.S₀ ᵥ* s.K ⬝ᵥ X.S *ᵥ b = a ᵥ* X.S₀ ⬝ᵥ b := by simp only [dotProduct_mulVec, vecMul_vecMul, Obj.S₀, mul_assoc X.zero, s.SKS]
  have y : C.m *ᵥ Θ *ᵥ x = X.w + X.S *ᵥ (μ + Θ *ᵥ X.zero *ᵥ (a + ξ ᵥ* C.m)) := by
    rw [mulVec_mulVec, t.T, ← mulVec_vecMul, ← pow_one C.m, p, add_assoc, ← add_vecMul, mulVec_add, t.exact, v, add_assoc, ← mulVec_add]
  replace f := congr(Θ *ᵥ $f)
  --> f : Θ *ᵥ (X.v + a ᵥ* X.S₀) ᵥ* C.m = Θ *ᵥ (X.v + a ᵥ* X.S₀)
  rw [mulVec_vecMul, ← t.T, ← mulVec_mulVec, mulVec_add, mulVec_add, v, mulVec_add, k.w, t.exact] at f
  --> f : X.w + X.S *ᵥ φ + C.m *ᵥ X.S *ᵥ μ + C.m *ᵥ X.S *ᵥ Θ *ᵥ X.zero *ᵥ a = X.w + X.S *ᵥ μ + X.S *ᵥ Θ *ᵥ X.zero *ᵥ a
  replace f := congr(ξ ᵥ* C.m ^ n ᵥ* X.zero ⬝ᵥ $f)
  --> f : ξ ᵥ* C.m ^ n ᵥ* X.zero ⬝ᵥ (X.w + X.S *ᵥ φ + C.m *ᵥ X.S *ᵥ μ + C.m *ᵥ X.S *ᵥ Θ *ᵥ X.zero *ᵥ a) = ξ ᵥ* C.m ^ n ᵥ* X.zero ⬝ᵥ (X.w + X.S *ᵥ μ + X.S *ᵥ Θ *ᵥ X.zero *ᵥ a)
  rw [y, p, p, add_sub_add_left_eq_sub, add_sub_cancel_left, ← sub_vecMul, u, ← pairing_adj C.hq C.hq C.hS.symm t.T, dot_gram]
  --> ⊢ (X.v + a ᵥ* X.S₀ + ξ ᵥ* C.m ^ n ᵥ* X.S₀) ⬝ᵥ φ + (ξ ᵥ* C.m ^ (n + 1) - ξ ᵥ* C.m ^ n) ᵥ* X.S₀ ⬝ᵥ (μ + Θ *ᵥ X.zero *ᵥ (a + ξ ᵥ* C.m)) = (X.v + a ᵥ* X.S₀) ⬝ᵥ φ + (ξ ᵥ* C.m ^ (n + 1) - ξ ᵥ* C.m ^ n) ᵥ* pairing Θ ⬝ᵥ ξ ᵥ* C.m
  simp [dotProduct_mulVec, pairing, Obj.S₀, sub_vecMul, pow_succ, ← mul_assoc, Commute.right_comm C.hq.zero] at f ⊢
  --> f : ξ ᵥ* (C.m ^ n * X.zero) ⬝ᵥ X.w + ξ ᵥ* (C.m ^ n * X.zero * X.S) ⬝ᵥ φ + ξ ᵥ* (C.m ^ n * X.zero * C.m * X.S) ⬝ᵥ μ + ξ ᵥ* (C.m ^ n * X.zero * C.m * X.S * Θ * X.zero) ⬝ᵥ a = ξ ᵥ* (C.m ^ n * X.zero) ⬝ᵥ X.w + ξ ᵥ* (C.m ^ n * X.zero * X.S) ⬝ᵥ μ + ξ ᵥ* (C.m ^ n * X.zero * X.S * Θ * X.zero) ⬝ᵥ a
  --> ⊢ (long)
  linarith

include h

theorem form (x y) : |x ᵥ* C.m ᵥ* pairing Θ ⬝ᵥ y| ≤ c / 2 * nm (y ᵥ* (X.zero * X.D * G)) * nm (x ᵥ* (X.zero * X.D * G)) := by
  obtain ⟨q, -, O, o, p⟩ := h
  --> q : Hg X.q Y.q 0 G;  O : Mat Y.ι Y.ι;  o : Op O c
  --> p : (1 - X.F) * (C.m * Θ) = (1 - X.F) * (G * O * Gᵀ)
  obtain ⟨a, b, a1, b1, d⟩ := t.d
  --> a b : ℝ;  a1 : a * a = 1;  b1 : b * b = 1
  --> d : (a • X.d true + b • X.d false) * Θ * X.Dᵀ = ↑2 • (X.F * X.S * Θ)
  have e : X.zero * X.D * X.fn (if · = 1 then a else b) * (G * O * Gᵀ) = C.m * X.zero * ((a • X.d true + b • X.d false) * Θ) := by
    simp [X.lands, mul_add, add_mul, ← X.odd p]
    --> ⊢ a • (X.zero * X.d true * (C.m * Θ)) + b • (X.zero * X.d false * (C.m * Θ)) = a • (C.m * X.zero * (X.d true * Θ)) + b • (C.m * X.zero * (X.d false * Θ))
    simp only [← mul_assoc, C.hq.zero, Commute.right_comm (C.hd _)]
  have f : C.m * X.zero * X.F = C.m * X.zero := by simpa [mul_assoc] using! congr(C.m * $(Hg.one.lands (X := X) ((-1) ^ ·)))
  replace e := congr(x ᵥ* $e ⬝ᵥ y ᵥ* (X.zero * X.D))
  --> e : x ᵥ* (… * (G * O * Gᵀ)) ⬝ᵥ y ᵥ* (X.zero * X.D) = x ᵥ* (C.m * X.zero * …) ⬝ᵥ y ᵥ* (X.zero * X.D)
  conv_rhs at e => rw [dot_vecMul, transpose_mul, ← vecMul_vecMul _ X.Dᵀ, vecMul_vecMul x, mul_assoc, d]
  --> e : … = x ᵥ* (C.m * X.zero * ↑2 • (X.F * X.S * Θ)) ᵥ* X.zeroᵀ ⬝ᵥ y
  rw [← vecMul_vecMul, dot_gram, ← vecMul_vecMul, ← vecMul_vecMul x] at e
  --> e : (x ᵥ* (X.zero * X.D) ᵥ* …) ᵥ* G ᵥ* O ⬝ᵥ y ᵥ* (X.zero * X.D) ᵥ* G = …
  replace e := e ▸ abs_dot _ _
  --> e : |…| ≤ nm ((x ᵥ* (X.zero * X.D) ᵥ* X.fn fun x => if x = 1 then a else b) ᵥ* G ᵥ* O) * nm (y ᵥ* (X.zero * X.D) ᵥ* G)
  have := o.pos
  --> this : 0 ≤ c
  grw [o.le, q.fn_le (by grind)] at e
  --> e : … ≤ nm (x ᵥ* (X.zero * X.D) ᵥ* G) * c * nm (y ᵥ* (X.zero * X.D) ᵥ* G)
  simp [vecMul_smul, smul_vecMul, ← mul_assoc, f, X.zeroT] at e
  --> e : 2 * |x ᵥ* (C.m * X.zero * X.S * Θ * X.zero) ⬝ᵥ y| ≤ nm (x ᵥ* (X.zero * X.D * G)) * c * nm (y ᵥ* (X.zero * X.D * G))
  simp only [pairing, Obj.S₀, vecMul_vecMul, ← mul_assoc]
  --> ⊢ |x ᵥ* (C.m * X.zero * X.S * Θ * X.zero) ⬝ᵥ y| ≤ …
  linarith only [e]

include ρ0 ρ1

theorem shrinks : ∃ N, Shrinks C.m (C.m * pairing Θ) N (c / 2) ρ ∧ (∀ x y, y ᵥ* X.S₀ = x ᵥ* X.S₀ → N x ≤ nm (y ᵥ* (X.zero * X.D * G))) ∧
    ∀ x, x ᵥ* C.m ᵥ* X.S₀ = x ᵥ* X.S₀ → x ᵥ* X.S₀ = 0 := by
  obtain ⟨N, e⟩ := least_norm X.S₀ (X.zero * X.D * G)
  --> N : Seminorm ℝ (X.ι → ℝ)
  --> e : ∀ (x : X.ι → ℝ) (c : ℝ), c ≤ N x ↔ ∀ (y : X.ι → ℝ), y ᵥ* X.S₀ = x ᵥ* X.S₀ → c ≤ nm (y ᵥ* (X.zero * X.D * G))
  obtain ⟨H, o, p⟩ := h.thru
  --> H : Mat Y.ι X.ι;  o : Op (H * G) ρ;  p : (1 - X.F) * C.m = (1 - X.F) * (G * H)
  have := h.form.choose_spec.1.pos
  --> this : 0 ≤ c
  have le (x) := (e x _).1 le_rfl
  --> le : ∀ (x y : X.ι → ℝ), y ᵥ* X.S₀ = x ᵥ* X.S₀ → N x ≤ nm (y ᵥ* (X.zero * X.D * G))
  have ge {x a b} (p : 0 ≤ b) (k : ∀ y, y ᵥ* X.S₀ = x ᵥ* X.S₀ → a ≤ b * nm (y ᵥ* (X.zero * X.D * G))) : a ≤ b * N x := by
    obtain rfl | p := p.eq_or_lt
    --> p : 0 ≤ 0;  k : ∀ (y : X.ι → ℝ), y ᵥ* X.S₀ = x ᵥ* X.S₀ → a ≤ 0 * nm (y ᵥ* (X.zero * X.D * G))
    --> ⊢ a ≤ 0 * N x
    · simpa using k x rfl
    --> p : 0 < b
    · simpa only [← div_le_iff₀' p, e] using k
  have next {x y} (k : y ᵥ* X.S₀ = x ᵥ* X.S₀) : y ᵥ* C.m ᵥ* X.S₀ = x ᵥ* C.m ᵥ* X.S₀ := by simpa [C.hS₀] using congr($k ᵥ* C.m)
  replace p : C.m * (X.zero * X.D) = X.zero * X.D * G * H := by rw [C.hD, Matrix.mul_assoc _ G]; /-> ⊢ X.zero * X.D * C.m = X.zero * X.D * (G * H) -/ simp only [Obj.D, mul_add, add_mul, X.odd p]
  have step {x z} (l : x ᵥ* C.m ᵥ* X.S₀ = z ᵥ* X.S₀) : N z ≤ ρ * N x := ge ρ0.le fun y k => by
    --> x z : X.ι → ℝ;  l : x ᵥ* C.m ᵥ* X.S₀ = z ᵥ* X.S₀;  y : X.ι → ℝ;  k : y ᵥ* X.S₀ = x ᵥ* X.S₀
    --> ⊢ N z ≤ ρ * nm (y ᵥ* (X.zero * X.D * G))
    grw [le _ _ ((next k).trans l), mul_comm ρ, ← o.le, vecMul_vecMul, ← Matrix.mul_assoc, p]
    --> ⊢ nm (y ᵥ* (X.zero * X.D * G * H * G)) ≤ nm (y ᵥ* (X.zero * X.D * G) ᵥ* (H * G))
    simp [Matrix.mul_assoc]
  refine ⟨N, ⟨by rw [mul_assoc, pairing_adj C.hq C.hq C.hS.symm t.T], fun _ => step rfl, fun x y => ?_, by positivity, ρ0, ρ1⟩, le, fun x k => ?_⟩
  --> x y : X.ι → ℝ  ⊢ |x ᵥ* (C.m * pairing Θ) ⬝ᵥ y| ≤ c / 2 * (N x * N y)
  · refine (ge (by positivity) fun y k => (ge (by positivity) fun x l => ?_).trans_eq (mul_right_comm ..)).trans_eq (mul_assoc ..)
    --> k : y ᵥ* X.S₀ = y✝ ᵥ* X.S₀;  l : x ᵥ* X.S₀ = x✝ ᵥ* X.S₀
    --> ⊢ |x✝ ᵥ* (C.m * pairing Θ) ⬝ᵥ y✝| ≤ c / 2 * nm (y ᵥ* (X.zero * X.D * G)) * nm (x ᵥ* (X.zero * X.D * G))
    exact vecMul_vecMul _ C.m _ ▸ t.congr (next l) k ▸ t.form h x y
  --> x : X.ι → ℝ;  k : x ᵥ* C.m ᵥ* X.S₀ = x ᵥ* X.S₀
  have z : N x = 0 := (apply_nonneg N x).antisymm' (by nlinarith only [step k, ρ1])
  refine dotProduct_eq_zero _ fun v => abs_nonpos_iff.1 ((ge (x := x) (b := nm ((H * X.d false) *ᵥ v)) (by simp) fun y l => ?_).trans (by simp [z]))
  --> v y : X.ι → ℝ;  l : y ᵥ* X.S₀ = x ᵥ* X.S₀
  --> ⊢ |x ᵥ* X.S₀ ⬝ᵥ v| ≤ nm ((H * X.d false) *ᵥ v) * nm (y ᵥ* (X.zero * X.D * G))
  grw [mul_comm, ← abs_dot, dotProduct_mulVec, vecMul_vecMul, ← Matrix.mul_assoc, ← p, ← k, ← next l]
  --> ⊢ |y ᵥ* C.m ᵥ* X.S₀ ⬝ᵥ v| ≤ |y ᵥ* (C.m * (X.zero * X.D) * X.d false) ⬝ᵥ v|
  simp [Obj.S₀, Obj.S, Obj.D, mul_assoc, add_mul]

theorem solve (x) : ∃ y, (y ᵥ* C.m - y) ᵥ* X.S₀ = x ᵥ* X.S₀ := by
  obtain ⟨-, -, -, i⟩ := t.shrinks h ρ0 ρ1
  --> i : ∀ (x : X.ι → ℝ), x ᵥ* C.m ᵥ* X.S₀ = x ᵥ* X.S₀ → x ᵥ* X.S₀ = 0
  let f := X.S₀.vecMulLinear
  let g := f ∘ₗ (C.m.vecMulLinear - 1)
  have k : g.ker = f.ker := Submodule.ext fun x => show (x ᵥ* C.m - x) ᵥ* X.S₀ = 0 ↔ x ᵥ* X.S₀ = 0 from
    ⟨fun e => i x (by rwa [sub_vecMul, sub_eq_zero] at e), fun e => by rw [sub_vecMul, vecMul_vecMul, C.hS₀, ← vecMul_vecMul, e]; /-> e : x ᵥ* X.S₀ = 0  ⊢ 0 ᵥ* C.m - 0 = 0 -/ simp⟩
  have := g.finrank_range_add_finrank_ker.trans f.finrank_range_add_finrank_ker.symm
  --> this : Module.finrank ℝ ↥g.range + Module.finrank ℝ ↥g.ker = Module.finrank ℝ ↥f.range + Module.finrank ℝ ↥f.ker
  exact (Submodule.eq_of_le_of_finrank_eq (LinearMap.range_comp_le_range ..) (add_right_cancel (k ▸ this))).ge ⟨x, rfl⟩

end Turn

theorem Exact.zero {x} (e : Exact X.S x) (q : Ch X.q 0 x) : Exact X.S₀ x := e.imp fun a e => by
  --> ⊢ x = a ᵥ* X.S₀
  rw [Obj.S₀, ← X.Sq.zero, ← vecMul_vecMul, ← e]
  --> ⊢ x = x ᵥ* X.zero
  exact q.sector.symm.trans (by ext; /-> x✝ : X.ι  ⊢ sector X.q 0 x x✝ = (x ᵥ* X.zero) x✝ -/ simp [sector, Obj.zero, Obj.fn, vecMul_diagonal])

theorem Hom.exact (x : Y ⟶ X) : Exact X.S₀ (x.ket - X.v) := .zero (x.hv.imp fun _ => sub_eq_of_eq_add') (x.ket_q.sub X.vq)

/-- The odd part of `k` gives both potentials. -/
theorem Split.odd (a : Split X) (q : Hg X.q Y.q 0 G) {k} (e : k - X.F * k * X.F = ((2 : ℕ) : ℝ) • (a.K * X.D - X.D * a.K)) (x) :
    ∃ y, y ᵥ* X.S₀ = x ᵥ* X.S₀ ∧ nm (y ᵥ* (X.zero * X.D * G)) ≤ nm (x ᵥ* X.S₀ ᵥ* k ᵥ* G) := by
  have p : X.S₀ * a.K * X.zero = X.S₀ * a.K := by simpa [← mul_assoc] using! (X.Sq.mul a.Kq rfl).lands (if · = 0 then 1 else 0)
  have f : X.S₀ * X.F = X.S₀ := by simpa using! X.Sq.lands ((-1) ^ ·)
  have d : X.S₀ * X.D = 0 := by simp [Obj.S₀, Obj.D, mul_add, mul_assoc]
  refine ⟨x ᵥ* X.S₀ ᵥ* a.K, ?_, le_of_eq_of_le ?_ (q.fn_le (f := fun n => 2⁻¹ * (1 - (-1) ^ n)) (fun n => ?_) _)⟩
  --> ⊢ x ᵥ* X.S₀ ᵥ* a.K ᵥ* X.S₀ = x ᵥ* X.S₀
  · nth_rw 2 [Obj.S₀]
    --> ⊢ x ᵥ* X.S₀ ᵥ* a.K ᵥ* (X.zero * X.S) = x ᵥ* X.S₀
    simp only [vecMul_vecMul, ← mul_assoc, p]
    --> ⊢ x ᵥ* (X.S₀ * a.K * X.S) = x ᵥ* X.S₀
    simp only [Obj.S₀, mul_assoc X.zero, a.SKS]
  --> ⊢ nm (x ᵥ* X.S₀ ᵥ* a.K ᵥ* (X.zero * X.D * G)) = nm ((x ᵥ* X.S₀ ᵥ* k ᵥ* X.fn fun n => 2⁻¹ * (1 - (-1) ^ n)) ᵥ* G)
  · rw [show X.fn _ = (2⁻¹ : ℝ) • (1 - X.F) by rw [Obj.F, ← diagonal_one, diagonal_sub, ← diagonal_smul]; /-> ⊢ (X.fn fun n => 2⁻¹ * (1 - (-1) ^ n)) = diagonal (2⁻¹ • fun i => 1 - (-1) ^ X.q i) -/ rfl]
    --> ⊢ nm (x ᵥ* X.S₀ ᵥ* a.K ᵥ* (X.zero * X.D * G)) = nm (x ᵥ* X.S₀ ᵥ* k ᵥ* (2⁻¹ • (1 - X.F)) ᵥ* G)
    replace e := congr(X.S₀ * $e)
    --> e : X.S₀ * (k - X.F * k * X.F) = X.S₀ * ↑2 • (a.K * X.D - X.D * a.K)
    simp only [vecMul_vecMul, mul_smul_comm, mul_sub, mul_one, ← Matrix.mul_assoc, f, d, p] at e ⊢
    --> e : X.S₀ * k - X.S₀ * k * X.F = ↑2 • (X.S₀ * a.K * X.D - 0 * a.K)
    --> ⊢ nm (x ᵥ* (X.S₀ * a.K * X.D * G)) = nm (x ᵥ* (2⁻¹ • (X.S₀ * k - X.S₀ * k * X.F) * G))
    simp [e]
  --> n : ℤ  ⊢ 2⁻¹ * (1 - (-1) ^ n) * (2⁻¹ * (1 - (-1) ^ n)) ≤ 1
  · obtain h | h := n.even_or_odd <;> norm_num [h.neg_one_zpow]

theorem Cost.gain (s : Split X) {φ} (k : Cost C φ) (x y n) : R.inc C x y (n + 1) =
    x.ket ᵥ* C.m ^ n ⬝ᵥ φ + (x.ket ᵥ* C.m ^ (n + 1) - x.ket ᵥ* C.m ^ n) ᵥ* s.K ⬝ᵥ (C.m *ᵥ y.bra - X.w) := by
  obtain ⟨μ, e : (C ≫ y).bra = _⟩ := (C ≫ y).hw
  --> μ : X.ι → ℝ;  e : Hom.bra (C ≫ y) = X.w + X.S *ᵥ μ
  obtain ⟨α, f⟩ := ket_sub (x ≫ iter C n) ((x ≫ iter C n) ≫ C)
  --> α : X.ι → ℝ;  f : Hom.ket ((x ≫ iter C n) ≫ C) - Hom.ket (x ≫ iter C n) = α ᵥ* X.S
  refine .trans (by simp [R.inc, total, iter, iter_comm]) ((k.inc (x := x ≫ iter C n) e).trans ?_)
  --> ⊢ Hom.ket (x ≫ iter C n) ⬝ᵥ φ + (Hom.ket (x ≫ iter C n) ᵥ* C.m - Hom.ket (x ≫ iter C n)) ⬝ᵥ μ = …
  simp only [ket_comp, iter_m, bra_comp, pow_succ, ← vecMul_vecMul] at e f ⊢
  --> e : C.m *ᵥ Hom.bra y = X.w + X.S *ᵥ μ
  --> f : Hom.ket x ᵥ* C.m ^ n ᵥ* C.m - Hom.ket x ᵥ* C.m ^ n = α ᵥ* X.S
  --> ⊢ Hom.ket x ᵥ* C.m ^ n ⬝ᵥ φ + (Hom.ket x ᵥ* C.m ^ n ᵥ* C.m - Hom.ket x ᵥ* C.m ^ n) ⬝ᵥ μ = Hom.ket x ᵥ* C.m ^ n ⬝ᵥ φ + (Hom.ket x ᵥ* C.m ^ n ᵥ* C.m - Hom.ket x ᵥ* C.m ^ n) ᵥ* s.K ⬝ᵥ (C.m *ᵥ Hom.bra y - X.w)
  simp [e, ↓f, dotProduct_mulVec, s.SKS]

theorem Turn.total (t : Turn C Θ) (h : Contr C Θ G c ρ) {φ k P Q x y z w u q} {Z : ℕ → X.ι → ℝ} {b d A U V : ℕ} {a : Split X} (s : Split X) (cost : Cost C φ)
    (hk : k - X.F * k * X.F = ((2 : ℕ) : ℝ) • (a.K * X.D - X.D * a.K)) (hy : y.bra = Θ *ᵥ x.ket) (hz : Exact X.S₀ (z - X.v)) (hZ : ∀ j, Exact X.S₀ (Z j))
    (p : Prunes C Θ P Q) (hQ : (z ᵥ* C.m - z) ᵥ* Q = z ᵥ* C.m - z) (W : Weights w u q b (2 * b + 2 + d) A (U * V))
    (pos : 0 < q ∧ q ≤ ρ ∧ ρ < 3 / 4 ∧ 0 < A ∧ 0 < U ∧ 0 < V) :
    |total C x y (2 * b + 2 + d) - total C x y (2 * b + 2) - d * z ⬝ᵥ φ -
      (d * (z ᵥ* C.m - z) ᵥ* s.K ⬝ᵥ (C.m *ᵥ Θ *ᵥ z - X.w) + Z (b + 1) ᵥ* s.K ⬝ᵥ C.m *ᵥ Θ *ᵥ (Z (b + d) - Z b))| ≤
    c / 2 * (d * geom ρ * nm ((z ᵥ* C.m - z) ᵥ* P ᵥ* k ᵥ* G) ^ 2 + (ρ ^ (2 * b + 1) * (1 + ρ ^ d) / A + 4 / V ^ 2) *
      ∑ j ∈ range (2 * b + 2 + d), (w j * nm (defect C.m x.ket Z j ᵥ* k ᵥ* G)) ^ 2 + (∑ j ∈ range (2 * b + 2 + d), (u j * nm (Z j ᵥ* k ᵥ* G)) ^ 2) / U ^ 2) := by
  obtain ⟨q0, le, lt, A0, U0, V0⟩ := pos
  --> q0 : 0 < q;  le : q ≤ ρ;  lt : ρ < 3 / 4;  A0 : 0 < A;  U0 : 0 < U;  V0 : 0 < V
  have ρ0 := q0.trans_le le
  --> ρ0 : 0 < ρ
  have ρ1 : ρ < 1 := by linarith
  obtain ⟨N, S, n, i⟩ := t.shrinks h ρ0 ρ1
  --> N : Seminorm ℝ (X.ι → ℝ);  S : Shrinks C.m (C.m * pairing Θ) N (c / 2) ρ
  --> n : ∀ (x y : X.ι → ℝ), y ᵥ* X.S₀ = x ᵥ* X.S₀ → N x ≤ nm (y ᵥ* (X.zero * X.D * G))
  --> i : ∀ (x : X.ι → ℝ), x ᵥ* C.m ᵥ* X.S₀ = x ᵥ* X.S₀ → x ᵥ* X.S₀ = 0
  replace n (x) : N x ≤ nm (x ᵥ* X.S₀ ᵥ* k ᵥ* G) := (a.odd h.q hk x).elim fun y e => (n x y e.1).trans e.2
  obtain ⟨α, f⟩ : ∃ α, (X.v + α ᵥ* X.S₀) ᵥ* C.m = X.v + α ᵥ* X.S₀ := by
    obtain ⟨β, e⟩ := C.exact
    --> β : X.ι → ℝ;  e : Hom.ket C - X.v = β ᵥ* X.S₀
    refine (t.solve h ρ0 ρ1 (-β)).imp fun α f => ?_
    --> α : X.ι → ℝ;  f : (α ᵥ* C.m - α) ᵥ* X.S₀ = -β ᵥ* X.S₀
    simp only [sub_vecMul, add_vecMul, neg_vecMul, vecMul_vecMul, C.hS₀, Hom.ket] at e f ⊢
    --> e : X.v ᵥ* C.m - X.v = β ᵥ* X.S₀;  f : α ᵥ* (X.S₀ * C.m) - α ᵥ* X.S₀ = -(β ᵥ* X.S₀)
    --> ⊢ X.v ᵥ* C.m + α ᵥ* (X.S₀ * C.m) = X.v + α ᵥ* X.S₀
    linear_combination e + f
  have g {x} : Exact X.S₀ (x - X.v) → ∃ ξ, x = X.v + α ᵥ* X.S₀ + ξ ᵥ* X.S₀ ∧ x ᵥ* C.m - x = (ξ ᵥ* C.m - ξ) ᵥ* X.S₀ := fun ⟨β, e⟩ =>
    ⟨β - α, (and_iff_left_of_imp fun e => by rw [e, add_vecMul, f, add_sub_add_left_eq_sub]; simp [sub_vecMul, C.hS₀]).2 (by simp [sub_vecMul, ← e])⟩
  obtain ⟨⟨ξ, x1, x2⟩, ζ, z1, z2⟩ := And.intro (g x.exact) (g hz)
  --> ξ : X.ι → ℝ;  x1 : Hom.ket x = X.v + α ᵥ* X.S₀ + ξ ᵥ* X.S₀
  --> x2 : Hom.ket x ᵥ* C.m - Hom.ket x = (ξ ᵥ* C.m - ξ) ᵥ* X.S₀;  ζ : X.ι → ℝ
  --> z1 : z = X.v + α ᵥ* X.S₀ + ζ ᵥ* X.S₀;  z2 : z ᵥ* C.m - z = (ζ ᵥ* C.m - ζ) ᵥ* X.S₀
  obtain ⟨μ, v⟩ : ∃ μ, Θ *ᵥ X.v = X.w + X.S *ᵥ μ := ⟨y.hw.choose - Θ *ᵥ X.zero *ᵥ x.exact.choose, by
    --> ⊢ Θ *ᵥ X.v = X.w + X.S *ᵥ (⋯.choose - Θ *ᵥ X.zero *ᵥ Exists.choose ⋯)
    rw [mulVec_sub, ← t.exact, ← x.exact.choose_spec, ← add_sub_assoc, ← y.hw.choose_spec, mulVec_sub, ← hy, Hom.bra, sub_sub_cancel]⟩
  choose Y hY using hZ
  --> G : Mat X.ι Y✝.ι;  Y : ℕ → X.ι → ℝ;  hY : ∀ (j : ℕ), Z j = Y j ᵥ* X.S₀
  have sum (m n : ℕ) : R.total C x y (m + 1 + n) - R.total C x y (m + 1) =
      n * (X.v + α ᵥ* X.S₀) ⬝ᵥ φ + ξ ᵥ* C.m ^ (m + n) ᵥ* (C.m * pairing Θ) ⬝ᵥ ξ - ξ ᵥ* C.m ^ m ᵥ* (C.m * pairing Θ) ⬝ᵥ ξ := by
    induction n with
    --> n : ∀ (x : X.ι → ℝ), N x ≤ nm (x ᵥ* X.S₀ ᵥ* k ᵥ* G)
    --> ⊢ R.total C x y (m + 1 + 0) - R.total C x y (m + 1) = ↑0 * (X.v + α ᵥ* X.S₀) ⬝ᵥ φ + ξ ᵥ* C.m ^ (m + 0) ᵥ* (C.m * pairing Θ) ⬝ᵥ ξ - …
    | zero => simp
    | succ n ih =>
      --> ih : R.total C x y (m + 1 + n) - R.total C x y (m + 1) = ↑n * (X.v + α ᵥ* X.S₀) ⬝ᵥ φ + ξ ᵥ* C.m ^ (m + n) ᵥ* (C.m * pairing Θ) ⬝ᵥ ξ - ξ ᵥ* C.m ^ m ᵥ* (C.m * pairing Θ) ⬝ᵥ ξ
      --> ⊢ R.total C x y (m + 1 + (n + 1)) - R.total C x y (m + 1) = ↑(n + 1) * (X.v + α ᵥ* X.S₀) ⬝ᵥ φ + ξ ᵥ* C.m ^ (m + (n + 1)) ᵥ* (C.m * pairing Θ) ⬝ᵥ ξ - …
      have := cost.gain s x y (m + n)
      --> this : inc C x y (m + n + 1) = Hom.ket x ᵥ* C.m ^ (m + n) ⬝ᵥ φ + (Hom.ket x ᵥ* C.m ^ (m + n + 1) - Hom.ket x ᵥ* C.m ^ (m + n)) ᵥ* s.K ⬝ᵥ (C.m *ᵥ Hom.bra y - X.w)
      rw [hy, t.gain s cost v f x1, inc, sub_vecMul, sub_dotProduct, add_right_comm m] at this
      --> this : R.total C x y (m + 1 + n + 1) - R.total C x y (m + 1 + n) = (X.v + α ᵥ* X.S₀) ⬝ᵥ φ + (ξ ᵥ* C.m ^ (m + 1 + n) ᵥ* (C.m * pairing Θ) ⬝ᵥ ξ - ξ ᵥ* C.m ^ (m + n) ᵥ* (C.m * pairing Θ) ⬝ᵥ ξ)
      rw [← add_assoc, ← add_assoc, Nat.cast_succ, add_right_comm m n]
      --> ⊢ R.total C x y (m + 1 + n + 1) - R.total C x y (m + 1) = (↑n + 1) * (X.v + α ᵥ* X.S₀) ⬝ᵥ φ + ξ ᵥ* C.m ^ (m + 1 + n) ᵥ* (C.m * pairing Θ) ⬝ᵥ ξ - …
      linarith only [this, ih]
  have e0 := t.gain s cost v f z1 0
  --> e0 : z ᵥ* C.m ^ 0 ⬝ᵥ φ + (z ᵥ* C.m ^ (0 + 1) - z ᵥ* C.m ^ 0) ᵥ* s.K ⬝ᵥ (C.m *ᵥ Θ *ᵥ z - X.w) = (X.v + α ᵥ* X.S₀) ⬝ᵥ φ + (ζ ᵥ* C.m ^ (0 + 1) - ζ ᵥ* C.m ^ 0) ᵥ* (C.m * pairing Θ) ⬝ᵥ ζ
  simp only [zero_add, pow_zero, pow_one, vecMul_one] at e0
  --> e0 : z ⬝ᵥ φ + (z ᵥ* C.m - z) ᵥ* s.K ⬝ᵥ (C.m *ᵥ Θ *ᵥ z - X.w) = (X.v + α ᵥ* X.S₀) ⬝ᵥ φ + (ζ ᵥ* C.m - ζ) ᵥ* (C.m * pairing Θ) ⬝ᵥ ζ
  have e1 : Z (b + 1) ᵥ* s.K ⬝ᵥ C.m *ᵥ Θ *ᵥ (Z (b + d) - Z b) = Y (b + 1) ᵥ* (C.m * pairing Θ) ⬝ᵥ (Y (b + d) - Y b) := by
    simp only [hY, ← sub_vecMul, dotProduct_mulVec, dot_vecMul, vecMul_vecMul]
    --> ⊢ Y (b + 1) ᵥ* (X.S₀ * s.K * C.m * Θ * X.S₀ᵀ) ⬝ᵥ (Y (b + d) - Y b) = …
    rw [pairing, ← mul_assoc, ← mul_assoc, C.hS₀, Obj.S₀, transpose_mul, ← mul_assoc, mul_assoc _ Θ X.Sᵀ, ← t.S, ← mul_assoc, ← Commute.right_comm C.hS]
    --> ⊢ Y (b + 1) ᵥ* (X.zero * X.S * s.K * X.S * C.m * Θ * X.zeroᵀ) ⬝ᵥ (Y (b + d) - Y b) = Y (b + 1) ᵥ* (X.zero * X.S * C.m * Θ * X.zero) ⬝ᵥ (Y (b + d) - Y b)
    simp only [mul_assoc X.zero, s.SKS, X.zeroT]
  have e2 := S.series (x := ζ) (y := (ζ ᵥ* C.m - ζ) ᵥ* Q ᵥ* P) fun n => by
    --> n : ℕ
    --> ⊢ (ζ ᵥ* C.m - ζ) ᵥ* C.m ^ n ᵥ* (C.m * pairing Θ) ⬝ᵥ (ζ ᵥ* C.m - ζ) = (ζ ᵥ* C.m - ζ) ᵥ* Q ᵥ* P ᵥ* C.m ^ n ᵥ* (C.m * pairing Θ) ⬝ᵥ (ζ ᵥ* C.m - ζ) ᵥ* Q ᵥ* P
    simp only [vecMul_vecMul _ (C.m ^ n), ← mul_assoc, ← pow_succ, ← vecMul_vecMul _ _ (pairing Θ), ← (p.eq _ _).resolve_right n.succ_ne_zero]
    --> ⊢ (ζ ᵥ* C.m - ζ) ᵥ* C.m ^ (n + 1) ᵥ* pairing Θ ⬝ᵥ (ζ ᵥ* C.m - ζ) = (ζ ᵥ* C.m - ζ) ᵥ* Q ᵥ* C.m ^ n.succ ᵥ* pairing Θ ⬝ᵥ (ζ ᵥ* C.m - ζ) ᵥ* Q
    rw [z2, vecMul_vecMul, Obj.S₀, ← Commute.mul_right p.q.2.zero p.S.2, ← vecMul_vecMul] at hQ
    --> hQ : (ζ ᵥ* C.m - ζ) ᵥ* Q ᵥ* (X.zero * X.S) = (ζ ᵥ* C.m - ζ) ᵥ* (X.zero * X.S)
    refine t.congr ?_ hQ.symm
    --> ⊢ (ζ ᵥ* C.m - ζ) ᵥ* C.m ^ (n + 1) ᵥ* X.S₀ = (ζ ᵥ* C.m - ζ) ᵥ* Q ᵥ* C.m ^ n.succ ᵥ* X.S₀
    rw [vecMul_vecMul, vecMul_vecMul, Commute.pow_left C.hS₀, ← vecMul_vecMul, ← vecMul_vecMul, Obj.S₀, hQ]
  --> e2 : |(ζ ᵥ* C.m - ζ) ᵥ* (C.m * pairing Θ) ⬝ᵥ ζ| ≤ geom ρ * (c / 2 * N ((ζ ᵥ* C.m - ζ) ᵥ* Q ᵥ* P) ^ 2)
  have e3 : (ζ ᵥ* C.m - ζ) ᵥ* Q ᵥ* P ᵥ* X.S₀ = (z ᵥ* C.m - z) ᵥ* Q ᵥ* P := by
    simpa only [z2, Obj.S₀, vecMul_vecMul, mul_assoc] using congrArg ((ζ ᵥ* C.m - ζ) ᵥ* ·) ((Commute.mul_right p.q.2.zero p.S.2).mul_left (.mul_right p.q.1.zero p.S.1)).eq
  have e4 (j) : defect C.m ξ Y j ᵥ* X.S₀ = defect C.m x.ket Z j := by simp [defect, x2, hY, sub_vecMul, C.hS₀, apply_ite (· ᵥ* X.S₀)]
  have e5 := S.weights ξ Y W ⟨q0, le, lt, A0, U0, V0⟩
  --> e5 : |ξ ᵥ* C.m ^ (2 * b + 1 + d) ᵥ* (C.m * pairing Θ) ⬝ᵥ ξ - ξ ᵥ* C.m ^ (2 * b + 1) ᵥ* (C.m * pairing Θ) ⬝ᵥ ξ - Y (b + 1) ᵥ* (C.m * pairing Θ) ⬝ᵥ (Y (b + d) - Y b)| ≤ c / 2 * ((ρ ^ (2 * b + 1) * (1 + ρ ^ d) / ↑A + 4 / ↑V ^ 2) * ∑ j ∈ range (2 * b + 2 + d), (↑(w j) * N (defect C.m ξ Y j)) ^ 2 + (∑ j ∈ range (2 * b + 2 + d), (↑(u j) * N (Y j)) ^ 2) / ↑U ^ 2)
  have := S.c0
  --> this : 0 ≤ c / 2
  grw [n, e3, hQ] at e2
  --> e2 : |(ζ ᵥ* C.m - ζ) ᵥ* (C.m * pairing Θ) ⬝ᵥ ζ| ≤ geom ρ * (c / 2 * nm ((z ᵥ* C.m - z) ᵥ* P ᵥ* k ᵥ* G) ^ 2)
  grw [n, n] at e5
  --> e5 : … ≤ c / 2 * (… * ∑ j ∈ range (2 * b + 2 + d), (↑(w j) * nm (defect C.m ξ Y j ᵥ* X.S₀ ᵥ* k ᵥ* G)) ^ 2 + (∑ j ∈ range (2 * b + 2 + d), (↑(u j) * nm (Y j ᵥ* X.S₀ ᵥ* k ᵥ* G)) ^ 2) / ↑U ^ 2)
  simp only [e4, ← hY] at e5
  --> e5 : … ≤ c / 2 * (… * ∑ x_1 ∈ range (2 * b + 2 + d), (↑(w x_1) * nm (defect C.m (Hom.ket x) Z x_1 ᵥ* k ᵥ* G)) ^ 2 + (∑ x ∈ range (2 * b + 2 + d), (↑(u x) * nm (Z x ᵥ* k ᵥ* G)) ^ 2) / ↑U ^ 2)
  rw [sum (2 * b + 1), e1, eq_sub_of_add_eq' e0]
  --> ⊢ |↑d * (X.v + α ᵥ* X.S₀) ⬝ᵥ φ + ξ ᵥ* C.m ^ (2 * b + 1 + d) ᵥ* (C.m * pairing Θ) ⬝ᵥ ξ - ξ ᵥ* C.m ^ (2 * b + 1) ᵥ* (C.m * pairing Θ) ⬝ᵥ ξ - ↑d * z ⬝ᵥ φ - (↑d * ((X.v + α ᵥ* X.S₀) ⬝ᵥ φ + (ζ ᵥ* C.m - ζ) ᵥ* (C.m * pairing Θ) ⬝ᵥ ζ - z ⬝ᵥ φ) + Y (b + 1) ᵥ* (C.m * pairing Θ) ⬝ᵥ (Y (b + d) - Y b))| ≤ …
  refine le_of_eq_of_le ?_ (((abs_sub ..).trans (add_le_add e5 ((abs_mul (d : ℝ) _).trans_le (mul_le_mul_of_nonneg_left e2 (abs_nonneg _))))).trans_eq ?_)
  --> ⊢ … = |ξ ᵥ* C.m ^ (2 * b + 1 + d) ᵥ* (C.m * pairing Θ) ⬝ᵥ ξ - ξ ᵥ* C.m ^ (2 * b + 1) ᵥ* (C.m * pairing Θ) ⬝ᵥ ξ - Y (b + 1) ᵥ* (C.m * pairing Θ) ⬝ᵥ (Y (b + d) - Y b) - ↑d * (ζ ᵥ* C.m - ζ) ᵥ* (C.m * pairing Θ) ⬝ᵥ ζ|
  · congr 1; ring
  --> ⊢ c / 2 * (… * ∑ x_1 ∈ range (2 * b + 2 + d), (↑(w x_1) * nm (defect C.m (Hom.ket x) Z x_1 ᵥ* k ᵥ* G)) ^ 2 + (∑ x ∈ range (2 * b + 2 + d), (↑(u x) * nm (Z x ᵥ* k ᵥ* G)) ^ 2) / ↑U ^ 2) + |↑d| * (geom ρ * (c / 2 * nm ((z ᵥ* C.m - z) ᵥ* P ᵥ* k ᵥ* G) ^ 2)) = c / 2 * (↑d * geom ρ * nm ((z ᵥ* C.m - z) ᵥ* P ᵥ* k ᵥ* G) ^ 2 + (ρ ^ (2 * b + 1) * (1 + ρ ^ d) / ↑A + 4 / ↑V ^ 2) * … + …)
  · rw [Nat.abs_cast]; ring

end
end R

end

section -- R.Ladder



/-! The lateral transfer matrix in two steps, and the certificate that it contracts. -/
namespace R
open Matrix Kronecker Finset CategoryTheory
noncomputable section
set_option synthInstance.maxSize 10000
variable {α β γ ι : Type} [Fintype α] [Fintype β] [Fintype γ] [Fintype ι] [DecidableEq α] [DecidableEq β] [DecidableEq γ] [DecidableEq ι]
  {U U' V H : Obj}

section
attribute [local simp] Fintype.sum_prod_type Matrix.one_apply along_apply rowAt colAt swapRows swapCols cofan
variable (K : Ket U V) (B : Bra U' V) (N : Net H V)

theorem Ket.app_m (c) : colAt (K.app N).A.m c = along (N.mpo.slice · c) (colAt K.A.m) := …  -- left out, as it's much like another proof

theorem Ket.lat_m : (K.lat B).m = along (rowAt (swapRows B.A.m)) (colAt K.A.m) := by
  unfold lat; unmon
  ext
  rw [comp_m, Matrix.mul_apply]
  simp [mul_comm]

variable {K B N}

theorem Cost.pass {A : U ⟶ V.ten U} {X : H.ten V ⟶ U'} {φ ψ} (a : Cost A φ) (b : Cost X ψ) :
    Cost (Hom.ten (𝟙 H) A ≫ (Ren.assoc H V U).symm.hom ≫ X.ten (𝟙 U)) (vk H.w φ + unflat ψ ⊗ₖ (1 : Mat U.ι U.ι) *ᵥ cofan (colAt A.m) *ᵥ U.w) := …  -- left out, as it's much like another proof

theorem flat_along (F : γ → Mat α α) (G : γ → Mat β β) (z) : flat z ᵥ* along F G = flat ((cofan F)ᵀ * cofan (z * G ·)) := …  -- left out, as it's much like another proof

end

abbrev Obj.dual (U : Obj) : Obj where
  ι := U.ι
  q i := -U.q i
  d s := U.F * (U.d s)ᵀ
  v := U.w
  w := U.v
  deg s := (Hg.diag _).mul (f := dir s) fun i j n => by simp [U.deg s j i n]
  anti s t := transpose_injective <| by simp [← mul_assoc, U.dF s, U.dF t]; /-> ⊢ -(U.d t * U.d s) = U.d s * U.d t -/ simp [mul_assoc, ← mul_assoc (U.d _), U.dF, U.anti s t]
  vd s := by simp [← mulVec_transpose, U.dF, neg_mulVec, ← mulVec_mulVec]
  dw s := by simp [← mulVec_mulVec, mulVec_transpose]
  vw := (dotProduct_comm ..).trans U.vw
  vq := by simpa using U.wq
  wq := by simpa using U.vq

theorem Obj.dual_F : U.dual.F = U.F := by simp [F, ← _root_.inv_zpow]

/-- A vertical cut of a row between two chains. -/
abbrev Rung (H U : Obj) := U.dual.ten (H.ten U)

def upend : Mat (α × β × α) (α × β × α) := pm ⟨fun (a, b, c) => (c, b, a), fun (a, b, c) => (c, b, a), fun _ => rfl, fun _ => rfl⟩

namespace Probe

abbrev one (i : α) (j : β) (k : γ) := vk (Pi.single i 1) (vk (Pi.single j 1) (Pi.single k 1))

theorem vec {x y : α × β × γ → ℝ} (h : ∀ i j k, x ⬝ᵥ one i j k = y ⬝ᵥ one i j k) : x = y :=
  funext fun (i, j, k) => by simpa [dotProduct, vk, Pi.single_apply, Fintype.sum_prod_type] using h i j k

theorem mat {A B : Mat (α × ι × γ) (α × β × γ)} (h : ∀ l m n i j k, one l m n ᵥ* A ⬝ᵥ one i j k = one l m n ᵥ* B ⬝ᵥ one i j k) : A = B :=
  funext fun (i, j, k) => by simpa [show one i j k = Pi.single (i, j, k) 1 by ext; grind [vk]] using! vec (h i j k)

theorem kron (u : α × β → ℝ) (A : Mat α γ) (B : Mat β ι) (x y) : u ᵥ* A ⊗ₖ B ⬝ᵥ vk x y = u ⬝ᵥ vk (A *ᵥ x) (B *ᵥ y) := by rw [← dotProduct_mulVec, mulVec_vk]
theorem left (x z : α → ℝ) (y : β → ℝ) : vk x (vk y z) ᵥ* upend = vk z (vk y x) := by ext; simp [upend, vk]; /-> x✝ : α × β × α  ⊢ x x✝.2.2 * (y x✝.2.1 * z x✝.1) = z x✝.1 * (y x✝.2.1 * x x✝.2.2) -/ ring

theorem right (u) (x z : α → ℝ) (y : β → ℝ) : u ᵥ* upend ⬝ᵥ vk x (vk y z) = u ⬝ᵥ vk z (vk y x) := by
  rw [← dotProduct_mulVec, ← left x, upend, pm_mulVec, vecMul_pm]; /-> ⊢ (u ⬝ᵥ fun i => vk x (vk y z) ({ toFun := fun x => match x with | (a, b, c) => (c, b, a), invFun := fun x => match x with | (a, b, c) => (c, b, a), left_inv := ⋯, right_inv := ⋯ } i)) = u ⬝ᵥ fun i => vk x (vk y z) ({ toFun := fun x => match x with | (a, b, c) => (c, b, a), invFun := fun x => match x with | (a, b, c) => (c, b, a), left_inv := ⋯, right_inv := ⋯ }.symm i) -/ rfl

theorem cross (x y : α → ℝ) (u v : β × α → ℝ) : vk x u ᵥ* upend ⬝ᵥ vk y v = u ᵥ* ((1 : Mat β β) ⊗ₖ colM y * (1 : Mat β β) ⊗ₖ rowM x) ⬝ᵥ v := by
  simp [upend, ← mul_kronecker_mul]
  --> ⊢ (fun i => vk x u (i.2.2, i.2.1, i.1)) ⬝ᵥ vk y v = u ᵥ* kroneckerMap (fun x1 x2 => x1 * x2) 1 (colM y * rowM x) ⬝ᵥ v
  simp [dotProduct, vecMul, vk, Fintype.sum_prod_type, Matrix.one_apply, Matrix.mul_apply, rowM, colM, sum_mul]
  --> ⊢ ∑ x_1, ∑ x_2, ∑ x_3, x x_3 * u (x_2, x_1) * (y x_1 * v (x_2, x_3)) = ∑ x_1, ∑ x_2, ∑ x_3, u (x_1, x_3) * (y x_3 * x x_2) * v (x_1, x_2)
  exact sum_comm_cycle.symm.trans (by congr! 3; /-> x✝² : β;  a✝² : x✝² ∈ univ;  x✝¹ : α;  a✝¹ : x✝¹ ∈ univ;  x✝ : α;  a✝ : x✝ ∈ univ  ⊢ x x✝¹ * u (x✝², x✝) * (y x✝ * v (x✝², x✝¹)) = u (x✝², x✝) * (y x✝ * x x✝¹) * v (x✝², x✝¹) -/ ring)

theorem sum (F : Mat (γ × α) α) (G : Mat β (γ × β)) (x y u v) :
    vk x u ᵥ* along (rowAt F) (colAt G) ⬝ᵥ vk y v = u ᵥ* colMix (swapCols G) v ⬝ᵥ rowMix (swapRows F) x *ᵥ y := by
  simp only [along, vecMul_sum, sum_dotProduct, vk_vecMul, vk_dot]
  --> ⊢ ∑ x_1, x ᵥ* rowAt F x_1 ⬝ᵥ y * u ᵥ* colAt G x_1 ⬝ᵥ v = …
  refine sum_congr rfl fun c _ => (mul_comm ..).trans (congrArg₂ _ ?_ ?_) <;>
    simp [dotProduct, vecMul, mulVec, colMix, rowMix, rowAt, colAt, swapRows, swapCols, Matrix.sum_apply, mul_sum, sum_mul]
  --> c : γ;  x✝ : c ∈ univ  ⊢ ∑ i, ∑ i_1, u i_1 * G i_1 (c, i) * v i = ∑ x, ∑ i, u x * (v i * G x (c, i))
  exact sum_comm.trans (by congr! 2; /-> x✝¹ : β;  a✝¹ : x✝¹ ∈ univ;  x✝ : β;  a✝ : x✝ ∈ univ  ⊢ u x✝¹ * G x✝¹ (c, x✝) * v x✝ = u x✝¹ * (v x✝ * G x✝¹ (c, x✝)) -/ ring)

theorem flip (F : γ → Mat α α) (G : γ → Mat β β) (x y) : x ᵥ* (along F G)ᵀ ⬝ᵥ y = y ᵥ* along F G ⬝ᵥ x := by rw [← dot_vecMul, dotProduct_comm]

end Probe

macro "expand" : tactic => `(tactic| simp only [Probe.one, Obj.S, Obj.D, Obj.ten_F, Obj.dual_F, Split.ten, Ket.lat_m, transpose_add, transpose_mul, transpose_one,
  transpose_transpose, Obj.FT, ← kroneckerMap_transpose, ← vecMul_vecMul, vecMul_add, add_vecMul, vecMul_sub, sub_vecMul, vecMul_smul, smul_vecMul, vecMul_one,
  one_mulVec, add_dotProduct, sub_dotProduct, smul_dotProduct, smul_eq_mul, vk_vecMul, mulVec_vk, vk_dot, Probe.kron, Probe.left, Probe.right, Probe.sum, Probe.flip])

/-- Checks an equation between matrices on rungs, with vectors that are products. -/
macro "probe" : tactic => `(tactic| (refine Probe.mat fun i j k l m n => ?_; expand; (try simp only [Probe.cross]); exact fact [hot i, hot j, hot k, hot l, hot m, hot n]))

theorem Eig.inv {G : Mat ι ι} {c} (h : Eig (1 - G * Gᵀ) c) (l : c < 1) : ∃ O : Mat ι ι, Op O √(geom c) ∧ O * G = 1 := by
  have k (x) : x ⬝ᵥ x ≤ x ᵥ* G ⬝ᵥ x ᵥ* G * geom c := by
    have := (h.psd (by simp)).dotProduct_mulVec_nonneg x
    --> this : 0 ≤ star x ⬝ᵥ (c • 1 - (1 - G * Gᵀ)) *ᵥ x
    simp [dotProduct_mulVec, vecMul_sub, vecMul_smul, dot_gram] at this
    --> this : x ⬝ᵥ x ≤ c * x ⬝ᵥ x + x ᵥ* G ⬝ᵥ x ᵥ* G
    rw [geom, abs_of_pos (sub_pos.2 l), le_mul_inv_iff₀ (sub_pos.2 l)]
    --> ⊢ x ⬝ᵥ x * (1 - c) ≤ x ᵥ* G ⬝ᵥ x ᵥ* G
    linarith
  obtain ⟨G, rfl⟩ : IsUnit G := vecMul_injective_iff_isUnit.1 fun x y e =>
    sub_eq_zero.1 (dotProduct_self_eq_zero.1 ((dot_nonneg _).antisymm' ((k _).trans (by simp [sub_vecMul, e]))))
  --> ⊢ ∃ O, Op O √(geom c) ∧ O * ↑G = 1
  exact ⟨↑G⁻¹, (Op.iff (by simp)).2 fun x => (k _).trans (by simp), by simp⟩

variable [Cfg] {M : Obj} [Idx ι] [Idx U.ι] [Idx M.ι] [Idx V.ι] [Idx H.ι] [Stored U] [Stored M] [Stored H]

instance : Stored U.dual := { Q := .via (-charge U.q) (by simp [charge]), F := .via _ U.dual_F.symm }

/-- The tensor of `K` goes through the leg `M`, in two ways. -/
structure Factors (M : Obj) [Idx M.ι] (K : Ket (H.ten U) V) where
  (merge : Mat (H.ι × U.ι) (M.ι × U.ι)) (split : Mat (M.ι × U.ι) (H.ι × U.ι)) (out : Mat M.ι (V.ι × H.ι)) (inp : Mat (V.ι × H.ι) M.ι)
  [d1 : Den [] merge] [d2 : Den [] split] [d3 : Den [] out] [d4 : Den [] inp]
  lo (c) : colAt K.A.m c = merge * colAt out c ⊗ₖ (1 : Mat U.ι U.ι)
  hi (c) : colAt K.A.m c = rowAt inp c ⊗ₖ (1 : Mat U.ι U.ι) * split
  φ : H.ι × U.ι → ℝ
  cost : Cost K.A φ
  [d5 : Den [] (colM φ)]
  (l : Vect [] K.l.ket) (r : Vect [] K.r.bra)

open Factors in attribute [instance] d1 d2 d3 d4 d5

def factors (x y : Raw) (K : Link U U (V.ten U)) (N : Link H (H.ten V) (V.ten H)) : Given (Factors M (K.ket.app N.net)) := given by
  let P : Mat (V.ι × H.ι) M.ι := mat x⟪P⟫
  let X : Mat (V.ι × M.ι) H.ι := mat x⟪Q⟫
  let out : Mat M.ι (V.ι × H.ι) := mat x⟪out⟫
  let inp : Mat (V.ι × H.ι) M.ι := mat x⟪inp⟫
  let w := N.toWalls.ten K.toWalls
  letI := N.A.col
  letI : Den [] (rowM N.A.φ) := .via (colM N.A.φ)ᵀ
  letI : Den [] (cofan (colAt K.A.f.m)) := .via (mat y⟪cofan⟫) fact
  have e (b c) : N.net.mpo.slice b c = rowAt P b * colAt out c ∧ N.net.mpo.slice b c = rowAt inp c * rowAt X b := fact [hot b, hot c]
  have k : mat x⟪merge⟫ = along (rowAt P) (colAt K.A.f.m) ∧ mat x⟪split⟫ = along (rowAt X) (colAt K.A.f.m) := fact
  refine ⟨mat x⟪merge⟫, mat x⟪split⟫, out, inp, fun c => ?_, fun c => ?_, vk H.w K.A.φ + unflat N.A.φ ⊗ₖ (1 : Mat U.ι U.ι) *ᵥ cofan (colAt K.A.f.m) *ᵥ U.w,
    ?_, w.left, w.right⟩
  · simp only [K.ket.app_m N.net, (e ..).1, k, along, Matrix.sum_mul, ← mul_kronecker_mul, mul_one]
  · simp only [K.ket.app_m N.net, (e ..).2, k, along, Matrix.mul_sum, ← mul_kronecker_mul, one_mul]
  · simpa only [Category.assoc, mulVec_zero, add_zero] using! (K.A.cost.pass N.A.cost).comp (Ren.assoc V H U).cost

abbrev Factors.den {K : Ket (H.ten U) V} (f : Factors M K) : Den [] K.A.m :=
  .cast (f.merge * f.out ⊗ₖ (1 : Mat U.ι U.ι) :) id (Equiv.prodAssoc ..).symm fun i j => (congrFun₂ (f.lo j.1) i j.2).symm

def through (x : Raw) (φ W : Mat ι ι) [Den [] φ] [Den [] W] [Den [] Wᵀ] : Given (Some fun c => ∃ O : Mat ι ι, Op O c ∧ mat x⟪twin⟫ * O * Wᵀ = φ) := given by
  --> ⊢ Some fun c => ∃ O, Op O c ∧ mat x⟪twin⟫ * O * Wᵀ = φ
  let G : Mat ι ι := Wᵀ * (mat x⟪inv⟫ : Mat ι ι) * (mat x⟪twin⟫ : Mat ι ι)
  let e := (eig x (1 - G * Gᵀ)).get
  refine ⟨√(geom e.val), (e.out.inv fact).imp fun O => .imp_right fun h => left_inv_eq_right_inv ?_ (fact : (mat x⟪inv⟫ : Mat ι ι) * φ = 1)⟩
  --> O : Mat ι ι;  h : O * G = 1  ⊢ mat x⟪twin⟫ * O * Wᵀ * mat x⟪inv⟫ = 1
  rwa [← mul_assoc, mul_eq_one_comm, ← mul_assoc, ← mul_assoc] at h

variable (H U) in
abbrev triple (x : Raw) : Mat (Rung H U).ι (Rung H U).ι := (mat x⟪top⟫ : Mat U.ι U.ι) ⊗ₖ ((mat x⟪leg⟫ : Mat H.ι H.ι) ⊗ₖ (mat x⟪low⟫ : Mat U.ι U.ι))

def turned (x : Raw) (P : Mat U.ι U.ι) (W : Mat (H.ι × U.ι) (H.ι × U.ι)) [Den [] P] [Den [] Pᵀ] [Den [] W] [Den [] Wᵀ] : Given (Some fun c =>
    ∃ O : Mat (Rung H U).ι (Rung H U).ι, Op O c ∧ (1 - (Rung H U).F) * (upend * triple U H x) = (1 - (Rung H U).F) * (P ⊗ₖ W * O * (P ⊗ₖ W)ᵀ)) := given by
  --> ⊢ Some fun c => ∃ O, Op O c ∧ (1 - (Rung H U).F) * (upend * triple U H x) = (1 - (Rung H U).F) * (kroneckerMap (fun x1 x2 => x1 * x2) P W * O * (kroneckerMap (fun x1 x2 => x1 * x2) P W)ᵀ)
  let a := (through x⟪small⟫ (mat x⟪top⟫) P).get
  let b := (through x⟪big⟫ ((mat x⟪leg⟫ : Mat H.ι H.ι) ⊗ₖ (mat x⟪low⟫ : Mat U.ι U.ι) :) W).get
  refine ⟨a.val * b.val, ?_⟩
  --> ⊢ ∃ O, Op O (a.val * b.val) ∧ …
  obtain ⟨⟨A, p, e⟩, B, q, f⟩ := And.intro a.out b.out
  --> A : Mat U.ι U.ι;  p : Op A a.val;  e : mat x⟪small⟫⟪twin⟫ * A * Pᵀ = mat x⟪top⟫
  --> B : Mat (H.ι × U.ι)(H.ι × U.ι);  q : Op B b.val
  --> f : mat x⟪big⟫⟪twin⟫ * B * Wᵀ = kroneckerMap (fun x1 x2 => x1 * x2) (mat x⟪leg⟫) (mat x⟪low⟫)
  have k : (1 - (Rung H U).F) * upend * (mat x⟪small⟫⟪twin⟫ : Mat U.ι U.ι) ⊗ₖ (mat x⟪big⟫⟪twin⟫ : Mat (H.ι × U.ι) _) = (1 - (Rung H U).F) * P ⊗ₖ W * upend := by probe
  --> k : (1 - (Rung H U).F) * upend * kroneckerMap (fun x1 x2 => x1 * x2) (mat x⟪small⟫⟪twin⟫) (mat x⟪big⟫⟪twin⟫) = (1 - (Rung H U).F) * kroneckerMap (fun x1 x2 => x1 * x2) P W * upend
  refine ⟨upend * A ⊗ₖ B, Matrix.ext (pm_mul _ (A ⊗ₖ B)) ▸ (p.kron q).submatrix _ (.refl _), ?_⟩
  --> ⊢ … = (1 - (Rung H U).F) * (… * (upend * kroneckerMap (fun x1 x2 => x1 * x2) A B) * …)
  simp only [triple, ← e, ← f, mul_kronecker_mul, ← mul_assoc, k, kroneckerMap_transpose]

variable {K : Ket (H.ten U) V} (f : Factors M K) (B : Link U.dual (U.dual.ten V) U.dual) (x : Raw)

def Factors.turn : Given (Turn (K.lat B.bra) (upend * triple U H x)) := given by
  --> ⊢ Turn (K.lat B.bra) (upend * triple U H x)
  letI := f.den; letI := B.A.den
  exact ⟨by probe, by probe, scalar' x⟪raise⟫, scalar' x⟪lower⟫, fact, fact, by probe⟩

def Factors.ends : Given ((B.bra.ten K.toEnds).r.bra = (upend * triple U H x) *ᵥ (B.bra.ten K.toEnds).l.ket) := given Probe.vec fun i j k => by
  --> ⊢ Hom.bra (B.bra.ten K.toEnds).r ⬝ᵥ Probe.one i j k = (upend * triple U H x) *ᵥ Hom.ket (B.bra.ten K.toEnds).l ⬝ᵥ Probe.one i j k
  letI := f.l; letI := f.r; letI := B.left; letI := B.right
  rw [Ends.ten_bra, Ends.ten_ket, dotProduct_comm (_ *ᵥ _), dotProduct_mulVec]
  --> ⊢ vk (Hom.bra B.bra.r) (Hom.bra K.r) ⬝ᵥ Probe.one i j k = Probe.one i j k ᵥ* (upend * triple U H x) ⬝ᵥ vk (Hom.ket B.bra.l) (Hom.ket K.l)
  expand
  --> ⊢ Hom.bra B.r ⬝ᵥ Pi.single i 1 * Hom.bra K.r ⬝ᵥ vk (Pi.single j 1) (Pi.single k 1) = Pi.single k 1 ᵥ* mat x⟪top⟫ ⬝ᵥ Hom.ket B.l * vk (Pi.single j 1 ᵥ* mat x⟪leg⟫) (Pi.single i 1 ᵥ* mat x⟪low⟫) ⬝ᵥ Hom.ket K.l
  exact fact [hot i, hot j, hot k]

def Factors.halves : Given ((K.lat B.bra).m * (upend * triple U H x) =
    (1 : Mat U.ι U.ι) ⊗ₖ f.merge * (upend * triple U M x⟪half⟫) * ((1 : Mat U.ι U.ι) ⊗ₖ f.merge)ᵀ) := given by
  --> ⊢ (K.lat B.bra).m * (upend * triple U H x) = kroneckerMap (fun x1 x2 => x1 * x2) 1 f.merge * (upend * triple U M x⟪half⟫) * (kroneckerMap (fun x1 x2 => x1 * x2) 1 f.merge)ᵀ
  letI := f.den; letI := B.A.den
  probe

/-- Half a step, and then the metric. -/
abbrev Factors.gauge : Mat (Rung H U).ι (Rung M U).ι := (mat x⟪E⟫ : Mat U.ι U.ι) ⊗ₖ (f.merge * (mat x⟪W⟫ : Mat (M.ι × U.ι) (M.ι × U.ι)))

def Factors.contr : Given (Σ c : Some ⊤, Some fun r => ∀ ρ ≥ r, Contr (K.lat B.bra) (upend * triple U H x) (f.gauge x) c.val ρ) := given by
  --> ⊢ (c : Some ⊤) × Some fun r => ∀ ρ ≥ r, Contr (K.lat B.bra) (upend * triple U H x) (f.gauge x) c.val ρ
  let E : Mat U.ι U.ι := mat x⟪E⟫; let W : Mat (M.ι × U.ι) (M.ι × U.ι) := mat x⟪W⟫
  let F : Mat U.ι U.ι := mat x⟪F⟫; let N : Mat (H.ι × U.ι) (H.ι × U.ι) := mat x⟪N⟫
  let c := (turned x⟪half⟫ E W).get; let c' := (turned x⟪inv⟫ Fᵀ Nᵀ).get
  let a := (opNorm x⟪small⟫ (F * E)).get; let b := (opNorm x⟪big⟫ (N * (f.merge * W))).get
  refine ⟨⟨c.val, trivial⟩, c.val * (a.val * b.val) * c'.val * (a.val * b.val), fun ρ le => ?_⟩
  --> ρ : ℝ;  le : ρ ≥ c.val * (a.val * b.val) * c'.val * (a.val * b.val)
  --> ⊢ Contr (K.lat B.bra) (upend * triple U H x) (f.gauge x) { val := c.val, est := c.est, out := trivial }.val ρ
  obtain ⟨⟨O, o, e⟩, O', o', e'⟩ := And.intro c.out c'.out
  --> O : Mat (Rung M U).ι(Rung M U).ι;  o : Op O c.val
  --> e : (1 - (Rung M U).F) * (upend * triple U M x⟪half⟫) = (1 - (Rung M U).F) * (kroneckerMap (fun x1 x2 => x1 * x2) E W * O * (kroneckerMap (fun x1 x2 => x1 * x2) E W)ᵀ)
  --> O' : Mat (Rung H U).ι(Rung H U).ι;  o' : Op O' c'.val
  --> e' : (1 - (Rung H U).F) * (upend * triple U H x⟪inv⟫) = (1 - (Rung H U).F) * (kroneckerMap (fun x1 x2 => x1 * x2) Fᵀ Nᵀ * O' * (kroneckerMap (fun x1 x2 => x1 * x2) Fᵀ Nᵀ)ᵀ)
  have q := (neutral (H.ten U) (M.ten U) f.merge).get
  --> q : Hg (H.ten U).q (M.ten U).q 0 f.merge
  have i : upend * triple U H x * (upend * triple U H x⟪inv⟫) = 1 := by probe
  have p : upend * triple U H x * (Rung H U).F = (Rung H U).F * (upend * triple U H x) := by probe
  refine .of_halves (N := F ⊗ₖ N) ((neutral U.dual U.dual E).get.kron (q.mul (neutral (M.ten U) (M.ten U) W).get rfl)) (Hg.one.kron q) ?_ i p (f.halves B x).get e e' o o' ?_ le
  --> ⊢ kroneckerMap (fun x1 x2 => x1 * x2) 1 f.merge * kroneckerMap (fun x1 x2 => x1 * x2) E W = f.gauge x
  · simp [E, W, ← mul_kronecker_mul]
  --> ⊢ Op (kroneckerMap (fun x1 x2 => x1 * x2) F N * f.gauge x) (a.val * b.val)
  · exact mul_kronecker_mul F E N _ ▸ a.out.kron b.out

end
end R

end

section -- R.Channel


/-! The energy of a ladder, from advice about its fixed point and transients. Vectors on a rung are seen as matrices. -/
namespace R
open Matrix Kronecker Finset CategoryTheory
noncomputable section
set_option synthInstance.maxSize 10000
variable {α β γ ι κ μ : Type} [Fintype α] [Fintype β] [Fintype γ] [Fintype ι] [Fintype κ] [Fintype μ]
  [DecidableEq α] [DecidableEq β] [DecidableEq γ] [DecidableEq ι] [DecidableEq κ] [DecidableEq μ] {U V H M : Obj}

theorem flat_kron (z : Mat α β) (A : Mat α ι) (B : Mat β κ) : flat z ᵥ* A ⊗ₖ B = flat (Aᵀ * z * B) := (flat_mul Aᵀ z B).symm
theorem kron_flat (z : Mat α β) (A : Mat ι α) (B : Mat κ β) : A ⊗ₖ B *ᵥ flat z = flat (A * z * Bᵀ) := (vecMul_transpose ..).symm.trans (flat_kron z Aᵀ Bᵀ)
theorem vk_flat (x : α → ℝ) (y : β → ℝ) : vk x y = flat (colM x * rowM y) := by ext; simp [vk, flat, Matrix.mul_apply, colM, rowM]

theorem flat_vk (z : Mat α β) (x y) : flat z ⬝ᵥ vk x y = x ᵥ* z ⬝ᵥ y := …  -- left out, as it's much like another proof

theorem flat_unflat (z : Mat α β) (x : α × γ → ℝ) (F : γ → Mat β β) (y) :
    flat z ⬝ᵥ unflat x ⊗ₖ (1 : Mat β β) *ᵥ cofan F *ᵥ y = x ᵥ* swapRows (cofan (z * F ·)) ⬝ᵥ y := …  -- left out, as it's much like another proof

/-- Each row is one of a stack of matrices. -/
def members (Z : Mat (κ × α) β) : Mat κ (α × β) := of fun k => flat (rowAt Z k)

theorem members_add (A B : Mat (κ × α) β) : members (A + B) = members A + members B := rfl
theorem members_sub (A B : Mat (κ × α) β) : members (A - B) = members A - members B := rfl

theorem fromRows_add (A B : Mat α β) (C D : Mat γ β) : fromRows A C + fromRows B D = fromRows (A + B) (C + D) := by ext (_ | _) <;> rfl

theorem members_mix (Z : Mat (κ × α) β) (e) : e ᵥ* members Z = flat (rowMix Z e) := by ext; /-> x✝ : α × β  ⊢ (e ᵥ* members Z) x✝ = flat (rowMix Z e) x✝ -/ simp [rowMix, flat, members, vecMul, dotProduct, Matrix.sum_apply]

theorem members_mul (P : Mat ι κ) (A : Mat γ α) (Z) (B : Mat β μ) : members (P ⊗ₖ A * Z * B) = P * members Z * Aᵀ ⊗ₖ B := by
  refine funext fun i => .trans (congrArg (fun z => flat (z * B)) (a₁ := rowAt (P ⊗ₖ A * Z) i) ?_) (members_mix Z (P i) ▸ flat_mul ..)
  --> i : ι  ⊢ rowAt (kroneckerMap (fun x1 x2 => x1 * x2) P A * Z) i = A * rowMix Z (P i)
  ext
  --> i✝ : γ;  j✝ : β
  --> ⊢ rowAt (kroneckerMap (fun x1 x2 => x1 * x2) P A * Z) i i✝ j✝ = (A * rowMix Z (P i)) i✝ j✝
  simp [rowAt, rowMix, Matrix.mul_apply, Fintype.sum_prod_type_right, Matrix.sum_apply, mul_sum, mul_left_comm, mul_assoc]

theorem members_left (P : Mat ι κ) (Z : Mat (κ × α) β) : members (P ⊗ₖ (1 : Mat α α) * Z) = P * members Z := by simpa using members_mul P (1 : Mat α α) Z (1 : Mat β β)

theorem fro_sq (A : Mat α β) : fro A ^ 2 = ∑ i, nm (A i) ^ 2 := by simp only [nm_sq]; /-> ⊢ flat A ⬝ᵥ flat A = ∑ x, A x ⬝ᵥ A x -/ exact Fintype.sum_prod_type _
theorem fro_members (Z : Mat (κ × α) β) : fro Z = fro (members Z) := by simp [fro, nm, dotProduct, Fintype.sum_prod_type]; /-> ⊢ √(∑ x, ∑ y, ∑ y_1, flat Z ((x, y), y_1) * flat Z ((x, y), y_1)) = √(∑ x, ∑ x_1, ∑ y, flat (members Z) (x, x_1, y) * flat (members Z) (x, x_1, y)) -/ rfl

/-- The other way to split a product. -/
def Split.ten' (a : Split U) (b : Split V) : Split (U.ten V) where
  __ := a.ten b
  K := a.K ⊗ₖ 1 + a.P ⊗ₖ b.K
  Kq := (a.Kq.kron .one).add (a.Pq.kron b.Kq)
  eq := by
    have e : a.P * U.F = U.F * a.P := by simp [Obj.F, a.Pq.twist]
    have f (s) (A : Mat _ U.ι) : U.d s * (U.F * A) = -(U.F * (U.d s * A)) := by simp [← mul_assoc, U.dF]
    have g (s) : a.P * (U.F * U.d s) = 0 := by rw [← mul_assoc, e, mul_assoc, Pd, mul_zero]
    have := congr($a.eq ⊗ₖ (1 : Mat V.ι V.ι) + a.P ⊗ₖ $b.eq)
    --> this : kroneckerMap (fun x1 x2 => x1 * x2) ((a.K * U.d true - U.d true * a.K) * U.d false + U.d false * (a.K * U.d true - U.d true * a.K) + a.P) 1 + kroneckerMap (fun x1 x2 => x1 * x2) a.P ((b.K * V.d true - V.d true * b.K) * V.d false + V.d false * (b.K * V.d true - V.d true * b.K) + b.P) = kroneckerMap (fun x1 x2 => x1 * x2) 1 1 + kroneckerMap (fun x1 x2 => x1 * x2) a.P 1
    --> ⊢ (long)
    simp [Split.ten, sub_eq_add_neg, mul_add, add_mul, ← mul_kronecker_mul, Pd, dP, e, f, mul_assoc, KF, U.dF, add_kronecker, kronecker_add, neg_kron, kron_neg,
      Commute.left_comm a.KF, show U.F * (U.F * a.P) = a.P by simp [← mul_assoc]] at this ⊢
    linear_combination (norm := abel) this

abbrev Split.co (a : Split U) (b : Split V) (W : Mat V.ι U.ι) := W * a.Kᵀ + b.K * W * a.Pᵀ

theorem Split.co_eq (a : Split U) (b : Split V) (z W) : flat z ᵥ* (a.ten' b).K ⬝ᵥ flat Wᵀ = (z * a.co b W).trace := by
  simp [ten', vecMul_add, flat_kron, flat_dot, Matrix.mul_add, Matrix.mul_assoc, trace_mul_comm _ᵀ]

variable [Cfg] [Idx α] [Idx β] [Idx γ] [Idx ι] [Idx κ]

theorem defect_eq {n} [Cnt n] (Y : Mat (Fin n) μ) (T : Mat μ μ) (x) (j : Fin n) : defect T x (fun n => var (Pi.single n 1) ᵥ* Y) j =
    let e : Mat (Fin n) Unit := shift 0 0
    (((shift 1 0 + e * (shift 0 0 : Mat Unit (Fin n))) * Y - e * rowM x) * T + (e * rowM x - Y) :) j := by
  have e : var (Pi.single (j - 1) 1) = ((shift 1 0 : Mat (Fin n) _) + (shift 0 0 : Mat (Fin n) Unit) * (shift 0 0 : Mat Unit (Fin n)) :) j := by
    ext; simp [var, shift, Pi.single_apply, Matrix.mul_apply]; /-> ⊢ (if ↑x✝ = ↑j - 1 then 1 else 0) = (if ↑j = ↑x✝ + 1 then 1 else 0) + if 0 = ↑x✝ then if ↑j = 0 then 1 else 0 else 0 -/ grind
  --> e : var (Pi.single (↑j - 1) 1) = (shift 1 0 + shift 0 0 * shift 0 0) j
  have k : ((shift 0 0 : Mat (Fin n) Unit) * rowM x) j = if j.1 = 0 then x else 0 := by ext; /-> x✝ : μ  ⊢ (shift 0 0 * rowM x) j x✝ = (if ↑j = 0 then x else 0) x✝ -/ simp [shift, rowM, Matrix.mul_apply, ite_apply]
  change _ - var (hot j) ᵥ* Y - _ = ((_ + _ : Mat (Fin n) (Fin n)) j ᵥ* Y - ((_ : Mat _ Unit) * rowM x :) j) ᵥ* T + (((_ : Mat _ Unit) * rowM x :) j - Y j)
  --> ⊢ (… (↑j - 1) ᵥ* T - var (hot j) ᵥ* Y - if ↑j = 0 then x ᵥ* T - x else 0) = ((shift 1 0 + shift 0 0 * shift 0 0) j ᵥ* Y - (shift 0 0 * rowM x) j) ᵥ* T + ((shift 0 0 * rowM x) j - Y j)
  simp only [e, k, var_hot, single_one_vecMul, sub_vecMul, row]
  --> ⊢ (… ᵥ* T - Y j - if ↑j = 0 then x ᵥ* T - x else 0) = (shift 1 0 + shift 0 0 * shift 0 0) j ᵥ* Y ᵥ* T - (if ↑j = 0 then x else 0) ᵥ* T + ((if ↑j = 0 then x else 0) - Y j)
  split <;> simp <;> abel

/-- What it takes to know `total`: a number, the trace of a matrix that `G` keeps, and the norm of another. -/
structure Drift (ι κ) [Fintype ι] [Fintype κ] [Idx ι] [Idx κ] (G : Mat α α) (total : ℝ) where
  (V : Mat ι κ) (E : Mat α α) (mid m : ℝ)
  [d1 : Den [] V] [d2 : Den [] E] [d3 : Den [] (scal mid)] [est : Est m]
  out : E * G = E ∧ |total - mid - E.trace| ≤ m * fro V ^ 2

attribute [instance] Drift.d1 Drift.d2 Drift.d3 Drift.est

def traceOf (x : Raw) (A : Mat ι ι) [Den [] A] : Given (Den [] (scal A.trace)) := given by
  --> ⊢ Den [] (scal A.trace)
  have e : vect x = flat (1 : Mat ι ι) := funext fun (i, j) => (fact [hot i, hot j] : entry (mat x) () (i, j) = entry (1 : Mat ι ι) i j)
  letI : Vect [] (vect x : ι × ι → ℝ) := { col := .via (mat x)ᵀ }
  letI := Vect.via (E := []) _ e
  infer_instance

def Drift.sub (x : Raw) {L : Mat γ α} {R : Mat α γ} {s t} (a : Drift ι κ (R * L) s) (b : Drift ι β (R * L) t) (c z : ℝ)
    [Den [] L] [Den [] R] [Den [] (scal c)] [Den [] (scal z)] [Est c] : Given (Some (|c * (s - t) - z| ≤ ·)) := given by
  --> ⊢ Some fun x => |c * (s - t) - z| ≤ x
  let P : Mat γ (Dim x⟪rank⟫) := mat x⟪P⟫; let Q : Mat (Dim x⟪rank⟫) γ := mat x⟪Q⟫
  letI := (traceOf x⟪cup⟫ (Q * P)).get
  let e := (frob x⟪centre⟫ (scal (c * (a.mid - b.mid + (Q * P).trace) - z))).get
  let f := (frob x⟪trace⟫ (L * (a.E - b.E) * R - P * Q)).get
  let g := (frob x⟪errors⟫ (fromCols a.V b.V)).get
  refine ⟨e.val + c * (f.val * √(size γ) + max a.m b.m * g.val ^ 2), ?_⟩
  --> ⊢ |c * (s - t) - z| ≤ e.val + c * (f.val * √↑(size γ) + max a.m b.m * g.val ^ 2)
  have := Est.pos c; have := Est.pos a.m
  --> this✝ : 0 ≤ c;  this : 0 ≤ a.m
  have n : fro (fromCols a.V b.V) ^ 2 = fro a.V ^ 2 + fro b.V ^ 2 := by simp only [↓fro_sq, nm_sq, dotProduct, Fintype.sum_sum_type, sum_add_distrib]; /-> ⊢ ∑ x, ∑ a₁, a.V.fromCols b.V x (Sum.inl a₁) * a.V.fromCols b.V x (Sum.inl a₁) + ∑ x, ∑ a₂, a.V.fromCols b.V x (Sum.inr a₂) * a.V.fromCols b.V x (Sum.inr a₂) = ∑ i, ∑ i_1, a.V i i_1 * a.V i i_1 + ∑ i, ∑ i_1, b.V i i_1 * b.V i i_1 -/ rfl
  have o : √(size γ) = fro (1 : Mat γ γ) := by simp [fro, nm, flat_dot, Fintype.card_congr (Idx.e (ι := γ))]
  have i (x) : fro (scal x) = |x| := by simp [fro, nm, dotProduct, flat, scal, Real.sqrt_mul_self_eq_abs]
  grw [← e.out, ← f.out, ← g.out, o, i, ← abs_trace, n, mul_add (max ..)]
  --> ⊢ |c * (s - t) - z| ≤ |c * (a.mid - b.mid + (Q * P).trace) - z| + c * (|((L * (a.E - b.E) * R - P * Q) * 1).trace| + (max a.m b.m * fro a.V ^ 2 + max a.m b.m * fro b.V ^ 2))
  nth_grw 1 [← le_max_left a.m, ← le_max_right a.m]
  --> ⊢ |c * (s - t) - z| ≤ … + c * (… + (a.m * fro a.V ^ 2 + b.m * fro b.V ^ 2))
  grw [← a.out.2, ← b.out.2, ← abs_sub (s - _ - _), ← abs_add_le (trace _), ← abs_of_nonneg (Est.pos c), ← abs_mul, ← abs_add_le, abs_of_nonneg (Est.pos c),
    mul_one, trace_sub, trace_mul_cycle, trace_mul_comm (R * L), sub_mul, a.out.1, b.out.1, trace_sub, trace_mul_comm P]
  --> ⊢ |c * (s - t) - z| ≤ |… + c * (a.E.trace - b.E.trace - (Q * P).trace + (s - a.mid - a.E.trace - (t - b.mid - b.E.trace)))|
  exact le_of_eq (congrArg _ (by ring))

variable [Idx U.ι] [Idx M.ι] [Idx V.ι] [Idx H.ι] [Stored U] [Stored M] [Stored H]

def Parts.exact (a : Parts H) (b : Parts U) (f) (z : Mat H.ι U.ι) [Den [f] z] : Given (Exact (H.ten U).S₀ (flat z)) := given by
  --> ⊢ Exact (H.ten U).S₀ (flat z)
  obtain ⟨d, p, q⟩ : (∀ s, (H.d s)ᵀ * z + H.Fᵀ * z * U.d s = 0) ∧ a.a.Pᵀ * z * b.a.P = 0 ∧ charge H.q * z + z * charge U.q = 0 := fact [f]
  refine .zero ((a.a.ten b.a).exact (fun s => ?_) ((flat_kron ..).trans (congrArg flat p))) fun p n => ?_
  --> s : Bool  ⊢ flat z ᵥ* (H.ten U).d s = 0
  · simpa only [vecMul_add, flat_kron, Matrix.mul_one] using! congrArg flat (d s)
  --> p : (H.ten U).ι;  n : flat z p ≠ 0  ⊢ (H.ten U).q p = 0
  · rify
    --> ⊢ ↑(H.q p.1) + ↑(U.q p.2) = 0
    exact mul_right_cancel₀ n (by simpa [charge, flat, add_mul, mul_comm (z ..)] using congrFun₂ q p.1 p.2)

variable {K : Ket (H.ten U) V} (f : Factors M K) (B : Link U.dual (U.dual.ten V) U.dual) (x y : Raw)

abbrev Factors.half : Mat (κ × V.ι × U.ι) (H.ι × U.ι) := (mat x⟪step⟫ : Mat (κ × V.ι × U.ι) (M.ι × U.ι)) * f.split

variable (κ) in
def Factors.family : Given (∀ k : κ, rowAt (f.half x) k = cofan (rowAt (mat x : Mat (κ × U.ι) (H.ι × U.ι)) k * colAt K.A.m ·)) := given by
  --> ⊢ ∀ (k : κ), rowAt (f.half x) k = cofan fun x_1 => rowAt (mat x) k * colAt K.A.m x_1
  refine fun k => funext fun (c, i) => congrFun (?_ : rowAt (rowAt (mat x⟪step⟫ : Mat (κ × V.ι × U.ι) (M.ι × U.ι)) k) c * f.split = (_ : Mat U.ι (H.ι × U.ι)) * colAt K.A.m c) i
  --> k : κ;  x✝ : V.ι × U.ι;  c : V.ι;  i : U.ι
  --> ⊢ rowAt (rowAt (mat x⟪step⟫) k) c * f.split = rowAt (mat x) k * colAt K.A.m c
  rw [(fact [hot k, hot c] : rowAt _ c = rowAt (mat x : Mat (κ × U.ι) (H.ι × U.ι)) k * rowAt f.inp c ⊗ₖ (1 : Mat U.ι U.ι)), Matrix.mul_assoc, ← f.hi]

variable (κ) in
abbrev Factors.stepped : Mat (κ × U.ι) (H.ι × U.ι) := (1 : Mat κ κ) ⊗ₖ (swapRows B.A.f.m)ᵀ * f.half x

theorem Factors.step (h : ∀ k : κ, rowAt (f.half x) k = cofan (rowAt (mat x : Mat (κ × U.ι) (H.ι × U.ι)) k * colAt K.A.m ·)) :
    members (f.stepped κ B x) = members (mat x) * (K.lat B.bra).m := by
  refine funext fun k => .trans (congrArg flat (a₁ := rowAt (f.stepped κ B x) k) (Matrix.ext fun _ _ => ?_)) ((flat_along _ _ (rowAt (mat x) k)).symm.trans (congrArg _ (K.lat_m B.bra).symm))
  --> k : κ;  x✝¹ : U.ι;  x✝ : H.ι × U.ι
  --> ⊢ rowAt (stepped κ f B x) k x✝¹ x✝ = ((cofan (rowAt (swapRows B.bra.A.m)))ᵀ * cofan fun x_1 => rowAt (mat x) k * colAt K.A.m x_1) x✝¹ x✝
  rw [← h]
  --> ⊢ rowAt (stepped κ f B x) k x✝¹ x✝ = ((cofan (rowAt (swapRows B.bra.A.m)))ᵀ * rowAt (f.half x) k) x✝¹ x✝
  simp [Matrix.mul_apply (N := f.half x), Matrix.mul_apply (M := _ᵀ), Fintype.sum_prod_type, Matrix.one_apply, rowAt, cofan]

def Factors.back (z : Mat U.ι (H.ι × U.ι)) [Den [] z] :
    Given ((K.lat B.bra).m *ᵥ (upend * triple U H x) *ᵥ flat z = flat (f.merge * (mat y : Mat (M.ι × U.ι) U.ι))ᵀ) := given by
  --> ⊢ (K.lat B.bra).m *ᵥ (upend * triple U H x) *ᵥ flat z = flat (f.merge * mat y)ᵀ
  rw [mulVec_mulVec, (f.halves B x).get, ← kroneckerMap_transpose]
  --> ⊢ (kroneckerMap (fun x1 x2 => x1 * x2) 1 f.merge * (upend * triple U M x⟪half⟫) * kroneckerMap (fun x1 x2 => x1 * x2) 1ᵀ f.mergeᵀ) *ᵥ flat z = flat (f.merge * mat y)ᵀ
  simp only [← mulVec_mulVec, kron_flat, transpose_one, Matrix.one_mul]
  --> ⊢ … *ᵥ upend *ᵥ flat (mat x⟪half⟫⟪top⟫ * (z * f.mergeᵀᵀ) * (kroneckerMap (fun x1 x2 => x1 * x2) (mat x⟪half⟫⟪leg⟫) (mat x⟪half⟫⟪low⟫))ᵀ) = flat (f.merge * mat y)ᵀ
  refine .trans (congrArg _ (funext fun (i, m, j) => ?_)) ((kron_flat (mat y)ᵀ ..).trans (by simp))
  --> x✝ : U.ι × M.ι × U.ι;  i : U.ι;  m : M.ι;  j : U.ι
  --> ⊢ (upend *ᵥ …) (i, m, j) = flat (mat y)ᵀ (i, m, j)
  exact (congrFun (pm_mulVec ..) _).trans (fact [hot i, hot m, hot j] : entry _ j (m, i) = entry (mat y) (m, j) i)

def Factors.prunes (p q : Mat U.ι U.ι) [Den [] p] [Den [] q] [Den [] pᵀ] [Den [] qᵀ] :
    Given (Prunes (K.lat B.bra) (upend * triple U H x) (p ⊗ₖ ((1 : Mat H.ι H.ι) ⊗ₖ q)) (q ⊗ₖ ((1 : Mat H.ι H.ι) ⊗ₖ p))) := given by
  --> ⊢ Prunes (K.lat B.bra) (upend * triple U H x) (kroneckerMap (fun x1 x2 => x1 * x2) p (kroneckerMap (fun x1 x2 => x1 * x2) 1 q)) (kroneckerMap (fun x1 x2 => x1 * x2) q (kroneckerMap (fun x1 x2 => x1 * x2) 1 p))
  letI := f.den; letI := B.A.den
  refine ⟨⟨(neutral U.dual U.dual p).get.kron (Hg.one.kron (neutral U U q).get rfl), (neutral U.dual U.dual q).get.kron (Hg.one.kron (neutral U U p).get rfl)⟩,
    ⟨?_, ?_⟩, ⟨?_, ?_⟩, ⟨?_, ?_⟩, ?_⟩ <;> probe

abbrev Residuals (n : ℕ) := Unit ⊕ Fin n ⊕ Fin n

theorem fro_residuals {n} (x : μ → ℝ) (R Z : Mat (Fin n) μ) (k : Mat μ μ) (G : Mat μ ι) (w u) {a b c v : ℝ} (h : v ≠ 0) :
    a * nm (x ᵥ* k ᵥ* G) ^ 2 + b * ∑ j, (w j * nm (R j ᵥ* k ᵥ* G)) ^ 2 + c * ∑ j, (u j * nm (Z j ᵥ* k ᵥ* G)) ^ 2 ≤
      max (a / v / v) (max b c) * fro (fromRows (v • rowM x) (fromRows (diagonal w * R) (diagonal u * Z)) * (k * G)) ^ 2 := by
  have e (w) (R : Mat (Fin n) μ) (j) : (diagonal w * R :) j = w j • R j := funext (diagonal_mul _ _ _)
  rw [fro_sq, Fintype.sum_sum_type, Fintype.sum_sum_type, Fintype.sum_unique (ι := Unit), mul_add, mul_add, ← add_assoc]
  --> ⊢ … ≤ max (a / v / v) (max b c) * nm (… (Sum.inl default)) ^ 2 + max (a / v / v) (max b c) * ∑ a₁, nm (((v • rowM x).fromRows ((diagonal w * R).fromRows (diagonal u * Z)) * (k * G)) (Sum.inr (Sum.inl a₁))) ^ 2 + max (a / v / v) (max b c) * ∑ a₂, nm (((v • rowM x).fromRows ((diagonal w * R).fromRows (diagonal u * Z)) * (k * G)) (Sum.inr (Sum.inr a₂))) ^ 2
  nth_grw 1 [← le_max_left, ← le_max_right, ← le_max_left, ← le_max_right, ← le_max_right]
  --> ⊢ … ≤ a / v / v * … + b * … + c * …
  change _ ≤ _ * nm ((v • x) ᵥ* _) ^ 2 + _ * ∑ j, nm ((diagonal w * R) j ᵥ* _) ^ 2 + _ * ∑ j, nm ((diagonal u * Z) j ᵥ* _) ^ 2
  --> ⊢ … ≤ a / v / v * nm ((v • x) ᵥ* (k * G)) ^ 2 + b * ∑ j, nm ((diagonal w * R) j ᵥ* (k * G)) ^ 2 + c * ∑ j, nm ((diagonal u * Z) j ᵥ* (k * G)) ^ 2
  simp only [e, smul_vecMul, nm_smul, mul_pow, sq_abs, vecMul_vecMul]
  --> ⊢ a * nm (x ᵥ* (k * G)) ^ 2 + b * ∑ x, w x ^ 2 * nm (R x ᵥ* (k * G)) ^ 2 + c * ∑ x, u x ^ 2 * nm (Z x ᵥ* (k * G)) ^ 2 ≤ a / v / v * (v ^ 2 * nm (x ᵥ* (k * G)) ^ 2) + b * ∑ x, w x ^ 2 * nm (R x ᵥ* (k * G)) ^ 2 + c * ∑ x, u x ^ 2 * nm (Z x ᵥ* (k * G)) ^ 2
  exact le_of_eq (by field)

def Factors.drift (G : Mat U.ι U.ι) [Den [] G] (n d : ℕ) [Cnt n] [Cnt d] : Given (Drift (Residuals (2 * n + 2 + d) × U.ι) (M.ι × U.ι) G
    ((K.st (2 * n + 2 + d) ≫ B.bra.st _).c - (K.st (2 * n + 2) ≫ B.bra.st _).c)) := given by
  --> ⊢ Drift (Residuals (2 * n + 2 + d) × U.ι) (M.ι × U.ι) G ((K.st (2 * n + 2 + d) ≫ B.bra.st (2 * n + 2 + d)).c - (K.st (2 * n + 2) ≫ B.bra.st (2 * n + 2)).c)
  let J := Fin (2 * n + 2 + d); let κ := Dim x⟪members⟫; let ι := H.ι × U.ι
  let a := (parts U.dual y⟪upper⟫).get; let b := (parts (H.ten U) x⟪lower⟫).get
  let X : Mat (Unit × U.ι) ι := mat x⟪X⟫; let Z : Mat (κ × U.ι) ι := mat x⟪Z⟫
  let C : Mat J κ := mat x⟪mix⟫; let l : Mat Unit κ := mat x⟪wall⟫; let e : Mat J Unit := shift 0 0
  let p : Mat U.ι U.ι := mat y⟪p⟫; let q : Mat U.ι U.ι := mat y⟪q⟫
  let k : Mat U.ι U.ι := mat x⟪k⟫; let k' : Mat ι ι := mat x⟪k'⟫
  let w : Mat J J := diagonal (datums (num x⟪w⟫) 0); let u : Mat J J := diagonal (datums (num x⟪u⟫) 0)
  let v := pnum x⟪v⟫; let A := pnum x⟪A⟫; let s := pnum x⟪U⟫; let t := pnum x⟪V⟫
  let δ := f.stepped Unit B x⟪X⟫ - X
  let Y (f) := rowMix Z (var f ᵥ* C)
  let back (x) := a.a.co b.a (f.merge * (mat x⟪back⟫ : Mat (M.ι × U.ι) U.ι))
  let c := (f.contr B x).get
  let ρ := max c.2.val (pnum x⟪rate⟫ / pnum x⟪unit⟫)
  let R : Mat (Residuals _ × U.ι) ι := fromRows ((v : ℝ) • 1 : Mat Unit Unit) 0 ⊗ₖ pᵀ * δ * (1 : Mat H.ι H.ι) ⊗ₖ q +
    fromRows 0 (fromRows (w * ((shift 1 0 + e * (shift 0 0 : Mat Unit J)) * C - e * l)) 0) ⊗ₖ (1 : Mat U.ι U.ι) * f.stepped κ B x⟪Z⟫ +
    fromRows 0 (fromRows (w * (e * l - C)) (u * C)) ⊗ₖ (1 : Mat U.ι U.ι) * Z
  letI := a.K; letI := a.P; letI := a.KT; letI := a.PT; letI := b.K; letI := b.P; letI := B.A.col; letI := B.A.den; letI := B.left; letI := f.l
  letI : Den [] (rowM B.A.φ) := .via (colM B.A.φ)ᵀ
  refine ⟨1 ⊗ₖ (k * (mat x⟪E⟫ : Mat U.ι U.ι))ᵀ * R * (k' * (f.merge * (mat x⟪W⟫ : Mat (M.ι × U.ι) _))),
    (d : ℝ) • pᵀ * (rowAt δ () * back x⟪X⟫) + Y (Pi.single (n + 1) 1) * back x⟪Z⟫,
    d * (U.v ᵥ* rowAt X () ⬝ᵥ f.φ + B.A.φ ᵥ* swapRows (rowAt (f.half x⟪X⟫) ()) ⬝ᵥ vk H.w U.w),
    c.1.val / (2 : ℕ) * max (d * geom ρ / v / v) (max (ρ ^ (2 * n + 1) * ((1 : ℕ) + ρ ^ d) / A + ((2 : ℕ) / t) ^ 2) (((1 : ℕ) / s) ^ 2)), ?_, ?_⟩
  --> ⊢ (↑d • pᵀ * (rowAt δ () * back x⟪X⟫) + Y (Pi.single (n + 1) 1) * back x⟪Z⟫) * G = ↑d • pᵀ * (rowAt δ () * back x⟪X⟫) + Y (Pi.single (n + 1) 1) * back x⟪Z⟫
  · simp only [back, Split.co, Matrix.add_mul, Matrix.mul_assoc, (fact : a.a.Kᵀ * G = a.a.Kᵀ ∧ a.a.Pᵀ * G = a.a.Pᵀ)]
  --> ⊢ |… - … - ↑d * (U.v ᵥ* rowAt X () ⬝ᵥ f.φ + B.A.φ ᵥ* swapRows (rowAt (f.half x⟪X⟫) ()) ⬝ᵥ vk H.w U.w) - (↑d • pᵀ * (rowAt δ () * back x⟪X⟫) + Y (Pi.single (n + 1) 1) * back x⟪Z⟫).trace| ≤ c.fst.val / ↑2 * max (↑d * geom ρ / ↑v / ↑v) (max (ρ ^ (2 * n + 1) * (↑1 + ρ ^ d) / ↑A + (↑2 / ↑t) ^ 2) ((↑1 / ↑s) ^ 2)) * fro (kroneckerMap (fun x1 x2 => x1 * x2) 1 (k * mat x⟪E⟫)ᵀ * R * (k' * (f.merge * mat x⟪W⟫))) ^ 2
  have hX := (f.family Unit x⟪X⟫).get
  --> hX : ∀ (k : Unit), rowAt (f.half x⟪X⟫) k = cofan fun x_1 => rowAt (mat x⟪X⟫) k * colAt K.A.m x_1
  have hδ : flat (rowAt X ()) ᵥ* (K.lat B.bra).m - flat (rowAt X ()) = flat (rowAt δ ()) := congr($(f.step B _ hX) () - _).symm
  have hl : rowM (B.bra.ten K.toEnds).l.ket = l * members Z := funext fun _ => by
    --> x✝ : Unit  ⊢ rowM (Hom.ket (B.bra.ten K.toEnds).l) x✝ = (l * members Z) x✝
    rw [Ends.ten_ket, vk_flat, (fact : colM B.l.ket * rowM K.l.ket = rowMix Z (l.row ())), ← members_mix]; /-> ⊢ rowM (l.row () ᵥ* members Z) x✝ = (l * members Z) x✝ -/ rfl
  have lt : ρ * (4 : ℕ) / (3 : ℕ) < 1 := fact
  have h := (f.turn B x).get.total (c.2.out ρ le_sup_left) (k := k ⊗ₖ k') (a := a.a.ten b.a) (z := flat (rowAt X ())) (Z := fun j => var (Pi.single j 1) ᵥ* (C * members Z))
    (a.a.ten' b.a) (f.cost.pass B.A.cost) (by probe) (f.ends B x).get (by rw [show (Rung H U).v = _ from vk_flat ..]; /-> ⊢ Exact (U.dual.ten (H.ten U)).S₀ (flat (rowAt X ()) - flat (colM U.dual.v * rowM (H.ten U).v)) -/ exact (a.exact b 0 (rowAt X () - colM U.w * rowM (vk H.v U.v))).get)
    (fun j => by rw [← vecMul_vecMul, members_mix]; exact (a.exact b (Pi.single j 1) _).get) (f.prunes B x p q).get
    (by rw [hδ, flat_kron]; exact congrArg flat fact) (weighted (num x⟪w⟫) (num x⟪u⟫) (pnum x⟪rate⟫) (pnum x⟪unit⟫) n (2 * n + 2 + d) A (s * t)).get
    ⟨by positivity, le_sup_right, by push_cast at lt; linarith only [lt], Nat.succ_pos _, Nat.succ_pos _, Nat.succ_pos _⟩
  refine le_of_eq_of_le ?_ (h.trans ?_)
  · have o (z) : z ᵥ* (a.a.ten' b.a).K ⬝ᵥ vk U.v (vk H.w U.w) = 0 := by
      simp [← dotProduct_mulVec, Split.ten', add_mulVec, mulVec_vk, (fact : a.a.K *ᵥ U.v = 0 ∧ b.a.K *ᵥ vk H.w U.w = 0)]
    simp only [K.st_st, hδ, ← vecMul_vecMul, members_mix, ← flat_sub, dotProduct_add, dotProduct_sub, o, flat_vk, flat_unflat, trace_add, smul_mul, trace_smul]
    rw [(f.back B x x⟪X⟫⟪back⟫ (rowAt X ())).get, (f.back B x x⟪Z⟫⟪back⟫ (Y (Pi.single (n + d) 1) - Y (Pi.single n 1))).get, a.a.co_eq b.a, a.a.co_eq b.a, hX, sub_zero,
      trace_mul_comm pᵀ, Matrix.mul_assoc (rowAt δ ()), (fact : back x⟪X⟫ * pᵀ = back x⟪X⟫)]
    rfl
  have := Est.pos c.1.val
  --> this : 0 ≤ c.fst.val  ⊢ (long)
  have m : members R = fromRows ((v : ℝ) • rowM (flat (rowAt δ ()) ᵥ* p ⊗ₖ ((1 : Mat H.ι H.ι) ⊗ₖ q))) (fromRows (w * (((shift 1 0 + e * (shift 0 0 : Mat Unit J)) *
      (C * members Z) - e * (l * members Z)) * (K.lat B.bra).m + (e * (l * members Z) - C * members Z))) (u * (C * members Z))) := by
    simp only [R, members_add, members_mul, members_left, f.step B _ (f.family κ x⟪Z⟫).get, fromRows_mul, fromRows_add, Matrix.zero_mul, add_zero, zero_add]
    --> ⊢ (↑v • 1 * members δ * kroneckerMap (fun x1 x2 => x1 * x2) pᵀᵀ …).fromRows ((w * ((shift 1 0 + e * shift 0 0) * C - e * l) * (members (mat x⟪Z⟫) * (K.lat B.bra).m) + w * (e * l - C) * members Z).fromRows (u * C * members Z)) = (↑v • rowM (flat (rowAt δ ()) ᵥ* kroneckerMap (fun x1 x2 => x1 * x2) p (kroneckerMap (fun x1 x2 => x1 * x2) 1 q))).fromRows …
    simp only [Matrix.mul_add, Matrix.mul_assoc, Matrix.sub_mul, smul_mul, Matrix.one_mul]; rfl
  rw [fro_members (_ * R * _), members_mul, Matrix.one_mul, transpose_transpose, mul_kronecker_mul, m, mul_assoc _ (max ..)]
  grw [← fro_residuals _ _ _ _ _ _ _ (by positivity)]
  simp only [sum_range, defect_eq, div_eq_inv_mul (Finset.sum ..), hl, hδ, datums, Nat.cast_zero, sub_zero, show ∀ j : J, var (Pi.single j 1) = _ from var_hot, single_one_vecMul]
  rw [div_pow, div_pow, Nat.cast_one, one_pow, one_div, ← Nat.cast_pow 2]
  rfl

end
end R

end

section -- R.Words



/-! The squared norm of the residual is a sum over words. Its symmetry lets a sketch drop the negative charges. -/
namespace R
open Matrix Kronecker Finset
noncomputable section
variable {P ι κ α : Type} [Fintype P] [Fintype ι] [Fintype κ] [Fintype α] [DecidableEq P] [DecidableEq ι] [DecidableEq κ] {G H : Mat κ κ} {A : P → Mat κ κ}

abbrev Transfer (κ) := Module.End ℝ (Mat κ κ)

def krs (A : P → Mat κ κ) : Transfer κ := ∑ p, .mulRight ℝ (A p)ᵀ ∘ₗ .mulLeft ℝ (A p)
abbrev krs₁ (M : Mat κ κ) := krs fun _ : Unit => M
def quad (G : Mat κ κ) (x : κ → ℝ) := x ᵥ* G ⬝ᵥ x
def mass (G : Mat κ κ) (X : Mat α κ) := ∑ i, quad G (X i)

theorem krs_apply : krs A G = ∑ p, A p * G * (A p)ᵀ := by simp [krs]
theorem quad_conj (A : Mat α κ) (x) : quad (A * G * Aᵀ) x = quad G (x ᵥ* A) := by simp [quad, dot_gram]
theorem quad_krs (x) : quad (krs A G) x = ∑ p, quad G (x ᵥ* A p) := by simp only [← quad_conj]; /-> ⊢ quad ((krs A) G) x = ∑ x_1, quad (A x_1 * G * (A x_1)ᵀ) x -/ simp [quad, krs_apply, vecMul_sum, sum_dotProduct]
theorem quad_smul (c : ℝ) (x) : quad G (c • x) = c ^ 2 * quad G x := by simp [quad, smul_vecMul]; /-> ⊢ c * (c * x ᵥ* G ⬝ᵥ x) = c ^ 2 * x ᵥ* G ⬝ᵥ x -/ ring
theorem quad_pos (h : G.PosSemidef) (x) : 0 ≤ quad G x := by simpa [quad, dotProduct_mulVec] using h.dotProduct_mulVec_nonneg x

theorem IsQ.quad (h : G.PosSemidef) : IsQ (quad G) :=
  ⟨quad_pos h, fun x v => ⟨(x ᵥ* G ⬝ᵥ v + v ᵥ* G ⬝ᵥ x) / 2, fun t => by simp [R.quad, add_vecMul, smul_vecMul]; /-> ⊢ x ᵥ* G ⬝ᵥ x + t * v ᵥ* G ⬝ᵥ x + t * (x ᵥ* G ⬝ᵥ v + t * v ᵥ* G ⬝ᵥ v) = x ᵥ* G ⬝ᵥ x + 2 * ((x ᵥ* G ⬝ᵥ v + v ᵥ* G ⬝ᵥ x) / 2) * t + v ᵥ* G ⬝ᵥ v * t ^ 2 -/ ring⟩⟩

theorem psd_conj (h : G.PosSemidef) (A : Mat α κ) : (A * G * Aᵀ).PosSemidef := h.mul_mul_conjTranspose_same A
theorem psd_krs (h : G.PosSemidef) : (krs A G).PosSemidef := krs_apply (A := A) ▸ posSemidef_sum _ fun _ _ => psd_conj h _
theorem psd_gram (X : Mat α κ) : (Xᵀ * X).PosSemidef := posSemidef_conjTranspose_mul_self X
theorem mass_pos (h : G.PosSemidef) (X : Mat α κ) : 0 ≤ mass G X := sum_nonneg fun _ _ => quad_pos h _
theorem mass_eq (X : Mat α κ) : mass G X = (Xᵀ * X * G).trace := trace_mul_cycle X G Xᵀ
theorem mass_mul (W : Mat α ι) (X : Mat ι κ) : mass G (W * X) = mass (X * G * Xᵀ) W := sum_congr rfl fun _ _ => (quad_conj ..).symm

theorem mass_le {W : Mat α ι} (e : W * (Wᵀ * W) = W) (h : G.PosSemidef) (X : Mat ι κ) : mass G (W * X) ≤ mass G X := by
  have := mass_pos (psd_conj h X) (1 - Wᵀ * W)
  --> this : 0 ≤ mass (X * G * Xᵀ) (1 - Wᵀ * W)
  rw [mass_mul]
  --> ⊢ mass (X * G * Xᵀ) W ≤ mass G X
  simpa [mass_eq (κ := ι), Matrix.mul_sub, Matrix.sub_mul, Matrix.mul_assoc Wᵀ, e] using! this

/-- One exact row and the random rows orthogonal to it lose nothing. -/
theorem deflate (h : G.PosSemidef) (X : Mat ι κ) (C) : mass G X ≤ quad G (((3 - C ⬝ᵥ C) / 2) • C ᵥ* X) + mass G ((1 - colM C * rowM C) * X) := by
  have e : (1 - colM C * rowM C)ᵀ * (1 - colM C * rowM C) = 1ᵀ * 1 + (C ⬝ᵥ C - 2) • ((rowM C)ᵀ * rowM C) := by
    rw [show (rowM C)ᵀ = colM C from rfl, show colM C * rowM C = _ from (vecMulVec_eq Unit C C).symm]
    --> ⊢ (1 - vecMulVec C C)ᵀ * (1 - vecMulVec C C) = 1ᵀ * 1 + (C ⬝ᵥ C - 2) • vecMulVec C C
    simp [mul_sub, sub_mul, vecMulVec_mul_vecMulVec]; /-> ⊢ 1 - vecMulVec C C - (vecMulVec C C - (C ⬝ᵥ C) • vecMulVec C C) = 1 + (C ⬝ᵥ C - 2) • vecMulVec C C -/ module
  rw [mass_mul, mass_eq (_ - _), e, add_mul, smul_mul, trace_add, trace_smul, ← mass_eq, ← mass_eq, ← mass_mul, Matrix.one_mul, quad_smul,
    show mass _ (rowM C) = _ from (Fintype.sum_unique _).trans (quad_conj X C), smul_eq_mul]
  --> ⊢ mass G X ≤ ((3 - C ⬝ᵥ C) / 2) ^ 2 * quad G (C ᵥ* X) + (mass G X + (C ⬝ᵥ C - 2) * quad G (C ᵥ* X))
  linarith [mul_nonneg (quad_pos h (C ᵥ* X)) (sq_nonneg (1 - C ⬝ᵥ C))]

variable (κ) in
/-- The charge `Z`, the flips `J`, the sectors `φ` of charge 3, 2, 1, 0 and 0, and the maps `N` that bring everything into those. -/
structure Fold where
  (Z : Mat κ κ) (J N : Fin 2 → Mat κ κ) (φ : Fin 5 → Mat κ κ)
  eq : Zᵀ = Z ∧ J 0 = 1 ∧ J 1 * (J 1)ᵀ = 1 ∧ J 1 * Z = -(Z * J 1) ∧ (J 1)ᵀ * (J 1)ᵀ = J 1 * J 1
  charge (σ : Fin 5) : φ σ * Z = ((3 - σ : ℕ) : ℝ) • φ σ ∧ φ σ * (1 - J 1 * J 1) = (((3 - σ) % 2 * 2 : ℕ) : ℝ) • φ σ
  neutral : φ 3 * J 1 = φ 3 ∧ φ 4 * J 1 = -φ 4 ∧ N 1 * φ 3 = 0 ∧ N 1 * φ 4 = 0
  sum : N 0 * ∑ σ, φ σ + N 1 * (∑ σ, φ σ) * J 1 = 1

namespace Fold
variable (f : Fold κ)

structure Inv (G : Mat κ κ) : Prop where
  psd : G.PosSemidef
  Z : Commute f.Z G
  J : f.J 1 * G * (f.J 1)ᵀ = G

/-- Adjoint transfers that keep the invariant forms. -/
structure Adj (S T : Transfer κ) : Prop where
  eq (G H : Mat κ κ) : (G * S H).trace = (T G * H).trace
  psd {G : Mat κ κ} : G.PosSemidef → (S G).PosSemidef
  left {G : Mat κ κ} : f.Inv G → f.Inv (S G)
  right {G : Mat κ κ} : f.Inv G → f.Inv (T G)

abbrev twirl : Transfer κ := krs (fun i => (f.J i)ᵀ) * krs (fun i => (f.φ i)ᵀ)

variable {f} {S T S' T' : Transfer κ} {a b : ℝ}

namespace Inv
variable (h : f.Inv G)
include h

theorem lin (k : f.Inv H) (a0 : 0 ≤ a) (b0 : 0 ≤ b) : f.Inv (a • G + b • H) :=
  ⟨(h.psd.smul a0).add (k.psd.smul b0), (h.Z.smul_right a).add_right (k.Z.smul_right b), by simp [mul_add, add_mul, h.J, k.J]⟩

theorem apart {X Y : Mat κ κ} (x : X * f.Z = a • X) (y : Y * f.Z = b • Y) (n : a ≠ b) : X * G * Yᵀ = 0 := by
  have : (a - b) • (X * G * Yᵀ) = X * f.Z * G * Yᵀ - X * G * (Y * f.Z)ᵀ := by simp [x, y, sub_smul]
  simpa [mul_assoc, f.eq, h.Z.left_comm, sub_ne_zero.2 n] using this

theorem flip (X Y : Mat κ κ) : X * f.J 1 * G * (Y * f.J 1)ᵀ = X * G * Yᵀ := by simpa [mul_assoc] using congr(X * $h.J * Yᵀ)

theorem sum (X : Fin 5 → Mat α κ) : (∑ σ, X σ * f.φ σ) * G * (∑ σ, X σ * f.φ σ)ᵀ = ∑ σ, X σ * f.φ σ * G * (X σ * f.φ σ)ᵀ := by
  simp only [transpose_sum, Matrix.mul_sum, Matrix.sum_mul]
  --> ⊢ ∑ x, ∑ a, X a * f.φ a * G * (X x * f.φ x)ᵀ = ∑ σ, X σ * f.φ σ * G * (X σ * f.φ σ)ᵀ
  refine sum_congr rfl fun j _ => Fintype.sum_eq_single j fun i n => ?_
  --> j : Fin 5;  x✝ : j ∈ univ;  i : Fin 5;  n : i ≠ j  ⊢ X i * f.φ i * G * (X j * f.φ j)ᵀ = 0
  suffices f.φ i * G * (f.φ j)ᵀ = 0 by simpa [Matrix.mul_assoc] using congr(X i * $this * (X j)ᵀ)
  obtain n | ⟨rfl, rfl⟩ | ⟨rfl, rfl⟩ : 3 - i.1 ≠ 3 - j.1 ∨ i = 3 ∧ j = 4 ∨ i = 4 ∧ j = 3 := by omega
  · exact h.apart (f.charge i).1 (f.charge j).1 (mod_cast n)
  --> ⊢ f.φ 3 * G * (f.φ 4)ᵀ = 0
  all_goals exact (show ∀ A : Mat κ κ, A = -A → A = 0 from fun _ => (self_eq_neg (G := κ → κ → ℝ)).1) _ ((h.flip ..).symm.trans (by simp [f.neutral]))

theorem sectors : krs f.φ G = (∑ σ, f.φ σ) * G * (∑ σ, f.φ σ)ᵀ := by simpa [krs_apply] using (h.sum (α := κ) 1).symm

theorem fold : krs f.N (krs f.φ G) = G := by
  have e (i j) : f.N 1 * f.φ i * f.J 1 * G * (f.N 0 * f.φ j)ᵀ = 0 := by
    obtain n | rfl | rfl : 0 < 3 - i.1 ∨ i = 3 ∨ i = 4 := by omega
    · refine h.apart (a := -(3 - i : ℕ)) (b := (3 - j : ℕ)) ?_ ?_ (neg_lt_iff_pos_add.2 (by positivity)).ne <;> simp only [mul_assoc, f.eq, mul_neg, ← mul_assoc (f.φ _), f.charge] <;> simp
    --> ⊢ f.N 1 * f.φ 3 * f.J 1 * G * (f.N 0 * f.φ j)ᵀ = 0
    all_goals simp [f.neutral]
  replace e : f.N 1 * (∑ σ, f.φ σ) * f.J 1 * G * (f.N 0 * ∑ σ, f.φ σ)ᵀ = 0 := by simp only [mul_sum, sum_mul, transpose_sum, e, sum_const_zero]
  have k := congr($eᵀ)
  --> k : ((f.N 1 * ∑ σ, f.φ σ) * f.J 1 * G * (f.N 0 * ∑ σ, f.φ σ)ᵀ)ᵀ = 0ᵀ
  rw [transpose_mul, transpose_mul _ G, show Gᵀ = G from h.psd.1, transpose_transpose, ← mul_assoc] at k
  --> k : (f.N 0 * ∑ σ, f.φ σ) * G * ((f.N 1 * ∑ σ, f.φ σ) * f.J 1)ᵀ = 0ᵀ
  have := congr($f.sum * G * ($f.sum)ᵀ)
  --> this : (f.N 0 * ∑ σ, f.φ σ + (f.N 1 * ∑ σ, f.φ σ) * f.J 1) * G * (f.N 0 * ∑ σ, f.φ σ + (f.N 1 * ∑ σ, f.φ σ) * f.J 1)ᵀ = 1 * G * 1ᵀ
  simp only [transpose_add, add_mul, mul_add, e, k, h.flip] at this
  --> this : (f.N 0 * ∑ σ, f.φ σ) * G * (f.N 0 * ∑ σ, f.φ σ)ᵀ + 0 + (0ᵀ + (f.N 1 * ∑ σ, f.φ σ) * G * (f.N 1 * ∑ σ, f.φ σ)ᵀ) = 1 * G * 1ᵀ
  simpa [↓h.sectors, krs_apply, mul_assoc] using this

theorem twice {X : Mat α κ} (e : X * ∑ σ, f.φ σ = X) : mass ((krs f.φ * krs f.J) G) X = 2 * mass G X := by
  rw [Module.End.mul_apply, show krs f.J G = G + G by simp [krs_apply, f.eq, h.J], map_add, h.sectors, mass_eq, mul_add, trace_add, ← mass_eq, ← mass_mul, e, two_mul]

theorem krs {O : Mat P P} {c : P → ℝ} (o : Oᵀ * O = 1) (z : ∀ p, f.Z * A p = A p * f.Z + c p • A p) (j : ∀ p, f.J 1 * A p * (f.J 1)ᵀ = ∑ q, O p q • A q) : f.Inv (krs A G) := by
  refine ⟨psd_krs h.psd, krs_apply (A := A) ▸ .sum_right _ _ _ fun p _ => ?_, ?_⟩
  --> p : P;  x✝ : p ∈ univ  ⊢ Commute f.Z (A p * G * (A p)ᵀ)
  · simpa [Commute, SemiconjBy, ← mul_assoc, z, f.eq, mul_add, add_mul, h.Z.right_comm] using (congr(A p * G * ($(z p))ᵀ).symm.trans (congrArg _ (transpose_mul ..)))
  --> ⊢ f.J 1 * (R.krs A) G * (f.J 1)ᵀ = (R.krs A) G
  trans ∑ p, f.J 1 * A p * (f.J 1)ᵀ * G * (f.J 1 * A p * (f.J 1)ᵀ)ᵀ
  --> ⊢ f.J 1 * (R.krs A) G * (f.J 1)ᵀ = ∑ p, f.J 1 * A p * (f.J 1)ᵀ * G * (f.J 1 * A p * (f.J 1)ᵀ)ᵀ
  · conv_rhs => enter [2, p]; rw [← h.flip, mul_assoc _ _ (f.J 1), mul_eq_one_comm.1 f.eq.2.2.1]
    --> ⊢ f.J 1 * (R.krs A) G * (f.J 1)ᵀ = ∑ p, f.J 1 * A p * 1 * G * (f.J 1 * A p * 1)ᵀ
    simp [krs_apply, mul_sum, sum_mul, mul_assoc]
  --> ⊢ ∑ p, f.J 1 * A p * (f.J 1)ᵀ * G * (f.J 1 * A p * (f.J 1)ᵀ)ᵀ = (R.krs A) G
  replace o (i j) : ∑ p, O p i * O p j = _ := congrFun₂ o i j
  --> o : ∀ (i j : P), ∑ p, O p i * O p j = 1 i j
  simp only [j, transpose_sum, mul_sum, sum_mul]
  --> ⊢ ∑ x, ∑ x_1, ∑ i, O x i • A i * G * (O x x_1 • A x_1)ᵀ = (R.krs A) G
  rw [← sum_comm_cycle]
  --> ⊢ ∑ x, ∑ y, ∑ z, O z y • A y * G * (O z x • A x)ᵀ = (R.krs A) G
  simp [smul_smul, ← sum_smul, o, one_apply, krs_apply]

end Inv

theorem twirl_inv (h : G.PosSemidef) : f.Inv (f.twirl G) := by
  have k {Z : Mat κ κ} {c : _ → ℝ} (t : Zᵀ = Z) (e : ∀ σ, f.φ σ * Z = c σ • f.φ σ) : Commute Z (krs (fun i => (f.φ i)ᵀ) G) := by
    have k (σ) : Z * (f.φ σ)ᵀ = c σ • (f.φ σ)ᵀ := by simpa [t] using congr($(e σ)ᵀ)
    simp [Commute, SemiconjBy, krs_apply, mul_sum, sum_mul, mul_assoc, e, ← mul_assoc Z, k]
  have z := k f.eq.1 (f.charge · |>.1)
  --> z : Commute f.Z ((krs fun i => (f.φ i)ᵀ) G)
  have j := k (by simp [f.eq]) (f.charge · |>.2)
  --> j : Commute (1 - f.J 1 * f.J 1) ((krs fun i => (f.φ i)ᵀ) G)
  have t : f.Z * (f.J 1)ᵀ = -((f.J 1)ᵀ * f.Z) := by simpa [f.eq.1] using congr($(f.eq.2.2.2.1)ᵀ)
  rw [Module.End.mul_apply]
  --> ⊢ f.Inv ((krs fun i => (f.J i)ᵀ) ((krs fun i => (f.φ i)ᵀ) G))
  refine ⟨psd_krs (psd_krs h), ?_, ?_⟩ <;> rw [krs_apply, Fin.sum_univ_two] <;> generalize krs (fun i => (f.φ i)ᵀ) G = H at *
  --> H : Mat κ κ
  --> k : ∀ {Z : Mat κ κ} {c : Fin 5 → ℝ}, Zᵀ = Z → (∀ (σ : Fin 5), f.φ σ * Z = c σ • f.φ σ) → Commute Z H
  --> z : Commute f.Z H;  j : Commute (1 - f.J 1 * f.J 1) H
  --> ⊢ Commute f.Z ((f.J 0)ᵀ * H * (f.J 0)ᵀᵀ + (f.J 1)ᵀ * H * (f.J 1)ᵀᵀ)
  · simp [Commute, SemiconjBy, mul_add, add_mul, mul_assoc, f.eq, ← mul_assoc f.Z _ᵀ, t, z.eq, z.left_comm]
  --> H : Mat κ κ
  --> k : ∀ {Z : Mat κ κ} {c : Fin 5 → ℝ}, Zᵀ = Z → (∀ (σ : Fin 5), f.φ σ * Z = c σ • f.φ σ) → Commute Z H
  --> z : Commute f.Z H;  j : Commute (1 - f.J 1 * f.J 1) H
  --> ⊢ f.J 1 * ((f.J 0)ᵀ * H * (f.J 0)ᵀᵀ + (f.J 1)ᵀ * H * (f.J 1)ᵀᵀ) * (f.J 1)ᵀ = (f.J 0)ᵀ * H * (f.J 0)ᵀᵀ + (f.J 1)ᵀ * H * (f.J 1)ᵀᵀ
  · replace j : H * (f.J 1 * f.J 1) = f.J 1 * f.J 1 * H := by simpa [mul_sub, sub_mul] using j.eq.symm
    replace j := congr((f.J 1)ᵀ * $j * (f.J 1)ᵀ)
    --> j : (f.J 1)ᵀ * (H * (f.J 1 * f.J 1)) * (f.J 1)ᵀ = (f.J 1)ᵀ * (f.J 1 * f.J 1 * H) * (f.J 1)ᵀ
    simp [← mul_assoc, mul_eq_one_comm.1 f.eq.2.2.1] at j
    --> j : (f.J 1)ᵀ * H * f.J 1 * f.J 1 * (f.J 1)ᵀ = f.J 1 * H * (f.J 1)ᵀ
    simp [mul_add, add_mul, ← mul_assoc, f.eq, ← j]
    --> ⊢ (f.J 1)ᵀ * H * f.J 1 * f.J 1 * (f.J 1)ᵀ + H * f.J 1 * (f.J 1)ᵀ = H + (f.J 1)ᵀ * H * f.J 1
    simp [mul_assoc, f.eq, add_comm]

namespace Adj

theorem trace_krs (G H) : (G * krs A H).trace = (krs (fun i => (A i)ᵀ) G * H).trace := by simp [krs_apply, mul_sum, sum_mul, mul_assoc, trace_mul_comm _ᵀ]

theorem krs {O : Mat P P} {c : P → ℝ} (o : Oᵀ * O = 1) (z : ∀ p, f.Z * A p = A p * f.Z + c p • A p) (j : ∀ p, f.J 1 * A p * (f.J 1)ᵀ = ∑ q, O p q • A q) :
    f.Adj (krs A) (krs (fun i => (A i)ᵀ)) := ⟨trace_krs, psd_krs, (·.krs o z j), (·.krs (c := -c) o (fun p => by simpa [f.eq, eq_add_neg_iff_add_eq] using congr($(z p)ᵀ).symm)
      fun p => by simpa [transpose_sum, mul_assoc] using congr($(j p)ᵀ))⟩

theorem single {M} (z : f.Z * M = M * f.Z) (j : f.J 1 * M * (f.J 1)ᵀ = M) : f.Adj (krs₁ M) (krs₁ Mᵀ) := .krs (O := 1) (c := 0) (by simp) (by simpa) (by simpa)

variable (p : f.Adj S T) (q : f.Adj S' T')
include p

include q in
theorem mul : f.Adj (S * S') (T' * T) := ⟨by simp [p.eq, q.eq], (p.psd <| q.psd ·), (p.left <| q.left ·), (q.right <| p.right ·)⟩

theorem pow : ∀ n, f.Adj (S ^ n) (T ^ n)
  | 0 => ⟨fun _ _ => rfl, id, id, id⟩
  | n + 1 => pow_succ' T n ▸ (pow n).mul p

theorem lin (a0 : 0 ≤ a) (b0 : 0 ≤ b) : f.Adj (a • 1 + b • S) (a • 1 + b • T) :=
  ⟨by simp [mul_add, add_mul, p.eq], fun h => (h.smul a0).add ((p.psd h).smul b0), fun h => h.lin (p.left h) a0 b0, fun h => h.lin (p.right h) a0 b0⟩

end Adj

variable [Cfg] {s : Raw} {K : ℕ} {X Y : (ℕ → ℝ) → Mat ι κ} {v w u : Mat Unit κ} {next : Raw.Game}

variable (f s K T X v) in
/-- The side `s` starts with `v` and applies `T`. Its output `y` stands for the rows `X y`. -/
structure Sweep : Prop where
  start {G : Mat κ κ} {next : Raw.Game} {c} : f.Inv G → (∀ y, next y (0 + mass G (X y))) → c ≤ mass G v → s.Start K next c
  move {G : Mat κ κ} {next : Raw.Game} {b : ℝ} : f.Inv G → 0 ≤ b → (∀ y, next y (b + mass G (X y))) → ∀ y, s.Move K next y (b + mass (T G) (X y))
  fixed : v * ∑ σ, f.φ σ = v ∧ ∀ y, X y * ∑ σ, f.φ σ = X y

theorem Sweep.moves (l : f.Sweep T s K X v) (p : ∀ {G} n, f.Inv G → f.Inv ((T ^ n) G)) (h : f.Inv G) (b0 : 0 ≤ b) (k : ∀ y, next y (b + mass G (X y))) :
    ∀ n y, (s.Move K)^[n] next y (b + mass ((T ^ n) G) (X y))
  | 0 => k
  | n + 1 => by rw [pow_succ', Function.iterate_succ_apply']; /-> ⊢ ∀ (y : ℕ → ℝ), s.Move K ((s.Move K)^[n] next) y (b + mass ((T * T ^ n) G) (X y)) -/ exact l.move (p n h) b0 (l.moves p h b0 k n)

theorem wins {σ : ℝ} {n} (p : f.Adj S T) (q : f.Adj S' T') (l : f.Sweep (S * S') (s.arg 2) (s.count 0) X u) (r : f.Sweep (T * T') (s.arg 3) (s.count 0) Y w)
    (wall : ∀ G : Mat κ κ, G.PosSemidef → mass G v ≤ mass ((krs f.φ * krs f.J) G) u) (e : s.count 7 + s.count 6 = n)
    (meet : ∀ y z π, (s.arg 5).Gathers y π → σ ^ 2 * mass (S (f.twirl ((Y y)ᵀ * Y y))) (X z) ≤ (s.arg 4).applied (s.count 0) z π (squares (s.arg 4).cols)) :
    s.Wins (s.count 9 * σ ^ 2 * mass (((S * S') ^ n) (S (wᵀ * w))) v + s.count 10 * σ ^ 2 * mass (((S * S') ^ (n + s.count 8)) (S (wᵀ * w))) v) := by
  have a := (p.mul q).pow
  --> a : ∀ (n : ℕ), f.Adj ((S * S') ^ n) ((T' * T) ^ n)
  have b := (q.mul p).pow
  --> b : ∀ (n : ℕ), f.Adj ((S' * S) ^ n) ((T * T') ^ n)
  have c := (a (s.count 8)).lin (a := s.count 9 * σ ^ 2) (b := s.count 10 * σ ^ 2) (by positivity) (by positivity)
  --> c : f.Adj ((↑(s.count 9) * σ ^ 2) • 1 + (↑(s.count 10) * σ ^ 2) • (S * S') ^ s.count 8) ((↑(s.count 9) * σ ^ 2) • 1 + (↑(s.count 10) * σ ^ 2) • (T' * T) ^ s.count 8)
  have d := (a (s.count 7)).mul (c.mul p)
  --> d : f.Adj ((S * S') ^ s.count 7 * (((↑(s.count 9) * σ ^ 2) • 1 + (↑(s.count 10) * σ ^ 2) • (S * S') ^ s.count 8) * S)) (T * ((↑(s.count 9) * σ ^ 2) • 1 + (↑(s.count 10) * σ ^ 2) • (T' * T) ^ s.count 8) * (T' * T) ^ s.count 7)
  have m {y z next b c} (i) (b0 : 0 ≤ b) (k : ∀ o, next o (b + s.score i o)) (h : c ≤ b + s.count i * (σ ^ 2 * mass (S (f.twirl ((Y y)ᵀ * Y y))) (X z))) : s.Meet y next z c :=
    ⟨_, b, b0, (IsQ.squares (s.arg 4).cols).mul (s.count i).cast_nonneg, by simpa only [← mul_sum, squares_rows] using! k, fun π g => by grw [h, meet y z π g, Raw.applied, mul_sum]; rfl⟩
  have i := d.right (f.twirl_inv (psd_gram u))
  --> i : f.Inv ((T * ((↑(s.count 9) * σ ^ 2) • 1 + (↑(s.count 10) * σ ^ 2) • (T' * T) ^ s.count 8) * (T' * T) ^ s.count 7) (f.twirl (uᵀ * u)))
  refine r.start ((b _).right i) (r.moves (b · |>.right) i le_rfl (fun y => ?_) _) ?_
  --> y : ℕ → ℝ
  --> ⊢ (s.arg 2).Start (s.count 0) (((s.arg 2).Move (s.count 0))^[s.count 7] fun z => ((s.arg 2).Move (s.count 0))^[s.count 8] (s.Meet y fun a => s.Meet y (fun b c => c ≤ s.score 10 a + s.score 9 b) z) z) (0 + mass ((T * ((↑(s.count 9) * σ ^ 2) • 1 + (↑(s.count 10) * σ ^ 2) • (T' * T) ^ s.count 8) * (T' * T) ^ s.count 7) (f.twirl (uᵀ * u))) (Y y))
  · have j := f.twirl_inv (psd_gram (Y y))
    --> j : f.Inv (f.twirl ((Y y)ᵀ * Y y))
    refine l.start (d.left j) (l.moves (a · |>.left) (c.left (p.left j)) le_rfl (fun z => ?_) _) ?_
    --> z : ℕ → ℝ
    --> ⊢ … … z (0 + mass (((↑(s.count 9) * σ ^ 2) • 1 + (↑(s.count 10) * σ ^ 2) • (S * S') ^ s.count 8) (S (f.twirl ((Y y)ᵀ * Y y)))) (X z))
    · have := mass_pos (p.left j).psd (X z)
      --> this : 0 ≤ mass (S (f.twirl ((Y y)ᵀ * Y y))) (X z)
      convert l.moves (b := s.count 9 * (σ ^ 2 * mass (S (f.twirl ((Y y)ᵀ * Y y))) (X z))) (a · |>.left)
        ((p.left j).lin (b := s.count 10 * σ ^ 2) (p.left j) le_rfl (by positivity)) (by positivity) (fun _ => ?_) _ z using 1
      --> ⊢ 0 + … = ↑(s.count 9) * (σ ^ 2 * mass (S (f.twirl ((Y y)ᵀ * Y y))) (X z)) + mass (((S * S') ^ s.count 8) (0 • S (f.twirl ((Y y)ᵀ * Y y)) + (↑(s.count 10) * σ ^ 2) • S (f.twirl ((Y y)ᵀ * Y y)))) (X z)
      · simp [mass_eq, mul_add, mul_assoc]
      --> ⊢ s.Meet y (fun a => …) x✝ (↑(s.count 9) * (σ ^ 2 * mass (S (f.twirl ((Y y)ᵀ * Y y))) (X z)) + mass (0 • S (f.twirl ((Y y)ᵀ * Y y)) + (↑(s.count 10) * σ ^ 2) • S (f.twirl ((Y y)ᵀ * Y y))) (X x✝))
      · exact m 10 (by positivity) (fun o => m 9 (by unfold Raw.score squares; positivity) (fun _ => le_rfl) (add_comm ..).le) (by simp [mass_eq, mul_assoc])
    --> ⊢ 0 + … ≤ mass (((S * S') ^ s.count 7 * (((↑(s.count 9) * σ ^ 2) • 1 + (↑(s.count 10) * σ ^ 2) • (S * S') ^ s.count 8) * S)) (f.twirl ((Y y)ᵀ * Y y))) u
    · refine le_of_mul_le_mul_left (le_of_eq ?_) two_pos
      --> ⊢ 2 * (0 + …) = 2 * …
      rw [zero_add, ← i.twice (r.fixed.2 y), ← (d.left j).twice l.fixed.1, mass_eq, mass_eq]
      --> ⊢ ((Y y)ᵀ * Y y * (krs f.φ * krs f.J) …).trace = (uᵀ * u * (krs f.φ * krs f.J) …).trace
      simp only [Module.End.mul_apply (krs _), Adj.trace_krs (A := f.φ), Adj.trace_krs (A := f.J)]
      --> ⊢ ((krs fun i => (f.J i)ᵀ) ((krs fun i => (f.φ i)ᵀ) ((Y y)ᵀ * Y y)) * … ((krs fun i => (f.J i)ᵀ) ((krs fun i => (f.φ i)ᵀ) (uᵀ * u)))).trace = ((krs fun i => (f.J i)ᵀ) ((krs fun i => (f.φ i)ᵀ) (uᵀ * u)) * … ((krs fun i => (f.J i)ᵀ) ((krs fun i => (f.φ i)ᵀ) ((Y y)ᵀ * Y y)))).trace
      rw [d.eq, trace_mul_comm]
  --> ⊢ … + … ≤ mass (((T * T') ^ s.count 6) ((T * ((↑(s.count 9) * σ ^ 2) • 1 + (↑(s.count 10) * σ ^ 2) • (T' * T) ^ s.count 8) * (T' * T) ^ s.count 7) (f.twirl (uᵀ * u)))) w
  refine le_of_eq_of_le ?_ ((wall _ (d.psd ((b (s.count 6)).psd (psd_gram w)))).trans_eq ?_)
  --> ⊢ … = mass (((S * S') ^ s.count 7 * (((↑(s.count 9) * σ ^ 2) • 1 + (↑(s.count 10) * σ ^ 2) • (S * S') ^ s.count 8) * S)) (((S' * S) ^ s.count 6) (wᵀ * w))) v
  · rw [← e, add_right_comm]
    --> ⊢ ↑(s.count 9) * σ ^ 2 * mass (((S * S') ^ (s.count 7 + s.count 6)) (S (wᵀ * w))) v + ↑(s.count 10) * σ ^ 2 * mass (((S * S') ^ (s.count 7 + s.count 8 + s.count 6)) (S (wᵀ * w))) v = …
    simp [mass_eq, mul_add, pow_add, show ∀ G, S (((S' * S) ^ s.count 6) G) = _ from DFunLike.congr_fun (mul_pow_mul S S' _).symm]
  --> ⊢ mass ((krs f.φ * krs f.J) (((S * S') ^ s.count 7 * (((↑(s.count 9) * σ ^ 2) • 1 + (↑(s.count 10) * σ ^ 2) • (S * S') ^ s.count 8) * S)) (((S' * S) ^ s.count 6) (wᵀ * w)))) u = …
  · rw [mass_eq, mass_eq, Module.End.mul_apply, Adj.trace_krs, Adj.trace_krs, d.eq, (b _).eq, trace_mul_comm]; /-> ⊢ (wᵀ * w * ((T * T') ^ s.count 6) (… ((krs fun i => (f.J i)ᵀ) ((krs fun i => (f.φ i)ᵀ) (uᵀ * u))))).trace = (wᵀ * w * ((T * T') ^ s.count 6) ((T * ((↑(s.count 9) * σ ^ 2) • 1 + (↑(s.count 10) * σ ^ 2) • (T' * T) ^ s.count 8) * (T' * T) ^ s.count 7) (f.twirl (uᵀ * u)))).trace -/ rfl

end Fold

namespace Mpo

theorem words_eq (M : Mpo ι (Unit × Unit) P) {L : Mat ι κ} {R : Mat κ ι} {τ} (e : ∀ p, τ p • M.slice default p = L * A p * R) (t n) :
    ∑ w, (M.row Tower.unit.two t (n + 1) () w * t.prod τ _ w) ^ 2 = quad (((krs A * krs₁ (R * L)) ^ n) (krs A ((rowM (R *ᵥ M.r))ᵀ * rowM (R *ᵥ M.r)))) (M.l ᵥ* L) := by
  let F (n x) := ∑ w, (x ⬝ᵥ (M.tail Tower.unit.two t n · () w) * t.prod τ _ w) ^ 2
  have k (n x) : F (n + 1) x = ∑ p, F n (x ᵥ* L ᵥ* A p ᵥ* R) := by
    simp only [F, ← (t.e n).symm.sum_comp, Fintype.sum_prod_type, vecMul_vecMul, ← e, ← dotProduct_mulVec, M.tail_apply Tower.unit.two, Tower.prod, Equiv.apply_symm_apply,
      smul_mulVec, dotProduct_smul, smul_mul_assoc, mul_left_comm _ (τ _)]
    --> ⊢ ∑ x_1, ∑ x_2, (τ x_1 * ((x ⬝ᵥ fun x => ∑ x_3, M.O x x_3 ((Tower.unit.e2 (2 * n)) ()).1 x_1 * M.tail Tower.unit.two t n x_3 ((Tower.unit.e2 (2 * n)) ()).2 x_2) * t.prod τ n x_2)) ^ 2 = ∑ x_1, ∑ x_2, (τ x_1 • ((x ⬝ᵥ M.slice default x_1 *ᵥ fun x => M.tail Tower.unit.two t n x () x_2) * t.prod τ n x_2)) ^ 2
    rfl
  suffices ∀ x, F (n + 1) x = quad _ (x ᵥ* L) by simp only [row, Matrix.sum_apply]; /-> this : ∀ (x : ι → ℝ), F (n + 1) x = quad (?m.239 x) (x ᵥ* L)  ⊢ ∑ x, ((∑ c, (M.l c • M.tail Tower.unit.two t (n + 1) c) () x) * t.prod τ (n + 1) x) ^ 2 = … -/ exact this _
  --> ⊢ ∀ (x : ι → ℝ), F (n + 1) x = quad … (x ᵥ* L)
  induction n with
  | zero =>
    --> ⊢ ∀ (x : ι → ℝ), F (0 + 1) x = quad (((krs A * krs₁ (R * L)) ^ 0) …) (x ᵥ* L)
    have e (y x : κ → ℝ) : quad ((rowM y)ᵀ * rowM y) x = (x ⬝ᵥ y) ^ 2 := (dot_gram x x _ (rowM y)ᵀ).trans ((Fintype.sum_unique _).trans (sq _).symm)
    simp only [k]; /-> ⊢ ∀ (x : ι → ℝ), ∑ p, F 0 (x ᵥ* L ᵥ* A p ᵥ* R) = … -/ simp [F, quad_krs, e, tail, Tower.nil, Tower.prod, dotProduct_mulVec]
  --> ih : ∀ (x : ι → ℝ), F (n + 1) x = quad (((krs A * krs₁ (R * L)) ^ n) ((krs A) ((rowM (R *ᵥ M.r))ᵀ * rowM (R *ᵥ M.r)))) (x ᵥ* L)
  --> ⊢ ∀ (x : ι → ℝ), F (n + 1 + 1) x = quad (((krs A * krs₁ (R * L)) ^ (n + 1)) …) (x ᵥ* L)
  | succ n ih => simp [k (n + 1), ih, pow_succ', quad_krs, Matrix.mul_assoc]

theorem two_slice (M : Mpo κ α P) (g : Mat (P × P) ι) (a p) : (M.two.map (· * g)).slice a p = ∑ c, g c p • (M.slice a.1 c.1 * M.slice a.2 c.2) := by
  ext; simp [slice, Matrix.mul_apply, Matrix.sum_apply, mul_comm]

theorem sub_slice {β} (M : Mpo κ α P) (N : Mpo ι α P) (g : Mat (P × P) β) (a p) :
    ((M.sub N).two.map (· * g)).slice a p = fromBlocks ((M.two.map (· * g)).slice a p) 0 0 ((N.two.map (· * g)).slice a p) := by
  ext (_ | _) (_ | _) <;> simp [slice]

end Mpo

end
end R

end

section -- R.Sketch



/-! The sketch of the residual. -/
namespace R
open Matrix Kronecker Finset
noncomputable section
set_option synthInstance.maxSize 10000
variable {P K ι κ α β : Type} [Fintype P] [Fintype K] [Fintype ι] [Fintype κ] [Fintype α] [Fintype β]
  [DecidableEq P] [DecidableEq K] [DecidableEq ι] [DecidableEq κ] [DecidableEq α] [DecidableEq β] {G : Mat κ κ}

def stack (F : β → Mat ι κ) := cofan F
def sec (b : β) : Mat ι (β × ι) := rowAt 1 b
abbrev grow (X : Mat α κ) (A : P → Mat κ κ) := stack (X * A ·)

theorem sec_stack (F : β → Mat ι κ) (b : β) : sec (ι := ι) b * stack F = F b := congrArg (rowAt · b) (stack F).one_mul
theorem stack_mul (F : β → Mat ι α) (G : β → Mat ι κ) : (stack F)ᵀ * stack G = ∑ b, (F b)ᵀ * G b := by ext; rw [Matrix.sum_apply]; /-> i✝ : α;  j✝ : κ  ⊢ ((stack F)ᵀ * stack G) i✝ j✝ = ∑ c, ((F c)ᵀ * G c) i✝ j✝ -/ exact Fintype.sum_prod_type _
theorem stack_eq (F : β → Mat ι κ) : ∑ b, (sec (ι := ι) b)ᵀ * F b = stack F := (stack_mul sec F).symm.trans (congr($transpose_one * stack F).trans (stack F).one_mul)
theorem grow_mul (X : Mat α κ) (A : P → Mat κ κ) (M : Mat κ κ) : grow X A * M = grow X (A · * M) := by simp only [grow, ← Matrix.mul_assoc]; /-> ⊢ (stack fun x => X * A x) * M = stack fun x => X * A x * M -/ rfl
theorem mass_stack (X : P → Mat α κ) : mass G (stack X) = ∑ p, mass G (X p) := Fintype.sum_prod_type _
theorem mass_grow (X : Mat α κ) (A : P → Mat κ κ) : mass G (grow X A) = mass (krs A G) X := by simp only [mass, quad_krs]; /-> ⊢ ∑ i, quad G (grow X A i) = ∑ x, ∑ p, quad G (X x ᵥ* A p) -/ exact Fintype.sum_prod_type_right _
theorem mass_smul (c : ℝ) (X : Mat α κ) : mass G (c • X) = c ^ 2 * mass G X := (sum_congr rfl fun _ _ => quad_smul ..).trans (mul_sum ..).symm
theorem mass_row (X : Mat Unit κ) : mass G X = quad G (X ()) := Fintype.sum_unique _

theorem gram_grow (X : Mat α κ) (A : P → Mat κ κ) : krs (fun i => (A i)ᵀ) (Xᵀ * X) = (grow X A)ᵀ * grow X A :=
  by simp [krs_apply, stack_mul, Matrix.mul_assoc]

abbrev lead (C : Fin 5 → α → ℝ) (m : Mat (Fin 5 × α) κ) := ∑ σ, scal ((3 : ℕ) - C σ ⬝ᵥ C σ) * rowM (C σ) * (sec (ι := α) σ * m)
abbrev rest (C : Fin 5 → α → ℝ) (m : Mat (Fin 5 × α) κ) := stack fun σ => (1 - colM (C σ) * rowM (C σ)) * (sec (ι := α) σ * m)

theorem lead_mul (C) (m : Mat (Fin 5 × α) ι) (B : Mat ι κ) : lead C m * B = lead C (m * B) := by simp only [Matrix.sum_mul, lead, Matrix.mul_assoc]
theorem rest_mul (C) (m : Mat (Fin 5 × α) ι) (B : Mat ι κ) : rest C m * B = rest C (m * B) := by simp only [rest, ← Matrix.mul_assoc]; /-> ⊢ (stack fun σ => (1 - colM (C σ) * rowM (C σ)) * sec σ * m) * B = stack fun σ => (1 - colM (C σ) * rowM (C σ)) * sec σ * m * B -/ rfl

theorem Fold.Inv.deflate {f : Fold κ} (h : f.Inv G) (Y : Mat α κ) (C) : mass G (grow Y f.φ) ≤ mass G (lead C (grow Y f.φ)) / 4 + mass G (rest C (grow Y f.φ)) := by
  have e (X : Mat Unit κ) : mass G X = (X * G * Xᵀ).trace := rfl
  rw [show lead C _ = ∑ σ, scal ((3 : ℕ) - C σ ⬝ᵥ C σ) * rowM (C σ) * Y * f.φ σ by simp only [lead, sec_stack, Matrix.mul_assoc]]
  --> ⊢ mass G (grow Y f.φ) ≤ mass G (∑ σ, scal (↑3 - C σ ⬝ᵥ C σ) * rowM (C σ) * Y * f.φ σ) / 4 + mass G (rest C (grow Y f.φ))
  simp only [sec_stack, mass_stack]
  --> ⊢ ∑ p, mass G (Y * f.φ p) ≤ … + ∑ x, mass G ((1 - colM (C x) * rowM (C x)) * (Y * f.φ x))
  rw [e, h.sum, trace_sum, sum_div, ← sum_add_distrib]
  --> ⊢ ∑ p, mass G (Y * f.φ p) ≤ ∑ x, ((scal (↑3 - C x ⬝ᵥ C x) * rowM (C x) * Y * f.φ x * G * (scal (↑3 - C x ⬝ᵥ C x) * rowM (C x) * Y * f.φ x)ᵀ).trace / 4 + …)
  refine sum_le_sum fun σ _ => (R.deflate h.psd _ (C σ)).trans (add_le_add_left ?_ _)
  --> σ : Fin 5;  x✝ : σ ∈ univ
  --> ⊢ quad G (((3 - C σ ⬝ᵥ C σ) / 2) • C σ ᵥ* (Y * f.φ σ)) ≤ (scal (↑3 - C σ ⬝ᵥ C σ) * rowM (C σ) * Y * f.φ σ * G * (scal (↑3 - C σ ⬝ᵥ C σ) * rowM (C σ) * Y * f.φ σ)ᵀ).trace / 4
  rw [← e, show ∀ c, scal c = c • 1 from fun c => Matrix.ext fun _ _ => (mul_one c).symm]
  --> ⊢ … ≤ mass G ((↑3 - C σ ⬝ᵥ C σ) • 1 * rowM (C σ) * Y * f.φ σ) / 4
  simp only [smul_mul, Matrix.one_mul, mass_smul, quad_smul, Matrix.mul_assoc]
  --> ⊢ ((3 - C σ ⬝ᵥ C σ) / 2) ^ 2 * quad G (C σ ᵥ* (Y * f.φ σ)) ≤ (↑3 - C σ ⬝ᵥ C σ) ^ 2 * mass G (rowM (C σ) * (Y * f.φ σ)) / 4
  rw [show mass G _ = quad G (C σ ᵥ* (Y * f.φ σ)) from mass_row (rowM _ * _)]
  --> ⊢ … ≤ (↑3 - C σ ⬝ᵥ C σ) ^ 2 * quad G (C σ ᵥ* (Y * f.φ σ)) / 4
  exact le_of_eq (by ring)

variable (ι) in
abbrev letter (L : Mat P (α × α)) (p : P) : Mat (α × ι) (α × ι) := unflat (L.row p) ⊗ₖ 1

theorem letter_mul (O : Mat P P) (L : Mat P (α × α)) (p) : letter ι (O * L) p = ∑ q, O p q • letter ι L q := by
  ext; /-> i✝ j✝ : α × ι  ⊢ letter ι (O * L) p i✝ j✝ = (∑ q, O p q • letter ι L q) i✝ j✝ -/ simp [unflat, Matrix.mul_apply, Matrix.sum_apply, sum_mul, mul_assoc]

variable [Cfg] [Idx P] [Idx K] [Idx ι] [Idx κ] [Idx α] [Idx β] {E : Env} {x : Raw} {π y : ℕ → ℝ} {n : ℕ} [Cnt n]

namespace Den

instance sum : ∀ {n} (F : Fin n → Mat ι κ) [∀ i, Den E (F i)], Den E (∑ i, F i)
  | 0, _, _ => via 0
  | _ + 1, F, _ => letI := sum (F ·.succ); via _ (Fin.sum_univ_succ F).symm

theorem sec_eq (b : β) (i : ι) (j) : sec b i j = if idx i + idx b * size ι = idx j then 1 else 0 := by rw [add_comm, ← idx_pair]; /-> ⊢ sec b i j = if idx (b, i) = idx j then 1 else 0 -/ exact if_congr idx_inj.symm rfl rfl

instance (b : Fin n) : Den E (sec b : Mat ι _) := letI : Cnt b := .lit b; via (shift 0 (b * size ι)) (Matrix.ext (sec_eq b)).symm
instance (b : Fin n) : Den E (sec b : Mat ι _)ᵀ := letI : Cnt b := .lit b; via (shift (b * size ι) 0) (ext fun _ _ => (if_congr eq_comm rfl rfl).trans (sec_eq b ..).symm)
instance {F : Fin n → Mat ι κ} [∀ i, Den E (F i)] : Den E (stack F) := via _ (stack_eq F)
instance [h : Holds (flipped (picks x⟪T⟫) (picks x : Mat ι κ)).spec] : Den [] (picks x : Mat ι κ)ᵀ := via _ (@Given.get _ _ _ h)

end Den

variable (κ) in
structure Folded extends Fold κ where
  [d1 : Den [] Z] [d2 : ∀ i, Den [] (J i)] [d3 : ∀ i, Den [] (N i)] [d4 : ∀ i, Den [] (φ i)]
  (d5 : ∀ i, Den [] (J i)ᵀ) (d6 : ∀ i, Den [] (φ i)ᵀ)

open Folded in attribute [instance] d1 d2 d3 d4 d5 d6

def Raw.nth (x : Raw) (i : ℕ) : Raw := .node 1 x (.lit (48 + i))

variable (κ) in
def folded (x : Raw) : Given (Folded κ) := given by
  --> ⊢ Folded κ
  let F (x : Raw) (i) : Mat κ κ := mat (x.nth i)
  let t (x i) : Given (Den [] (F x i)ᵀ) := given inferInstance
  let c (i : ℕ) : Given (F x⟪phi⟫ i * (mat x⟪Z⟫ : Mat κ κ) = ((3 - i : ℕ) : ℝ) • F x⟪phi⟫ i ∧ F x⟪phi⟫ i * (1 - F x⟪J⟫ 1 * F x⟪J⟫ 1) = (((3 - i) % 2 * 2 : ℕ) : ℝ) • F x⟪phi⟫ i) :=
    given letI : Cnt i := .lit i; fact
  let a := (Given.all 2 (t x⟪J⟫)).get; let b := (Given.all 5 (t x⟪phi⟫)).get; have c := (Given.all 5 c).get
  --> c : ∀ i < 5, … ∧ …
  exact ⟨⟨mat x⟪Z⟫, (F x⟪J⟫ ·), (F x⟪N⟫ ·), (F x⟪phi⟫ ·), fact, fun i => c i i.2, fact, fact⟩, fun i => a i i.2, fun i => b i i.2⟩

def gather (x : Raw) (n : ℕ) [Cnt n] : Raw := .list [Cnt.raw (num x⟪pick⟫), Cnt.raw (num x⟪free⟫), Cnt.raw (num x⟪blocks⟫), Cnt.raw n]
abbrev Par (x : Raw) := Dim x⟪free⟫ ⊕ Fin (32 * num x⟪blocks⟫) → ℝ
abbrev gathered (x : Raw) (π : ℕ → ℝ) (y : ι → ℝ) : Par x := Sum.elim (var π) (y ᵥ* picks x⟪pick⟫)

theorem Raw.Gathers.eq (h : (gather x (size ι)).Gathers y π) : var π = gathered x π (var y : ι → ℝ) :=
  funext (Sum.rec (fun _ => rfl) fun m => (h m m.2).trans (.trans (by simp [cut, show (gather x _).count 3 = size ι from Cnt.eq]; rfl) (sum_idx fun i => y i * if i = Cfg.pick (num x⟪pick⟫) m then 1 else 0)))

theorem Den.step {A : Mat (Unit ⊕ α) ι} (a : Den [π] A) (h : G.PosSemidef) (D : Mat ι κ) :
    2 ^ 58 * mass G ((shift 0 0 : Mat Unit (Unit ⊕ α)) * (A * D)) + 2 ^ 46 * mass G (A * D) = a.raw.mean π fun y => quad G (var y ᵥ* D) := by
  have e (i) : var (a.raw.row π (idx i)) ᵥ* D = (A * D) i := congrArg (· ᵥ* D) (funext (a.row i))
  have k : ((shift 0 0 : Mat Unit (Unit ⊕ α)) * (A * D)) () = var (a.raw.row π 0) ᵥ* D := .trans (by ext; simp [Matrix.mul_apply (N := A * D), shift, add_comm 1]) (e (.inl ())).symm
  simp only [Raw.mean, a.rows, sum_idx, e, mass_row, k, show ∀ (c : ℝ) y, (var (c • y) : ι → ℝ) = c • var y from fun _ _ => rfl, smul_vecMul, quad_smul, ← pow_mul]
  --> ⊢ 2 ^ 58 * quad G (var ((raw [π] A).row π 0) ᵥ* D) + 2 ^ 46 * mass G (A * D) = 2 ^ (29 * 2) * quad G (var ((raw [π] A).row π 0) ᵥ* D) + 2 ^ 46 * ∑ x, quad G ((A * D) x)
  rfl

theorem Raw.step {e : Raw} {D : Mat ι κ} {ok next b c} (n : e.cols = size ι) (h : G.PosSemidef) (b0 : 0 ≤ b) (k : ∀ y, next y (b + mass G ((unflat (var y) : Mat K ι) * D)))
    (l : ∀ π, ok π → c ≤ b + e.mean π fun y => quad G (var y ᵥ* D)) : e.Step (Cnt.raw (size K)).nat ok e.mean next c := by
  have e (y) (r : K) : var (rowOf (size ι) (idx r) y) = (unflat (var y) : Mat K ι) r := by ext; /-> x✝ : ι  ⊢ var (rowOf (size ι) (idx r) y) x✝ = unflat (var y) r x✝ -/ simp [rowOf, cut, unflat, var]
  --> ⊢ e✝.Step (Cnt.raw (size K)).nat ok e✝.mean next c
  refine ⟨_, b, b0, ⟨fun _ => quad_pos h _, fun x v => ?_⟩, by simpa only [Cnt.eq, sum_idx, n, e] using! k, l⟩
  --> x v : ℕ → ℝ
  --> ⊢ ∃ b, ∀ (t : ℝ), quad G (var (x + t • v) ᵥ* D) = quad G (var x ᵥ* D) + 2 * b * t + quad G (var v ᵥ* D) * t ^ 2
  simpa only [← smul_vecMul, ← add_vecMul] using! (IsQ.quad h).2 (var x ᵥ* D) (var v ᵥ* D)

abbrev weight (t : ℕ) (p : P) : ℝ := datums t 0 p / 65536

variable (K ι κ) in
abbrev rows (x : Raw) (y : ℕ → ℝ) : Mat K κ := (unflat (var y) : Mat K ι) * (mat x⟪decode⟫ : Mat ι κ)

variable (ι κ) in
abbrev wallOf (x : Raw) : Mat Unit κ :=
  ((536870912 : ℕ) : ℝ) • ((shift 0 0 : Mat Unit (Unit ⊕ Dim x⟪rest⟫)) * ((mat x⟪wall⟫ : Mat (Unit ⊕ Dim x⟪rest⟫) ι) * (mat x⟪decode⟫ : Mat ι κ)))

theorem gate_nil : (gate x (var π : Fin 0 → ℝ) : Mat ι κ) = mat x := by
  unfold mat gate; congr! 4; ext; simp [code]

variable (K ι) (f : Folded (α × β)) (L : Mat P (α × α)) [Den [] L] (t : ℕ) [Cnt t]

def sweep (x z : Raw) (M : Mat (α × β) (α × β)) : Given {s : Raw // ∀ {A}, A = (fun p => weight t p • letter β L p) → (∀ {G}, f.Inv G → f.Inv (krs₁ M G) ∧ f.Inv (krs A G)) →
    (∀ σ, f.φ σ * ((mat x⟪encode⟫ : Mat (α × β) ι) * ((mat x⟪M⟫ : Mat ι ι) * (mat x⟪decode⟫ : Mat ι (α × β)))) = f.φ σ * M) →
    f.Sweep (krs A * krs₁ M) s (Cnt.raw (size K)).nat (rows K ι _ x) (wallOf ι _ x)} := given by
  --> ⊢ { s // ∀ {A : P → Mat (α × β)(α × β)}, (A = fun p => weight t p • letter β L p) → (∀ {G : Mat (α × β)(α × β)}, f.Inv G → f.Inv ((krs₁ M) G) ∧ f.Inv ((krs A) G)) → (∀ (σ : Fin 5), f.φ σ * (mat x⟪encode⟫ * (mat x⟪M⟫ * mat x⟪decode⟫)) = f.φ σ * M) → f.Sweep (krs A * krs₁ M) s (Cnt.raw (size K)).nat (rows K ι (α × β) x) (wallOf ι (α × β) x) }
  let I := Unit ⊕ Dim x⟪noise⟫; let J := Dim x⟪head⟫⟪size⟫; let J' := Dim x⟪mix⟫⟪size⟫; let Λ := Fin 2 × P × Fin 5 × K
  let D : Mat ι (α × β) := mat x⟪decode⟫
  let Γ (π) : Mat I J := gate x⟪head⟫ (var π : Dim x⟪free⟫ → ℝ)
  let X (π : Par x) : Mat J' ι := gate x⟪mix⟫ π
  letI w (π) : Den [π] (gate x⟪wall⟫ (var π : Fin 0 → ℝ) : Mat (Unit ⊕ Dim x⟪rest⟫) ι) := inferInstance
  letI s (π) : Den [π] (Γ π * (gate z (var π : Fin 0 → ℝ) : Mat J J') * X (var π) * (gate x⟪M⟫ (var π : Fin 0 → ℝ) : Mat ι ι)) := inferInstance
  refine ⟨.list [(w 0).raw, (s 0).raw, gather x (size (K × ι))], fun {A} a i e => ?_⟩
  --> A : P → Mat (α × β)(α × β);  a : A = fun p => weight t p • letter β L p
  --> i : ∀ {G : Mat (α × β)(α × β)}, f.Inv G → f.Inv ((krs₁ M) G) ∧ f.Inv ((krs A) G)
  --> e : ∀ (σ : Fin 5), f.φ σ * (mat x⟪encode⟫ * (mat x⟪M⟫ * mat x⟪decode⟫)) = f.φ σ * M
  --> ⊢ f.Sweep (krs A * krs₁ M) (Raw.list [Den.raw [0] (gate x⟪wall⟫ (var 0)), Den.raw [0] (Γ 0 * gate z (var 0) * X (var 0) * gate x⟪M⟫ (var 0)), gather x (size (K × ι))]) (Cnt.raw (size K)).nat (rows K ι (α × β) x) (wallOf ι (α × β) x)
  have d : D * ∑ σ, f.φ σ = D := fact
  have o (y) : rows K ι _ x y * ∑ σ, f.φ σ = rows K ι _ x y := by rw [Matrix.mul_assoc, d]
  --> o : ∀ (y : ℕ → ℝ), rows K ι (α × β) x y * ∑ σ, f.φ σ = rows K ι (α × β) x y
  refine ⟨fun h k l => Raw.step (w 0).cols h.psd le_rfl k fun π _ => l.trans ?_, fun {G _ _} h b k y => Raw.step (s 0).cols h.psd b k fun π g => add_le_add_right ?_ _,
    by rw [smul_mul, Matrix.mul_assoc, Matrix.mul_assoc, d], o⟩
  --> next✝ : Raw.Game;  c✝ : ℝ;  h : f.Inv G✝
  --> k : ∀ (y : ℕ → ℝ), next✝ y (0 + mass G✝ (rows K ι (α × β) x y))
  --> l : c✝ ≤ mass G✝ (wallOf ι (α × β) x);  x✝ : ⊤ π
  --> ⊢ mass G✝ (wallOf ι (α × β) x) ≤ 0 + (….arg 0).mean π fun y => quad G✝ (var y ᵥ* mat x⟪decode⟫)
  · refine le_add_of_nonneg_of_le le_rfl (((w π).step h.psd D).le.trans' (le_add_of_le_of_nonneg ?_ (mul_nonneg (by simp) (mass_pos h.psd _))))
    --> ⊢ mass G✝ (wallOf ι (α × β) x) ≤ 2 ^ 58 * mass G✝ (shift 0 0 * (gate x⟪wall⟫ (var π) * D))
    norm_num [mass_smul, gate_nil, D]
  --> G : Mat (α × β)(α × β);  x✝¹ : Raw.Game;  x✝ : ℝ;  h : f.Inv G;  b : 0 ≤ x✝
  --> k : ∀ (y : ℕ → ℝ), x✝¹ y (x✝ + mass G (rows K ι (α × β) x y))
  --> g : ((Raw.list [Den.raw [0] (gate x⟪wall⟫ (var 0)), Den.raw [0] (Γ 0 * gate z (var 0) * X (var 0) * gate x⟪M⟫ (var 0)), gather x (size (K × ι))]).arg 2).Gathers y π
  --> ⊢ mass ((krs A * krs₁ M) G) (rows K ι (α × β) x y) ≤ (….arg 1).mean π fun y => quad G (var y ᵥ* mat x⟪decode⟫)
  refine ((s π).step h.psd D).le.trans' ?_
  --> ⊢ … ≤ 2 ^ 58 * mass G (shift 0 0 * (Γ π * gate z (var π) * X (var π) * gate x⟪M⟫ (var π) * D)) + 2 ^ 46 * mass G (Γ π * gate z (var π) * X (var π) * gate x⟪M⟫ (var π) * D)
  let W : Mat (Fin 5 × Λ) I := picks x⟪W⟫
  let C (σ : Fin 5) : Λ → ℝ := sec σ *ᵥ W *ᵥ (var π : Dim x⟪free⟫ → ℝ) ᵥ* mat x⟪C⟫
  let m := W * (mat x⟪head⟫⟪embed⟫ : Mat I J); let m' := W * (mat x⟪mix⟫⟪embed⟫ : Mat I J')
  let Y (A : P → _) := grow (grow (grow (rows K ι _ x y) f.φ) A) f.N
  have u : W * (Wᵀ * W) = W := fact
  have p : lead C m = ((1073741824 : ℕ) : ℝ) • (shift 0 0 : Mat Unit I) * Γ π := fact [π]
  have q : rest C m = W * ((8388608 : ℕ) : ℝ) • Γ π := fact [π]
  have r : ((1 : Mat (Fin 5) (Fin 5)) ⊗ₖ ((1 : Mat (Fin 2) (Fin 2)) ⊗ₖ ((diagonal (datums t 0) : Mat P P) ⊗ₖ (1 : Mat (Fin 5 × K) (Fin 5 × K)))) :) * m' =
    ((65536 : ℕ) : ℝ) • (m * (mat z : Mat J J')) := fact
  have c : m' * X (gathered x π (var y : K × ι → ℝ)) = grow (Y (letter β L)) f.φ * (mat x⟪encode⟫ : Mat (α × β) ι) := funext fun (σ, ε, p, ρ, r) =>
    (fact [π, y, hot σ, hot ε, hot p, hot ρ, hot r] : (m' * X (gathered x π (var y : K × ι → ℝ))).row (σ, ε, p, ρ, r) =
      (rows K ι (α × β) x y * rowAt (stack f.φ) ρ * letter β L p * rowAt (stack f.N) ε * rowAt (stack f.φ) σ * (mat x⟪encode⟫ : Mat (α × β) ι)).row r)
  replace c : m * ((mat z : Mat J J') * (X (var π) * ((mat x⟪M⟫ : Mat ι ι) * D))) = grow (Y A) f.φ * M := by
    replace r := congr($r * X (var π) * ((mat x⟪M⟫ : Mat ι ι) * D))
    --> r : … * X (var π) * (mat x⟪M⟫ * D) = ↑65536 • (m * mat z) * X (var π) * (mat x⟪M⟫ * D)
    rw [Matrix.mul_assoc _ m', Raw.Gathers.eq g, c, ← Raw.Gathers.eq g, Matrix.mul_assoc, Matrix.mul_assoc, grow_mul, funext e, ← grow_mul, ← Matrix.mul_assoc] at r
    --> r : … * grow (Y (letter β L)) f.φ * M = …
    refine (fun h => by simpa [Matrix.mul_assoc] using h) (r.symm.trans (congrArg (· * M) (?_ : _ = (65536 : ℝ) • grow (Y A) f.φ)))
    --> ⊢ kroneckerMap (fun x1 x2 => x1 * x2) 1 (kroneckerMap (fun x1 x2 => x1 * x2) 1 (kroneckerMap (fun x1 x2 => x1 * x2) (diagonal (datums t 0)) 1)) * grow (Y (letter β L)) f.φ = 65536 • grow (Y A) f.φ
    simp only [← diagonal_one, diagonal_kronecker_diagonal]
    --> ⊢ (diagonal fun mn => 1 * (1 * (datums t 0 mn.2.2.1 * 1))) * grow (Y (letter β L)) f.φ = 65536 • grow (Y A) f.φ
    ext i j
    --> i : Fin 5 × Fin 2 × P × Fin 5 × K;  j : α × β
    --> ⊢ (… * grow (Y (letter β L)) f.φ) i j = (65536 • grow (Y A) f.φ) i j
    rw [diagonal_mul]
    --> ⊢ 1 * (1 * (datums t 0 i.2.2.1 * 1)) * grow (Y (letter β L)) f.φ i j = (65536 • grow (Y A) f.φ) i j
    simp [show ∀ A, grow (Y A) f.φ i = grow (rows K ι _ x y) f.φ i.2.2.2 ᵥ* A i.2.2.1 ᵥ* f.N i.2.1 ᵥ* f.φ i.1 from fun _ => rfl, a, vecMul_smul, field, -vecMul_vecMul, smul_vecMul]
  have j := (i h).1
  --> j : f.Inv ((krs₁ M) G)
  grw [Module.End.mul_apply, ← o, mass_mul, ← (i j).2.sectors, ← j.fold, ← mass_grow, ← mass_grow, ← mass_grow, ← mass_grow, j.deflate _ C, ← mass_le u h.psd, krs_apply,
    Fintype.sum_unique, ← mass_mul, ← mass_mul, lead_mul, rest_mul, ← c, ← lead_mul, ← rest_mul, p, q]
  --> ⊢ mass G (↑1073741824 • shift 0 0 * Γ π * (mat z * (X (var π) * (mat x⟪M⟫ * D)))) / 4 + mass G (W * ↑8388608 • Γ π * (mat z * (X (var π) * (mat x⟪M⟫ * D)))) ≤ … + 2 ^ 46 * mass G (W * …)
  simp only [gate_nil, Matrix.mul_assoc, smul_mul, Matrix.mul_smul, mass_smul]
  --> ⊢ ↑1073741824 ^ 2 * mass G (shift 0 0 * (Γ π * …)) / 4 + ↑8388608 ^ 2 * mass G (W * (Γ π * …)) ≤ 2 ^ 58 * mass G (shift 0 0 * (Γ π * (mat z * (X (var π) * (mat x⟪M⟫ * D))))) + 2 ^ 46 * mass G (W * (Γ π * (mat z * (X (var π) * (mat x⟪M⟫ * D)))))
  exact le_of_eq (by ring)

def meet (x z l r : Raw) (σ : ℝ) [Den [] (scal σ)] : Given {e : Raw // ∀ y z π, (gather x (size (K × ι))).Gathers y π →
    σ ^ 2 * mass (krs (fun p => weight t p • letter β L p) (f.twirl ((rows K ι _ r y)ᵀ * rows K ι _ r y))) (rows K ι _ l z) ≤ e.applied (Cnt.raw (size K)).nat z π (squares e.cols)} := given by
  --> ⊢ { e // ∀ (y z π : ℕ → ℝ), (gather x (size (K × ι))).Gathers y π → σ ^ 2 * mass ((krs fun p => weight t p • letter β L p) (f.twirl ((rows K ι (α × β) r y)ᵀ * rows K ι (α × β) r y))) (rows K ι (α × β) l z) ≤ e.applied (Cnt.raw (size K)).nat z π (squares e.cols) }
  let I := Dim x⟪size⟫; let J := Dim x⟪out⟫; let Λ := P × Fin 2 × Fin 5 × K
  let X (π : Par x) : Mat ι I := gate x π
  letI s (π) : Den [π] (X (var π) * (gate z (var π : Fin 0 → ℝ) : Mat I J)) := inferInstance
  refine ⟨(s 0).raw, fun y v π g => ?_⟩
  --> v : ℕ → ℝ;  g : (gather x (size (K × ι))).Gathers y π
  --> ⊢ σ ^ 2 * mass … (rows K ι (α × β) l v) ≤ (Den.raw [0] (X (var 0) * gate z (var 0))).applied (Cnt.raw (size K)).nat v π (squares (Den.raw [0] (X (var 0) * gate z (var 0))).cols)
  let W : Mat Λ J := picks x⟪W⟫; let m := (mat x⟪embed⟫ : Mat I J) * Wᵀ
  let Y := grow (grow (grow (rows K ι _ r y) f.φ) f.J) fun p => (weight t p • letter β L p)ᵀ
  obtain ⟨u, e⟩ : W * (Wᵀ * W) = W ∧ ((65536 : ℕ) : ℝ) • ((mat z : Mat I J) * Wᵀ) = m * ((diagonal (datums t 0) : Mat P P) ⊗ₖ (1 : Mat (Fin 2 × Fin 5 × K) (Fin 2 × Fin 5 × K)) :) := fact
  replace e : X (var π) * (mat z : Mat I J) * Wᵀ = σ • ((mat l⟪decode⟫ : Mat ι (α × β)) * Yᵀ) := by
    ext i ⟨p, ε, ρ, k⟩
    --> i : ι;  p : P;  ε : Fin 2;  ρ : Fin 5;  k : K
    --> ⊢ (X (var π) * mat z * Wᵀ) i (p, ε, ρ, k) = (σ • (mat l⟪decode⟫ * Yᵀ)) i (p, ε, ρ, k)
    have c : colM ((X (gathered x π (var y : K × ι → ℝ)) * m).col (p, ε, ρ, k)) = (mat l⟪decode⟫ : Mat ι (α × β)) * (letter β L p * (rowAt (stack fun i => (f.J i)ᵀ) ε *
      (rowAt (stack fun i => (f.φ i)ᵀ) ρ * ((mat r⟪decode⟫ : Mat ι (α × β))ᵀ * rowAt (colM (var y : K × ι → ℝ)) k)))) * scal σ := fact [π, y, hot p, hot ε, hot ρ, hot k]
    replace c : (X (var π) * m) i (p, ε, ρ, k) = (mat l⟪decode⟫ i ⬝ᵥ grow (grow (rows K ι _ r y) f.φ) f.J (ε, ρ, k) ᵥ* (letter β L p)ᵀ) * σ := by
      rw [show grow (grow _ f.φ) f.J (ε, ρ, k) = (unflat (var y) : Mat K ι) k ᵥ* mat r⟪decode⟫ ᵥ* f.φ ρ ᵥ* f.J ε from rfl, g.eq]
      --> ⊢ (X (gathered x π (var y)) * m) i (p, ε, ρ, k) = mat l⟪decode⟫ i ⬝ᵥ unflat (var y) k ᵥ* mat r⟪decode⟫ ᵥ* f.φ ρ ᵥ* f.J ε ᵥ* (letter β L p)ᵀ * σ
      simp only [← mulVec_transpose]
      --> ⊢ … = mat l⟪decode⟫ i ⬝ᵥ (letter β L p)ᵀᵀ *ᵥ (f.J ε)ᵀ *ᵥ (f.φ ρ)ᵀ *ᵥ (mat r⟪decode⟫)ᵀ *ᵥ unflat (var y) k * σ
      exact (congrFun₂ c i ()).trans (mul_apply.trans (Fintype.sum_unique _))
    --> c : (X (var π) * m) i (p, ε, ρ, k) = mat l⟪decode⟫ i ⬝ᵥ grow (grow (rows K ι (α × β) r y) f.φ) f.J (ε, ρ, k) ᵥ* (letter β L p)ᵀ * σ
    replace e := congr((X (var π) * $e) i (p, ε, ρ, k))
    --> e : (X (var π) * ↑65536 • (mat z * Wᵀ)) i (p, ε, ρ, k) = (X (var π) * (m * …)) i (p, ε, ρ, k)
    rw [← diagonal_one, diagonal_kronecker_diagonal, ← Matrix.mul_assoc, mul_diagonal, c, Matrix.mul_smul, ← Matrix.mul_assoc, Matrix.smul_apply] at e
    --> e : ↑65536 • (X (var π) * mat z * Wᵀ) i (p, ε, ρ, k) = mat l⟪decode⟫ i ⬝ᵥ grow (grow (rows K ι (α × β) r y) f.φ) f.J (ε, ρ, k) ᵥ* (letter β L p)ᵀ * σ * (datums t 0 (p, ε, ρ, k).1 * 1)
    change _ = σ * (_ ⬝ᵥ _ ᵥ* _)
    --> ⊢ … = σ * (fun j => mat l⟪decode⟫ i j) ⬝ᵥ (fun j => grow (grow (rows K ι (α × β) r y) f.φ) f.J (p, ε, ρ, k).2 j) ᵥ* (weight t (p, ε, ρ, k).1 • letter β L (p, ε, ρ, k).1)ᵀ
    rw [transpose_smul, vecMul_smul, dotProduct_smul]
    --> ⊢ … = σ * weight t (p, ε, ρ, k).1 • ((fun j => mat l⟪decode⟫ i j) ⬝ᵥ … ᵥ* (letter β L (p, ε, ρ, k).1)ᵀ)
    linear_combination e / 65536
  have := mass_le u .one ((unflat (var v) : Mat K ι) * (X (var π) * (mat z : Mat I J)))ᵀ
  --> this : mass 1 (W * (unflat (var v) * (X (var π) * mat z))ᵀ) ≤ mass 1 (unflat (var v) * (X (var π) * mat z))ᵀ
  rw [← transpose_transpose W, ← transpose_mul, Matrix.mul_assoc, e, Matrix.mul_smul, transpose_smul, mass_smul, ← Matrix.mul_assoc] at this
  --> this : σ ^ 2 * mass 1 (unflat (var v) * mat l⟪decode⟫ * Yᵀ)ᵀ ≤ mass 1 (unflat (var v) * (X (var π) * mat z))ᵀ
  refine le_of_eq_of_le (congrArg _ ?_) (this.trans_eq ?_)
  --> ⊢ … = mass 1 (unflat (var v) * mat l⟪decode⟫ * Yᵀ)ᵀ
  · rw [Module.End.mul_apply, gram_grow, gram_grow, show krs (fun p => weight t p • letter β L p) _ = Yᵀ * Y from gram_grow _ fun p => (weight t p • letter β L p)ᵀ, mass_eq _ᵀ]
    --> ⊢ mass (Yᵀ * Y) (rows K ι (α × β) l v) = (…ᵀ * (unflat (var v) * mat l⟪decode⟫ * Yᵀ)ᵀ * 1).trace
    change (rows K ι (α × β) l v * (Yᵀ * Y) * (rows K ι (α × β) l v)ᵀ).trace = _
    --> ⊢ (rows K ι (α × β) l v * (Yᵀ * Y) * (rows K ι (α × β) l v)ᵀ).trace = …
    simp [Matrix.mul_assoc]
  --> ⊢ mass 1 (unflat (var v) * (X (var π) * mat z))ᵀ = …
  rw [show (s 0).raw = (s π).raw from rfl, (s π).cols]
  --> ⊢ … = (Den.raw [π] (X (var π) * gate z (var π))).applied (Cnt.raw (size K)).nat v π (squares (size J))
  simp only [Raw.applied, squares, (s π).rows, Cnt.eq, sum_idx, Finset.sum_apply, Pi.smul_apply, (s π).row]
  --> ⊢ … = ∑ i, ∑ x_1, (∑ x_2, v (idx i * size ι + idx x_2) • (X (var π) * gate z (var π)) x_2 x_1) ^ 2
  simp only [mass, quad, vecMul_one, gate_nil, sq, ← idx_pair]
  --> ⊢ ∑ i, … i ⬝ᵥ (unflat (var v) * (X (var π) * mat z))ᵀ i = ∑ x_1, ∑ x_2, (∑ x_3, v (idx (x_1, x_3)) • (X (var π) * mat z) x_3 x_2) * ∑ x_3, v (idx (x_1, x_3)) • (X (var π) * mat z) x_3 x_2
  exact sum_comm

variable (n) (d c c' : ℕ) [Cnt d] [Cnt c] [Cnt c'] (x) (σ : ℝ) [Den [] (scal σ)] (q : P → ℤ) [Den [] (charge q)]

def sketchOf (z : Raw) (M : Mat (α × β) (α × β)) (v w) [Den [] M] [Den [] (rowM v)] [Den [] (colM w)] : Given {s : Raw //
    let S := krs fun p => weight (s.count 1) p • letter β L p; let F (n : ℕ) := quad (((S * krs₁ M) ^ n) (S ((rowM w)ᵀ * rowM w))) v
    s.Wins (c * σ ^ 2 * F n + c' * σ ^ 2 * F (n + d))} := given by
  --> ⊢ { s // let S := krs fun p => weight (s.count 1) p • letter β L p; let F := fun n => quad (((S * krs₁ M) ^ n) (S ((rowM w)ᵀ * rowM w))) v; s.Wins (↑c * σ ^ 2 * F n + ↑c' * σ ^ 2 * F (n + d)) }
  let ι := Dim x⟪lanes⟫; let K := Dim x⟪rows⟫; let κ := α × β; let t := num z
  let f := (folded κ x).get
  let l := (sweep K ι f L t x⟪l⟫ z⟪l⟫ M).get; let r := (sweep K ι f (swapCols L) t x⟪r⟫ z⟪r⟫ Mᵀ).get
  let m := (meet K ι f L t x⟪pair⟫ z⟪pair⟫ x⟪l⟫ x⟪r⟫ σ).get
  let a := num x⟪l⟫⟪steps⟫; let b := num x⟪r⟫⟪steps⟫
  let s : Raw := .list [Cnt.raw (size K), Cnt.raw t, l.1, r.1, m.1, gather x⟪pair⟫ (size (K × ι)), Cnt.raw b, Cnt.raw a, Cnt.raw d, Cnt.raw c, Cnt.raw c']
  refine ⟨s, ?_⟩
  --> ⊢ let S := krs fun p => weight (s.count 1) p • letter β L p; let F := fun n => quad (((S * krs₁ M) ^ n) (S ((rowM w)ᵀ * rowM w))) v; s.Wins (↑c * σ ^ 2 * F n + ↑c' * σ ^ 2 * F (n + d))
  let O : Mat P P := mat x⟪O⟫; let u : Mat Unit (Fin 2 × Fin 5 × Unit) := mat x⟪u⟫
  let T (x : Raw) := (mat x⟪encode⟫ : Mat κ ι) * ((mat x⟪M⟫ : Mat ι ι) * (mat x⟪decode⟫ : Mat ι κ))
  obtain ⟨e, o, τ, i, j, h, k⟩ : a + b = n ∧ Oᵀ * O = 1 ∧ diagonal (datums t 0) * O = O * diagonal (datums t 0) ∧ f.Z * M = M * f.Z ∧ f.J 1 * M * (f.J 1)ᵀ = M ∧
    u * (uᵀ * u) = u ∧ rowM v = u * grow (grow (wallOf ι κ x⟪l⟫) f.φ) f.J := fact
  have g (p) : f.Z * letter β L p = letter β L p * f.Z + letter β (charge q * L) p ∧ f.J 1 * letter β L p * (f.J 1)ᵀ = letter β (O * L) p := fact [hot p]
  have A := Fold.Adj.krs (f := f.1) (A := fun p => weight t p • letter β L p) (c := (q ·)) o (by simp [g, letter_mul, charge, diagonal_apply, smul_smul, mul_comm]) fun p => by
    --> p : P  ⊢ f.J 1 * weight t p • letter β L p * (f.J 1)ᵀ = ∑ q, O p q • weight t q • letter β L q
    simp only [Matrix.mul_smul, smul_mul, g, letter_mul, smul_sum, smul_smul]
    --> ⊢ ∑ x, (weight t p * O p x) • letter β L x = ∑ x, (O p x * weight t x) • letter β L x
    congr! 2 with r
    --> r : P;  a✝ : r ∈ univ  ⊢ weight t p * O p r = O p r * weight t r
    simpa [field] using congrFun₂ τ p r
  --> A : f.Adj (krs fun p => weight t p • letter β L p) (krs fun i => (weight t i • letter β L i)ᵀ)
  have B := Fold.Adj.single i j
  --> B : f.Adj (krs₁ M) (krs₁ Mᵀ)
  have R (σ) : f.φ σ * T x⟪r⟫ = f.φ σ * Mᵀ := (ext fun i j =>
    (fact [hot σ, hot i, hot j] : entry (rowAt (stack f.φ) σ * T x⟪r⟫) i j = entry (M * rowAt (stack fun i => (f.φ i)ᵀ) σ) j i)).trans (transpose_mul M (f.φ σ)ᵀ)
  have := Fold.wins (s := s) (v := rowM v) A B (l.2 rfl (fun h => ⟨B.left h, A.left h⟩) fun σ => (fact [hot σ] : rowAt (stack f.φ) σ * T x⟪l⟫ = rowAt (stack f.φ) σ * M))
    (r.2 (by simp [← kroneckerMap_transpose]; rfl) (fun h => ⟨B.right h, A.right h⟩) R) (fun G g => by grw [k, mass_le h g, mass_grow, mass_grow]; rfl) e m.2
  --> this : s.Wins (↑(s.count 9) * σ ^ 2 * mass ((((krs fun p => weight t p • letter β L p) * krs₁ M) ^ n) ((krs fun p => weight t p • letter β L p) ((wallOf ι (α × β) x⟪r⟫)ᵀ * wallOf ι (α × β) x⟪r⟫))) (rowM v) + ↑(s.count 10) * σ ^ 2 * mass ((((krs fun p => weight t p • letter β L p) * krs₁ M) ^ (n + s.count 8)) ((krs fun p => weight t p • letter β L p) ((wallOf ι (α × β) x⟪r⟫)ᵀ * wallOf ι (α × β) x⟪r⟫))) (rowM v))
  rwa [(Den.flipped (wallOf ι κ x⟪r⟫) (colM w)).get, mass_row, mass_row, show s.count 8 = d from Cnt.eq, show s.count 9 = c from Cnt.eq, show s.count 10 = c' from Cnt.eq] at this

theorem Raw.word {s : Raw} (e : size P = s.count 4) (t : Tower P) : ∀ n w, s.Word (t.sum (datums (s.count 5) 0) n w) fun j => t.prod (weight ((s.arg j).count 1)) n w
  | 0, _ => .nil
  | n + 1, w => by simpa only [Tower.sum, Tower.prod, weight, datums, Nat.cast_zero, sub_zero] using (word e t n (t.e n w).2).cons (e ▸ idx_lt (t.e n w).1)

abbrev Mpo.error (M : Mpo κ (Unit × Unit) P) (t : Tower P) (D n : ℕ) : ℝ := ∑ w, M.row Tower.unit.two t (n + 1) () w ^ 2 / t.sum (datums D 0) _ w

def cover (M : Mpo κ (Unit × Unit) P) (T : Tower P) (D : Raw) (A : Mat κ (α × β)) (B : Mat (α × β) κ) [Den [] A] [Den [] B] [Den [] (rowM M.l)] [Den [] (colM M.r)] :
    Given (Some fun b => (∀ p, M.slice default p = A * letter β L p * B) → σ ^ 2 * (c * M.error T (num D) n + c' * M.error T (num D) (n + d)) ≤ b) := given by
  --> ⊢ Some fun b => (∀ (p : P), M.slice default p = A * letter β L p * B) → σ ^ 2 * (↑c * M.error T (num D) n + ↑c' * M.error T (num D) (n + d)) ≤ b
  let f (j) (h : j < 4 := by simp) := (Given.all 4 fun j => sketchOf x n L d c c' σ q (x⟪tau⟫.nth j) (B * A) (M.l ᵥ* A) (B *ᵥ M.r)).get j h
  let s : Raw := .list [f 0, f 1, f 2, f 3, Cnt.raw (size P), Cnt.raw (num D)]
  refine ⟨result 43 s, fun e => ?_⟩
  --> e : ∀ (p : P), M.slice default p = A * letter β L p * B
  --> ⊢ σ ^ 2 * (↑c * M.error T (num D) n + ↑c' * M.error T (num D) (n + d)) ≤ result 43 s
  let r (c n : ℕ) (w) := c * σ ^ 2 * M.row Tower.unit.two T (n + 1) () w ^ 2
  let τ (n w j) := T.prod (weight ((s.arg j).count 1)) n w
  refine le_of_eq_of_le ?_ (test 43 s (by simp) _ (Sum.elim (r c n) (r c' (n + d))) (Sum.elim (T.sum (datums (num D) 0) _) (T.sum (datums (num D) 0) _)) (Sum.elim (τ _) (τ _))
    (by rintro (_ | _) <;> exact ⟨by dsimp [r]; positivity, s.word Cnt.eq.symm ..⟩) fun j h => ?_)
  --> ⊢ … = ∑ i, (r c n ⊕ᵥ r c' (n + d)) i / (T.sum (datums (num D) 0) (n + 1) ⊕ᵥ T.sum (datums (num D) 0) (n + d + 1)) i
  · simp only [Fintype.sum_sum_type, mul_add, mul_sum]
    --> ⊢ ∑ i, σ ^ 2 * (↑c * (M.row Tower.unit.two T (n + 1) () i ^ 2 / T.sum (datums (num D) 0) (n + 1) i)) + ∑ i, σ ^ 2 * (↑c' * (M.row Tower.unit.two T (n + d + 1) () i ^ 2 / T.sum (datums (num D) 0) (n + d + 1) i)) = ∑ a₁, (r c n ⊕ᵥ r c' (n + d)) (Sum.inl a₁) / … (Sum.inl a₁) + ∑ a₂, (r c n ⊕ᵥ r c' (n + d)) (Sum.inr a₂) / (T.sum (datums (num D) 0) (n + 1) ⊕ᵥ T.sum (datums (num D) 0) (n + d + 1)) (Sum.inr a₂)
    congr! 2 <;> dsimp [r] <;> ring
  --> j : ℕ;  h : j < 4
  --> ⊢ (s.arg j).Wins (∑ i, (r c n ⊕ᵥ r c' (n + d)) i * (τ (n + 1) ⊕ᵥ τ (n + d + 1)) i j ^ 2)
  have k := (f j h).2
  --> k : have S := krs fun p => weight ((↑(f j h)).count 1) p • letter β L p; have F := fun n => quad (((S * krs₁ (B * A)) ^ n) (S ((rowM (B *ᵥ M.r))ᵀ * rowM (B *ᵥ M.r)))) (M.l ᵥ* A); (↑(f j h)).Wins (↑c * σ ^ 2 * F n + ↑c' * σ ^ 2 * F (n + d))
  rw [show (f j h).1 = s.arg j by interval_cases j <;> rfl] at k
  --> k : have S := krs fun p => weight ((s.arg j).count 1) p • letter β L p; have F := …; (s.arg j).Wins …
  have w := M.words_eq (A := fun p => weight ((s.arg j).count 1) p • letter β L p) (L := A) (R := B) (τ := weight ((s.arg j).count 1)) (fun p => by simp only [e, Matrix.mul_smul, smul_mul]) T
  --> w : ∀ (n : ℕ), ∑ w, (M.row Tower.unit.two T (n + 1) () w * T.prod (weight ((s.arg j).count 1)) (n + 1) w) ^ 2 = quad ((((krs fun p => weight ((s.arg j).count 1) p • letter β L p) * krs₁ (B * A)) ^ n) ((krs fun p => weight ((s.arg j).count 1) p • letter β L p) ((rowM (B *ᵥ M.r))ᵀ * rowM (B *ᵥ M.r)))) (M.l ᵥ* A)
  simp only [← w, mul_sum, mul_pow, ← mul_assoc] at k
  --> k : (s.arg j).Wins (∑ x, ↑c * σ ^ 2 * M.row Tower.unit.two T (n + 1) () x ^ 2 * T.prod (weight ((s.arg j).count 1)) (n + 1) x ^ 2 + ∑ x, ↑c' * σ ^ 2 * M.row Tower.unit.two T (n + d + 1) () x ^ 2 * T.prod (weight ((s.arg j).count 1)) (n + d + 1) x ^ 2)
  rwa [Fintype.sum_sum_type]

variable {U V H H' M M' : Obj} [Idx U.ι] [Idx V.ι] [Idx H.ι] [Idx H'.ι] [Idx M.ι] [Idx M'.ι] [Stored V] {K : Ket (H.ten U) V} {K' : Ket (H'.ten U) V}
  (f : Factors M K) (f' : Factors M' K') (g : Mat (V.ι × V.ι) (V.ι × V.ι))

abbrev Factors.middle (p) := f.out * unflat (gᵀ.row p) ⊗ₖ (1 : Mat H.ι H.ι) * f.inp

theorem Factors.slice (a p) : (K.mpo.two.map (· * g)).slice a p = f.merge * f.middle g p ⊗ₖ (1 : Mat U.ι U.ι) * f.split := by
  have e : f.middle g p = ∑ c, g c p • (colAt f.out c.1 * rowAt f.inp c.2) := by
    rw [Fintype.sum_prod_type_right]
    --> ⊢ f.middle g p = ∑ y, ∑ x, g (x, y) p • (colAt f.out (x, y).1 * rowAt f.inp (x, y).2)
    ext
    --> i✝ j✝ : M.ι
    --> ⊢ f.middle g p i✝ j✝ = (∑ y, ∑ x, g (x, y) p • (colAt f.out (x, y).1 * rowAt f.inp (x, y).2)) i✝ j✝
    simp [mul_apply, Matrix.sum_apply, Fintype.sum_prod_type, one_apply, colAt, rowAt, unflat, mul_sum, sum_mul]
    --> ⊢ ∑ x, ∑ x_1, ∑ x_2, f.out i✝ (x_2, x_1) * g (x_2, x) p * f.inp (x, x_1) j✝ = ∑ x, ∑ x_1, ∑ i, g (x_1, x) p * (f.out i✝ (x_1, i) * f.inp (x, i) j✝)
    exact sum_congr rfl fun _ _ => sum_comm.trans (by simp only [mul_assoc, mul_left_comm])
  have k (F : V.ι × V.ι → Mat M.ι M.ι) : (∑ c, F c) ⊗ₖ (1 : Mat U.ι U.ι) = ∑ c, F c ⊗ₖ 1 := by ext; /-> i✝ j✝ : M.ι × U.ι  ⊢ kroneckerMap (fun x1 x2 => x1 * x2) (∑ c, F c) 1 i✝ j✝ = (∑ c, …) i✝ j✝ -/ simp [Matrix.sum_apply, sum_mul]
  rw [K.mpo.two_slice, e, k, Matrix.mul_sum, Matrix.sum_mul]
  --> ⊢ ∑ c, g c p • (K.mpo.slice a.1 c.1 * K.mpo.slice a.2 c.2) = ∑ a, f.merge * kroneckerMap (fun x1 x2 => x1 * x2) (g a p • (colAt f.out a.1 * rowAt f.inp a.2)) 1 * f.split
  refine sum_congr rfl fun c _ => congr(_ • ($(f.lo c.1) * $(f.hi c.2))).trans ?_
  --> c : V.ι × V.ι;  x✝ : c ∈ univ
  --> ⊢ g c p • (f.merge * kroneckerMap (fun x1 x2 => x1 * x2) (colAt f.out c.1) 1 * (kroneckerMap (fun x1 x2 => x1 * x2) (rowAt f.inp c.2) 1 * f.split)) = f.merge * kroneckerMap (fun x1 x2 => x1 * x2) (g c p • (colAt f.out c.1 * rowAt f.inp c.2)) 1 * f.split
  rw [← Matrix.mul_assoc, f.merge.mul_assoc]
  --> ⊢ g c p • (f.merge * (… * …) * f.split) = …
  simp [← mul_kronecker_mul, smul_kronecker]

def sketched (D : Raw) [Den [] g] : Given (Some (c * (K.resid K' g).error V.tower.two (num D) n + c' * (K.resid K' g).error V.tower.two (num D) (n + d) ≤ ·)) := given by
  --> ⊢ Some fun x => ↑c * (K.resid K' g).error V.tower.two (num D) n + ↑c' * (K.resid K' g).error V.tower.two (num D) (n + d) ≤ x
  let α := Dim x⟪legs⟫; let I : Mat U.ι U.ι := 1
  let L : Mat (V.ι × V.ι) (α × α) := mat x⟪letters⟫
  let a : Mat M.ι α := mat x⟪fst⟫; let a' : Mat M'.ι α := mat x⟪snd⟫
  let b : Mat α M.ι := mat x⟪fst⟫⟪back⟫; let b' : Mat α M'.ι := mat x⟪snd⟫⟪back⟫
  letI := f.l; letI := f.r; letI := f'.l; letI := f'.r; letI := Stored.Q (X := V.ten V)
  letI : Den [] (rowM (K.resid K' g).l) := .via (rowM (Sum.elim K.l.ket (-K'.l.ket))) (by simp only [ket_eq]; /-> ⊢ rowM (K.l.m () ⊕ᵥ -K'.l.m ()) = rowM (K.resid K' g).l -/ rfl)
  letI : Den [] (colM (K.resid K' g).r) := .via (colM (Sum.elim K.r.bra K'.r.bra)) (by simp only [bra_eq]; /-> ⊢ colM (K.r.mᵀ () ⊕ᵥ K'.r.mᵀ ()) = colM (K.resid K' g).r -/ rfl)
  let s := (cover x n L d c c' (pnum x⟪scale⟫ * pnum x⟪scale2⟫) (V.ten V).q (K.resid K' g) V.tower.two D
    (fromRows (f.merge * a ⊗ₖ I) (f'.merge * a' ⊗ₖ I) :) (fromCols (b ⊗ₖ I * f.split) (b' ⊗ₖ I * f'.split) :)).get
  refine ⟨s.val * ((1 : ℕ) / pnum x⟪scale⟫ / pnum x⟪scale2⟫) ^ 2, ?_⟩
  --> ⊢ … ≤ s.val * (↑1 / ↑(pnum x⟪scale⟫) / ↑(pnum x⟪scale2⟫)) ^ 2
  refine le_of_eq_of_le (by push_cast; field) (mul_le_mul_of_nonneg_right (s.out fun p => ?_) (sq_nonneg _))
  --> p : V.ι × V.ι
  --> ⊢ (K.resid K' g).slice default p = (f.merge * kroneckerMap (fun x1 x2 => x1 * x2) a I).fromRows (f'.merge * kroneckerMap (fun x1 x2 => x1 * x2) a' I) * letter U.ι L p * (kroneckerMap (fun x1 x2 => x1 * x2) b I * f.split).fromCols (kroneckerMap (fun x1 x2 => x1 * x2) b' I * f'.split)
  have e : a * (unflat (L.row p) * b) = f.middle g p ∧ a' * (unflat (L.row p) * b') = f'.middle g p ∧ a * (unflat (L.row p) * b') = 0 ∧ a' * (unflat (L.row p) * b) = 0 := fact [hot p]
  rw [Ket.resid, Mpo.sub_slice, f.slice, f'.slice, ← e.1, ← e.2.1, fromRows_mul, fromRows_mul_fromCols]
  congr 1
  on_goal 2 => refine .trans (by simp) (congr(f.merge * $(e.2.2.1.symm) ⊗ₖ I * f'.split).trans ?_)
  on_goal 3 => refine .trans (by simp) (congr(f'.merge * $(e.2.2.2.symm) ⊗ₖ I * f.split).trans ?_)
  --> ⊢ f.merge * kroneckerMap (fun x1 x2 => x1 * x2) (a * (unflat (L.row p) * b)) 1 * f.split = f.merge * … * letter U.ι L p * …
  all_goals simp only [← Matrix.mul_assoc _ _ (Factors.split _)]; simp only [Matrix.mul_assoc (Factors.merge _), ← mul_kronecker_mul, I, mul_one, a.mul_assoc, a'.mul_assoc]

end
end R

end

section -- R.Final





/-! All the claims together imply the bound. -/
namespace R
open Matrix Kronecker Finset CategoryTheory
noncomputable section
set_option synthInstance.maxSize 10000
variable [Cfg] {U U' V : Obj} [Idx U.ι] [Idx U'.ι] [Idx V.ι] [Stored V]

variable (V) in
def frame (x : Raw) : Given (V.Frame (mat x) (mat x⟪inv⟫) (datums (num x⟪gap⟫) 0 · / pnum x⟪unit⟫)) := given by
  --> ⊢ V.Frame (mat x) (mat x⟪inv⟫) fun x_1 => datums (num x⟪gap⟫) 0 x_1 / ↑(pnum x⟪unit⟫)
  let g : Mat V.ι V.ι := mat x; let h : Mat V.ι V.ι := mat x⟪inv⟫
  let d : Mat V.ι V.ι := mat x⟪d⟫; let b : Mat V.ι V.ι := mat x⟪b⟫
  let D : Mat V.ι V.ι := mat x⟪D⟫; let e : V.ι → ℝ := var (Pi.single 0 1)
  obtain ⟨p, q, r, s, z⟩ : h * V.d false * g = d ∧ h * V.d true * g = b ∧ d *ᵥ e = 0 ∧ diagonal (datums (num x⟪gap⟫) 0) = (pnum x⟪unit⟫ : ℝ) • D ∧
    datums (num x⟪gap⟫) 1 + e = datums (num x⟪excess⟫) 0 := fact
  refine ⟨fact, (neutral ..).get, ?_⟩
  --> ⊢ Gap (mat x⟪inv⟫ * V.d false * mat x) (mat x⟪inv⟫ * V.d true * mat x) …
  rw [p, q]
  --> ⊢ Gap d b fun x_1 => datums (num x⟪gap⟫) 0 x_1 / ↑(pnum x⟪unit⟫)
  refine ⟨fun i => div_nonneg (by simp [datums]) (by positivity), fun i j k => ?_, ?_⟩
  --> i j : V.ι;  k : datums (num x⟪gap⟫) 0 j / ↑(pnum x⟪unit⟫) = 0  ⊢ d i j = 0
  · replace z : idx j = 0 := by
      by_contra n
      --> n : ¬idx j = 0  ⊢ False
      have := (congrFun z j).ge
      --> this : datums (num x⟪excess⟫) 0 j ≤ (datums (num x⟪gap⟫) 1 + e) j
      simp [datums, Nat.cast_add_one_ne_zero] at k
      --> k : datum (num x⟪gap⟫) (idx j) = 0
      simp [datums, e, var, n, k] at this
      --> this : ↑(datum (num x⟪excess⟫) (idx j)) ≤ -1
      linarith [(datum (num x⟪excess⟫) (idx j)).cast_nonneg (α := ℝ)]
    rw [show e = var (hot j) by rw [hot, z], var_hot, mulVec_single_one] at r
    --> r : d.col j = 0
    exact congrFun r i
  --> ⊢ Gram (dᵀ * d + d * dᵀ - diagonal …) (dᵀ * b + b * dᵀ) (bᵀ * b + b * bᵀ)
  · rw [show diagonal _ = D by simp only [div_eq_inv_mul]; /-> ⊢ (diagonal fun x_1 => (↑(pnum x⟪unit⟫))⁻¹ * datums (num x⟪gap⟫) 0 x_1) = D -/ exact (diagonal_smul ..).trans ((inv_smul_eq_iff₀ (by positivity)).2 s)]
    --> ⊢ Gram (dᵀ * d + d * dᵀ - D) (dᵀ * b + b * dᵀ) (bᵀ * b + b * bᵀ)
    exact (gram x⟪gram⟫ ..).get

def width (x : Raw) (K : Link U U (V.ten U)) (B : Link U' (U'.ten V) U') (N : Link V (V.ten V) (V.ten V)) (n : ℕ) [Cnt n] :
    Given (Some fun c => ∃ e, Rate (N.net.row (2 * n + 2)) e ∧
      |e - (((K.ket.app N.net).st (2 * n + 2) ≫ B.bra.st _).c - ((K.ket.app (Link.id V).net).st (2 * n + 2) ≫ B.bra.st _).c)| ≤
        c * ((K.ket.app N.net).resid (K.ket.app (Link.id V).net) (mat x⟪g⟫)).error V.tower.two (num x⟪g⟫⟪gap⟫) n) := given by
  --> ⊢ Some fun c => ∃ e, Rate (N.net.row (2 * n + 2)) e ∧ |e - (((K.ket.app N.net).st (2 * n + 2) ≫ B.bra.st (2 * n + 2)).c - ((K.ket.app (Link.id V).net).st (2 * n + 2) ≫ B.bra.st (2 * n + 2)).c)| ≤ c * ((K.ket.app N.net).resid (K.ket.app (Link.id V).net) (mat x⟪g⟫)).error V.tower.two (num x⟪g⟫⟪gap⟫) n
  let η : Mat V.ι V.ι := mat x⟪eta⟫
  let d := (decays n x⟪stack⟫ V.q N.net.mpo.two (mat x⟪g⟫⟪inv⟫) (η ⊗ₖ η :)).get
  refine ⟨d.val * pnum x⟪g⟫⟪unit⟫, ?_⟩
  --> ⊢ ∃ e, Rate (N.net.row (2 * n + 2)) e ∧ … ≤ d.val * ↑(pnum x⟪g⟫⟪unit⟫) * …
  refine ((mirror x⟪eta⟫ K B N).get.rate ⟨(parts V x⟪even⟫).get.a, fact⟩ (frame (V.ten V) x⟪g⟫).get d.out).imp fun e => .imp_right (le_of_le_of_eq · ?_)
  --> e : ℝ
  --> x✝ : |e - (((K.ket.app N.net).st (2 * n + 2) ≫ B.bra.st (2 * n + 2)).c - ((K.ket.app (Link.id V).net).st (2 * n + 2) ≫ B.bra.st (2 * n + 2)).c)| ≤ d.val * ∑ w, ((K.ket.app N.net).resid (K.ket.app (Net.id V)) (mat x⟪g⟫)).row Tower.unit.two V.tower.two (n + 1) () w ^ 2 / V.tower.two.sum (fun x_1 => datums (num x⟪g⟫⟪gap⟫) 0 x_1 / ↑(pnum x⟪g⟫⟪unit⟫)) (n + 1) w
  --> ⊢ d.val * ∑ w, ((K.ket.app N.net).resid (K.ket.app (Net.id V)) (mat x⟪g⟫)).row Tower.unit.two V.tower.two (n + 1) () w ^ 2 / V.tower.two.sum (fun x_1 => datums (num x⟪g⟫⟪gap⟫) 0 x_1 / ↑(pnum x⟪g⟫⟪unit⟫)) (n + 1) w = …
  have k (D) (c : ℝ) (n w) : V.tower.two.sum (D · / c) n w = V.tower.two.sum D n w / c := by
    clear * -
    induction n <;> simp only [Tower.sum, add_div, zero_div, *]
  simp only [k, mul_assoc, mul_sum, div_div_eq_mul_div, mul_comm (_ ^ 2), mul_div_assoc]; /-> ⊢ ∑ i, d.val * (↑(pnum x⟪g⟫⟪unit⟫) * (… Tower.unit.two V.tower.two (n + 1) () i ^ 2 / V.tower.two.sum (datums (num x⟪g⟫⟪gap⟫) 0) (n + 1) i)) = ∑ x_1, d.val * (↑(pnum x⟪g⟫⟪unit⟫) * (….row Tower.unit.two V.tower.two (n + 1) () x_1 ^ 2 / V.tower.two.sum (datums (num x⟪g⟫⟪gap⟫) 0) (n + 1) x_1)) -/ rfl

omit [Cfg] [Idx V.ι] [Stored V] in
theorem assemble {C : ∀ n, V.pow n ⟶ V.pow n} {p p' : ℕ → ℝ} {w w' x x' u u' e s c r : ℝ} {n d κ} (N : ∀ W H, meanOpt κ (W + 2) H = (iter (C (W + 2)) H).c)
    (h : ∃ a, Rate (C (2 * n + 2)) a ∧ |a - (p (2 * n + 2) - p' (2 * n + 2))| ≤ w * x)
    (k : ∃ a, Rate (C (2 * (n + d) + 2)) a ∧ |a - (p (2 * (n + d) + 2) - p' (2 * (n + d) + 2))| ≤ w' * x')
    (i : |8e19 * (p (2 * n + 2 + 2 * d) - p (2 * n + 2) - (p' (2 * n + 2 + 2 * d) - p' (2 * n + 2))) - 2 * d * (c - 2e20)| ≤ e) (j : u * x + u' * x' ≤ s)
    (pos : 0 ≤ x ∧ 0 ≤ x' ∧ 0 ≤ w ∧ 0 < u ∧ 0 < u' ∧ 0 < d ∧ 0 < r) (lt : (e + 8e19 * (max (w / u) (w' / u') * s)) / (2 * d : ℕ) / r < 1) :
    (side κ * c - r) / 1e20 ≤ side κ * value := by
  rw [mul_add, add_right_comm] at k
  --> k : ∃ a, Rate (C (2 * n + 2 + 2 * d)) a ∧ |a - (p (2 * n + 2 + 2 * d) - p' (2 * n + 2 + 2 * d))| ≤ w' * x'
  obtain ⟨⟨a, ra, h⟩, ⟨b, rb, k⟩, _, _, _, _, _, _, _⟩ := And.intro h (And.intro k pos)
  --> a : ℝ;  ra : Rate (C (2 * n + 2)) a;  h : |a - (p (2 * n + 2) - p' (2 * n + 2))| ≤ w * x;  b : ℝ
  --> rb : Rate (C (2 * n + 2 + 2 * d)) b
  --> k : |b - (p (2 * n + 2 + 2 * d) - p' (2 * n + 2 + 2 * d))| ≤ w' * x';  left✝⁵ : 0 ≤ x
  --> left✝⁴ : 0 ≤ x';  left✝³ : 0 ≤ w;  left✝² : 0 < u;  left✝¹ : 0 < u';  left✝ : 0 < d;  right✝ : 0 < r
  replace j : w * x + w' * x' ≤ max (w / u) (w' / u') * s := by
    nth_grw 1 [← j, mul_add, ← le_max_left, ← le_max_right]
    --> ⊢ w * x + w' * x' ≤ w / u * (u * x) + w' / u' * (u' * x')
    exact le_of_eq (by field)
  have v := value_bound κ (2 * n + 2) (2 * d) (by simp) (by positivity) ((rb.tendsto.sub ra.tendsto).const_mul (side κ)) fun H _ => by
    --> H : ℕ;  x✝ : H > 0
    --> ⊢ side κ * ((↑H)⁻¹ * (iter (C (2 * n + 2 + 2 * d)) H).c - (↑H)⁻¹ * (iter (C (2 * n + 2)) H).c) * ↑H ≤ side κ * (meanOpt κ (2 * n + 2 + 2 * d) H - meanOpt κ (2 * n + 2) H)
    rw [add_right_comm, N, N]
    --> ⊢ side κ * ((↑H)⁻¹ * (iter (C (2 * n + 2 * d + 2)) H).c - (↑H)⁻¹ * (iter (C (2 * n + 2)) H).c) * ↑H ≤ side κ * ((iter (C (2 * n + 2 * d + 2)) H).c - (iter (C (2 * n + 2)) H).c)
    exact le_of_eq (by field_simp)
  --> v : side κ * 2 + 4 / 5 * (side κ * (b - a) / ↑(2 * d)) ≤ side κ * value
  obtain ⟨y, f⟩ : ∃ y : ℝ, (2 * d : ℕ) * y = b - a := ⟨_, mul_div_cancel₀ _ (by positivity)⟩
  replace h : (2 * d : ℕ) * |8e19 * y - (c - 2e20)| ≤ e + 8e19 * (w * x + w' * x') := by
    rw [← Nat.abs_cast, ← abs_mul]
    --> ⊢ |↑(2 * d) * (8e19 * y - (c - 2e20))| ≤ e + 8e19 * (w * x + w' * x')
    rw [abs_le] at *
    --> i : -e ≤ … ∧ 8e19 * (p (2 * n + 2 + 2 * d) - p (2 * n + 2) - (p' (2 * n + 2 + 2 * d) - p' (2 * n + 2))) - 2 * ↑d * (c - 2e20) ≤ e
    --> h : -(w * x) ≤ a - (p (2 * n + 2) - p' (2 * n + 2)) ∧ a - (p (2 * n + 2) - p' (2 * n + 2)) ≤ w * x
    --> k : -(w' * x') ≤ … ∧ b - (p (2 * n + 2 + 2 * d) - p' (2 * n + 2 + 2 * d)) ≤ w' * x'
    --> ⊢ -(e + 8e19 * (w * x + w' * x')) ≤ ↑(2 * d) * (8e19 * y - (c - 2e20)) ∧ ↑(2 * d) * (8e19 * y - (c - 2e20)) ≤ e + 8e19 * (w * x + w' * x')
    push_cast at f ⊢
    --> f : 2 * ↑d * y = b - a
    --> ⊢ -(e + 8e19 * (w * x + w' * x')) ≤ 2 * ↑d * (8e19 * y - (c - 2e20)) ∧ 2 * ↑d * (8e19 * y - (c - 2e20)) ≤ e + 8e19 * (w * x + w' * x')
    constructor <;> linarith
  grw [← j, ← h, mul_div_cancel_left₀ _ (by positivity), div_lt_one ‹_›, abs_lt] at lt
  --> lt : -r < 8e19 * y - (c - 2e20) ∧ 8e19 * y - (c - 2e20) < r
  grw [← v, ← f, mul_div_assoc, mul_div_cancel_left₀ _ (by positivity)]
  --> ⊢ (side κ * c - r) / 1e20 ≤ side κ * 2 + 4 / 5 * (side κ * y)
  clear * - lt
  cases κ <;> simp [side] <;> linarith

theorem error_pos {ι κ} [Idx ι] [Fintype κ] {M : Mpo κ (Unit × Unit) ι} {t D n} : 0 ≤ M.error t D n :=
  sum_nonneg fun _ _ => div_nonneg (sq_nonneg _) (t.sum_nonneg (by simp [datums]) ..)

def final (x : Raw) : Given (∀ κ, num x⟪site⟫⟪wall⟫ = κ.toNat → (side κ * (num x⟪high⟫ * (10000000000 : ℕ) + num x⟪low⟫) - pnum x⟪radius⟫) / 1e20 ≤ side κ * value) := given by
  --> ⊢ ∀ (κ : Bool), num x⟪site⟫⟪wall⟫ = κ.toNat → (side κ * (↑(num x⟪high⟫) * ↑10000000000 + ↑(num x⟪low⟫)) - ↑(pnum x⟪radius⟫)) / 1e20 ≤ side κ * value
  intro κ wall
  --> κ : Bool;  wall : num x⟪site⟫⟪wall⟫ = κ.toNat
  let V := (space x⟪V⟫).get.X; let U := (space x⟪U⟫).get.X; let M := (space x⟪M⟫).get.X
  let N := (site V x⟪site⟫).get; let K := (link U (V.ten U) U x⟪A⟫).get; letI := instStoredTen (X := U.dual) (Y := V)
  let B := (link (U.dual.ten V) U.dual U.dual x⟪B⟫).get
  let n := num x⟪width⟫; let d := pnum x⟪extra⟫
  let w := (width x K B N.1 n).get; let w' := (width x K B N.1 (n + d)).get
  let f := (factors (M := M) x⟪one⟫ x⟪A⟫ K N.1).get; let f' := (factors (M := V) x⟪zero⟫ x⟪A⟫ K (.id V)).get
  let L : Mat (Dim x⟪free⟫) U.ι := picks x⟪free⟫⟪L⟫; let R : Mat U.ι (Dim x⟪free⟫) := picks x⟪free⟫⟪R⟫
  let T : ℕ := 10000000000; let c : ℝ := (8000000000 : ℕ) * T
  let e := (Drift.sub x (f.drift B x⟪one⟫ x (R * L) n (2 * d)).get (f'.drift B x⟪zero⟫ x (R * L) n (2 * d)).get c ((2 * d : ℕ) * ((num x⟪high⟫ - (2 * T : ℕ)) * T + num x⟪low⟫))).get
  let s := (sketched x⟪sketch⟫ n d (pnum x⟪narrow⟫) (pnum x⟪wide⟫) f f' (mat x⟪g⟫) x⟪g⟫⟪gap⟫).get
  have lt : (e.val + c * (max (w.val / pnum x⟪narrow⟫) (w'.val / pnum x⟪wide⟫) * s.val)) / (2 * d : ℕ) / pnum x⟪radius⟫ < 1 := fact
  have k : c = 8e19 := by norm_num [c, T]
  refine assemble (p := fun n => ((K.ket.app N.1.net).st n ≫ B.bra.st n).c) (p' := fun n => ((K.ket.app (Link.id V).net).st n ≫ B.bra.st n).c)
    (N.2 κ wall) w.out w'.out (e.out.trans_eq' congr(|$k * _ - $(?_)|)) s.out ⟨error_pos, error_pos, Est.pos _, by and_intros <;> positivity⟩ (k ▸ lt)
  --> ⊢ ↑(2 * d) * ((↑(num x⟪high⟫) - ↑(2 * T)) * ↑T + ↑(num x⟪low⟫)) = 2 * ↑d * (↑(num x⟪high⟫) * ↑10000000000 + ↑(num x⟪low⟫) - 2e20)
  simp only [T]; push_cast; /-> ⊢ 2 * ↑d * ((↑(num x⟪high⟫) - 20000000000) * 10000000000 + ↑(num x⟪low⟫)) = 2 * ↑d * (↑(num x⟪high⟫) * 10000000000 + ↑(num x⟪low⟫) - 2e20) -/ ring

-- Left out here: 7 repetitive declarations (digit, digit_sum, pin_code, …, pin_root).
end
end R
namespace R
open Finset Numerics
variable {k L : ℕ} (h : packed k = L)
include h
omit h

theorem bounded (F : Facts) (κ : Bool) {a b c d high low radius} (h : lookup a = κ.toNat ∧ lookup b = high ∧ lookup c = low ∧ lookup d = radius)
    (e : (.lit 0)⟪site⟫⟪wall⟫.nat = a ∧ (.lit 0)⟪high⟫.nat = b ∧ (.lit 0)⟪low⟫.nat = c ∧ (.lit 0)⟪radius⟫.nat = d) :
    (side κ * (high * (10000000000 : ℕ) + low) - (radius + 1 : ℕ)) / 1e20 ≤ side κ * value := by
  obtain ⟨n, l, p⟩ := pin_root F
  --> n : ℕ;  l : n < nodeCount;  p : raw n = (final (Raw.lit 0)).spec
  have : Sane := ⟨F.2.2.1.1, F.2.2.1.2⟩
  have : Holds (final (.lit 0)).spec := ⟨p ▸ (claims_hold (F.2.2.2.2.1.trans_eq' (by norm_num)) F.2.2.2.1 l).1⟩
  obtain ⟨⟨w, rfl, rfl, rfl⟩, rfl, rfl, rfl, rfl⟩ := And.intro h e
  --> w : lookup (Raw.lit 0)⟪site⟫⟪wall⟫.nat = κ.toNat
  --> e : (Raw.lit 0)⟪site⟫⟪wall⟫.nat = (Raw.lit 0)⟪site⟫⟪wall⟫.nat ∧ (Raw.lit 0)⟪high⟫.nat = (Raw.lit 0)⟪high⟫.nat ∧ (Raw.lit 0)⟪low⟫.nat = (Raw.lit 0)⟪low⟫.nat ∧ (Raw.lit 0)⟪radius⟫.nat = (Raw.lit 0)⟪radius⟫.nat
  --> h : lookup (Raw.lit 0)⟪site⟫⟪wall⟫.nat = κ.toNat ∧ lookup (Raw.lit 0)⟪high⟫.nat = lookup (Raw.lit 0)⟪high⟫.nat ∧ lookup (Raw.lit 0)⟪low⟫.nat = lookup (Raw.lit 0)⟪low⟫.nat ∧ lookup (Raw.lit 0)⟪radius⟫.nat = lookup (Raw.lit 0)⟪radius⟫.nat
  --> ⊢ (side κ * (↑(lookup (Raw.lit 0)⟪high⟫.nat) * ↑10000000000 + ↑(lookup (Raw.lit 0)⟪low⟫.nat)) - ↑(lookup (Raw.lit 0)⟪radius⟫.nat + 1)) / 1e20 ≤ side κ * value
  exact (final (.lit 0)).get κ w

end R

end

theorem main : Facts → Lower (2.61263357829509402690) := fun F => by
  --> ⊢ Lower 2.61263357829509402690
  have h := R.bounded F false F.1 (by decide +kernel)
  --> h : (R.side false * (↑26126335782 * ↑10000000000 + ↑9602886749) - ↑(93484058 + 1)) / 1e20 ≤ R.side false * value
  norm_num [R.side, Lower] at h ⊢
  --> h : 26126335782950940269 / 10000000000000000000 ≤ value
  --> ⊢ 26126335782950940269 / 10000000000000000000 ≤ value
  exact h
```

## Numerical facts for the upper bound

The proof assumes some finite numerical facts, as the proposition `Facts`, with their definitions in the namespace `Numerics`. They were checked in ball arithmetic by a generated program, which isn't shown.

Some assertions are random. `Passes d` says that those hold for a draw `d` of independent uniform numbers, whose law is `Chance.law`. Of them, `Facts` says only that they hold with probability above 10⁻⁹.

## Proof for the upper bound

What is the same as in the lower bound's proof, or nearly so, is left out.

```lean
-- Left out here: 1540 repetitive declarations (vk, vk_zero, zero_vk, …, bounded).

theorem main : Facts → Upper (2.61263357829713972028) := fun F => by
  --> ⊢ Upper 2.61263357829713972028
  have h := R.bounded F true F.1 (by decide +kernel)
  --> h : (R.side true * (↑26126335782 * ↑10000000000 + ↑9620482588) - ↑(93489439 + 1)) / 1e20 ≤ R.side true * value
  norm_num [R.side, Upper] at h ⊢
  --> h : value ≤ 65315839457428493007 / 25000000000000000000
  --> ⊢ value ≤ 65315839457428493007 / 25000000000000000000
  exact h
```
